# Energy of the molecule C₄H₁₀O (SMILES CCCOC): bounds proved in Lean

## Problem

I want rigorous lower and upper bounds on the ground-state energy of the molecule C₄H₁₀O (SMILES CCCOC), in hartree. It has 42 electrons, whose total spin is free. The Hamiltonian is the nonrelativistic Coulomb one, with fixed point nuclei, and the energy includes their repulsion. The Lean file below gives their positions in bohr.

## Result

The exact value is between -241.986 and -232.625. The bounds differ by 3.9% of the size of the lower one.

## The claim in Lean 4

```lean
import Mathlib

open MeasureTheory

abbrev Space := EuclideanSpace ℝ (Fin 3)

/-- `N` quantum particles: their masses, their potential energy, and a condition on their wave function. -/
structure Particles (N : ℕ) where
  mass : Fin N → ℝ
  potential : (Fin N → Space) → ℝ
  Allowed : ((Fin N → Space) → ℝ) → Prop

def Particles.IsState {N : ℕ} (S : Particles N) (ψ : (Fin N → Space) → ℝ) : Prop :=
  ContDiff ℝ (⊤ : ℕ∞) ψ ∧ HasCompactSupport ψ ∧ S.Allowed ψ ∧ ∫ x, ψ x ^ 2 = 1

noncomputable def kinetic {N : ℕ} (mass : Fin N → ℝ) (ψ : (Fin N → Space) → ℝ)
    (x : Fin N → Space) : ℝ :=
  ∑ i, ∑ k, fderiv ℝ ψ x (Pi.single i (EuclideanSpace.single k 1)) ^ 2 / (2 * mass i)

noncomputable def Particles.energy {N : ℕ} (S : Particles N) (ψ : (Fin N → Space) → ℝ) : ℝ :=
  ∫ x, (kinetic S.mass ψ x + S.potential x * ψ x ^ 2)

noncomputable def Particles.groundEnergy {N : ℕ} (S : Particles N) : ℝ :=
  sInf (S.energy '' {ψ | S.IsState ψ})

/-- The Pauli principle for electrons, of which the first `up` have spin up and the rest spin down. -/
def Pauli {N : ℕ} (up : ℕ) (ψ : (Fin N → Space) → ℝ) : Prop :=
  ∀ i j : Fin N, i ≠ j → (i.val < up ↔ j.val < up) → ∀ x, ψ (x ∘ Equiv.swap i j) = -ψ x

/-- The Coulomb energy of electrons at `x`, among nuclei given as (charge, position). -/
noncomputable def coulomb {N : ℕ} (nuclei : List (ℝ × Space)) (x : Fin N → Space) : ℝ :=
  ∑ i, ((∑ j ∈ Finset.Iio i, 1 / ‖x i - x j‖) - (nuclei.map fun n => n.1 / ‖x i - n.2‖).sum)

/-- The Coulomb repulsion of the nuclei, with each pair counted once. -/
noncomputable def nuclearRepulsion : List (ℝ × Space) → ℝ
  | [] => 0
  | n :: rest => (rest.map fun m => n.1 * m.1 / ‖n.2 - m.2‖).sum + nuclearRepulsion rest

/-- `N` electrons, `up` of them with spin up, among fixed nuclei. -/
noncomputable def molecule (N up : ℕ) (nuclei : List (ℝ × Space)) : Particles N where
  mass _ := 1
  potential x := coulomb nuclei x + nuclearRepulsion nuclei
  Allowed := Pauli up

/-- The same particles, with a further condition on their wave function. -/
def Particles.restrict {N : ℕ} (S : Particles N) (P : ((Fin N → Space) → ℝ) → Prop) : Particles N :=
  { S with Allowed := fun ψ => S.Allowed ψ ∧ P ψ }

/-- The same particles, with `V` added to their potential energy. -/
def Particles.perturb {N : ℕ} (S : Particles N) (V : (Fin N → Space) → ℝ) : Particles N :=
  { S with potential := fun x => S.potential x + V x }

/-- The energy levels, by the min-max principle. They are counted from 0, with multiplicity. -/
noncomputable def Particles.level {N : ℕ} (S : Particles N) (k : ℕ) : ℝ :=
  sInf {E | ∃ ψ : Fin (k + 1) → (Fin N → Space) → ℝ, ∀ c : Fin (k + 1) → ℝ, ∑ a, c a ^ 2 = 1 →
    S.IsState (∑ a, c a • ψ a) ∧ S.energy (∑ a, c a • ψ a) ≤ E}

noncomputable def mean {N : ℕ} (f ψ : (Fin N → Space) → ℝ) : ℝ :=
  ∫ x, f x * ψ x ^ 2

/-- The value of `A` in the ground state, or its least value if there are several: the lower limit of
`A ψ` as the energy of `ψ` tends to the lowest. -/
noncomputable def Particles.groundValue {N : ℕ} (S : Particles N) (A : ((Fin N → Space) → ℝ) → ℝ) : ℝ :=
  sSup {a | ∃ ε > 0, ∀ ψ, S.IsState ψ → S.energy ψ ≤ S.groundEnergy + ε → a ≤ A ψ}

noncomputable def nuclei : List (ℝ × Space) :=
  [(6, !₂[-0.003, -0.549, -4.657]), (6, !₂[0.005, 1.029, -2.251]), (6, !₂[0.001, -0.624, 0.107]),
   (8, !₂[-0.007, 0.948, 2.259]), (6, !₂[0.002, -0.406, 4.535]), (1, !₂[-1.677, -1.74, -4.737]),
   (1, !₂[1.657, -1.76, -4.734]), (1, !₂[0.006, 0.671, -6.31]), (1, !₂[1.674, 2.238, -2.198]),
   (1, !₂[-1.655, 2.249, -2.194]), (1, !₂[1.686, -1.85, 0.129]), (1, !₂[-1.678, -1.857, 0.119]),
   (1, !₂[-0.008, 0.984, 6.05]), (1, !₂[-1.674, -1.619, 4.701]), (1, !₂[1.694, -1.595, 4.7])]

noncomputable def quantity : ℝ :=
  (molecule 42 21 nuclei).groundEnergy

def Claim (bound : ℝ) : Prop :=
  bound ≤ quantity
```

## Numerical facts

These assertions were checked in ball arithmetic. The proof assumes them, as the proposition `Facts` about exact real numbers, with their definitions in the namespace `Numerics`. A body of `...` stands for an array in the certificate.

```python
# Bounds on the ground-state energy of methyl propyl ether.  Solution.lean explains how these facts are used.
bits = 96
def hf() -> Nat: ...
def dT(c: Nat, y: Nat, p: Nat, q: Nat, k: Nat) -> Nat: ...
def mo() -> Nat: ...
def nj() -> Nat: ...
def ns() -> Nat: ...
def nb() -> Nat: ...
def nf() -> Nat: ...
def nu() -> Nat: ...
def nx() -> Nat: ...
def npr() -> Nat: ...
def nl() -> Nat: ...
def oB() -> Nat: ...
def oF() -> Nat: ...
def oU() -> Nat: ...
def oX() -> Nat: ...
def nm() -> Nat: ...
def nM() -> Nat: ...
def ng() -> Nat: ...
def nr() -> Nat: ...
def nn() -> Nat: ...
def nla() -> Nat: ...
def mc() -> Nat: ...
def ne() -> Nat: ...
def na(c: Nat) -> Nat: ...
def gM(c: Nat) -> Nat: ...
def nt(t: Nat) -> Nat: ...
def ty(c: Nat, B: Nat) -> Nat: ...
def cnt(a: Nat) -> Nat: ...
def isc(a: Nat) -> Nat: ...
def cb(a: Nat) -> Nat: ...
def tl(a: Nat, j: Nat) -> Nat: ...
def kid(i: Nat) -> Nat: ...
def kind(i: Nat) -> Nat: ...
def bm(i: Nat) -> Nat: ...
def ln(i: Nat) -> Nat: ...
def lo(i: Nat) -> Nat: ...
def ls(j: Nat) -> Nat: ...
def leg(c: Nat, m: Nat, b: Nat) -> Nat: ...
def dg(c: Nat, f: Nat) -> Nat: ...
def gm(c: Nat, f: Nat, d: Nat) -> Nat: ...
def gs(c: Nat, f: Nat, d: Nat) -> Nat: ...
def gp(c: Nat, m: Nat, b: Nat) -> Nat: ...
def Ci(c: Nat, m: Nat, p: Nat, q: Nat) -> Nat: ...
def Yi(c: Nat, f: Nat, k: Nat) -> Nat: ...
def Zi(c: Nat, f: Nat, k: Nat) -> Nat: ...
def Dv(c: Nat, l: Nat) -> Nat: ...
def lu(s: Nat) -> Real: ...
def pd(s: Nat, k: Nat) -> Real: ...
def lue() -> Real: ...
def hl(A: Nat, k: Nat) -> Real: ...
def hq(A: Nat, k: Nat) -> Real: ...
def lad(k: Nat, t: Nat) -> Real: ...
def rg(i: Nat) -> Real: ...
def ug(i: Nat) -> Real: ...
def k0() -> Real: ...
def c1() -> Real: ...
def c2() -> Real: ...
def dlt() -> Real: ...
def kap() -> Real: ...
def eta() -> Real: ...
def sw(s: Nat) -> Real: ...
def rad(t: Nat, s: Nat) -> Real: ...
def bc(i: Nat, k: Nat) -> Real: ...
def bh(i: Nat) -> Real: ...
def sg(m: Nat) -> Real: ...
def ud(t: Nat, m: Nat) -> Real: ...
def lw(B: Nat, k: Nat) -> Real: ...
def w0(B: Nat) -> Real: ...
def a0(c: Nat, y: Nat, p: Nat) -> Real: ...
def cco(a: Nat, j: Nat) -> Real: ...
def Em(p: Nat, q: Nat) -> Real: ...
def Ei(p: Nat, q: Nat) -> Real: ...
def Ym(j: Nat, p: Nat) -> Real: ...
def La(j: Nat, p: Nat) -> Real: ...
def fn(c: Nat, f: Nat) -> Real: ...
def lm(c: Nat, m: Nat) -> Real: ...
def sC(c: Nat, m: Nat) -> Real: ...
def ww(c: Nat, p: Nat, q: Nat) -> Real: ...
def ys(c: Nat, f: Nat) -> Real: ...
def zs(c: Nat, f: Nat) -> Real: ...
def al(c: Nat, l: Nat) -> Real: ...
def ts(c: Nat) -> Real: ...
def t1(c: Nat, y: Nat, p: Nat, q: Nat) -> Real: ...
def rs(c: Nat, l: Nat) -> Real: ...
def e1(c: Nat) -> Real: ...
def e2(c: Nat) -> Real: ...
def dK(c: Nat) -> Real: ...
def uh(c: Nat, l: Nat, k: Nat, p: Nat) -> Real: ...
def Qm(c: Nat, i: Nat, j: Nat) -> Real: ...
def G0(c: Nat, i: Nat, j: Nat) -> Real: ...
def G1(c: Nat, i: Nat, j: Nat) -> Real: ...
def Ld(c: Nat, k: Nat, x: Nat) -> Real: ...
def hA(c: Nat, p: Nat, q: Nat) -> Real: ...

PI = pi
u0 = 0.0000000000000001
ue = exp(lue())
def n2(x: Real, y: Real, z: Real) -> Real:
    return x*x + y*y + z*z
def gb(u: Real, r: Real) -> Real:
    return exp(-r/u)/(PI*u*sqrt(PI*u))
def kb(u: Real, r: Real) -> Real:
    return gb(u,r)*(3-2*r/u)/u
def co(u: Real, r: Real) -> Real:
    R = sqrt(r)
    return 2/sqrt(PI*u)*boys(0,r/u) if r < 0.00000000000000000000000000000000000001 else erf(R/sqrt(u))/R
def tri(i: Nat, j: Nat) -> Real:
    return 0.0 if i < j else (1.0 if i == j else 2.0)
def ZN(A: Nat) -> Real:
    return real(8) if A == 3 else (real(6) if A < 5 else real(1))
def pick(k: Nat, x: Real, y: Real, z: Real) -> Real:
    return x if k == 0 else (y if k == 1 else z)
@table(15, 3)
def RN(A: Nat, k: Nat) -> Real:
    return pick(k,-0.003,-0.549,-4.657) if A == 0 else pick(k,0.005,1.029,-2.251) if A == 1 else pick(k,0.001,-0.624,0.107) if A == 2 else pick(k,-0.007,0.948,2.259) if A == 3 else pick(k,0.002,-0.406,4.535) if A == 4 else pick(k,-1.677,-1.74,-4.737) if A == 5 else pick(k,1.657,-1.76,-4.734) if A == 6 else pick(k,0.006,0.671,-6.31) if A == 7 else pick(k,1.674,2.238,-2.198) if A == 8 else pick(k,-1.655,2.249,-2.194) if A == 9 else pick(k,1.686,-1.85,0.129) if A == 10 else pick(k,-1.678,-1.857,0.119) if A == 11 else pick(k,-0.008,0.984,6.05) if A == 12 else pick(k,-1.674,-1.619,4.701) if A == 13 else pick(k,1.694,-1.595,4.7)
@table(npr())
def pu(s: Nat) -> Real:
    return exp(lu(s))
@table(npr(), 3)
def px(s: Nat, k: Nat) -> Real:
    return RN(s//nj(),k) if s < 15*nj() else pd(s,k)
def ds(s: Nat, t: Nat) -> Real:
    return n2(px(s,0)-px(t,0),px(s,1)-px(t,1),px(s,2)-px(t,2))
def ov(s: Nat, t: Nat) -> Real:
    return gb(pu(s)+pu(t),ds(s,t))
def kn(s: Nat, t: Nat) -> Real:
    return kb(pu(s)+pu(t),ds(s,t))
def wu(s: Nat, t: Nat) -> Real:
    return pu(s)*pu(t)/(pu(s)+pu(t))
def wx(s: Nat, t: Nat, k: Nat) -> Real:
    return (pu(t)*px(s,k)+pu(s)*px(t,k))/(pu(s)+pu(t))
def dN(A: Nat, B: Nat) -> Real:
    return n2(RN(A,0)-RN(B,0),RN(A,1)-RN(B,1),RN(A,2)-RN(B,2))
def dW(s: Nat, t: Nat, A: Nat) -> Real:
    return n2(wx(s,t,0)-RN(A,0),wx(s,t,1)-RN(A,1),wx(s,t,2)-RN(A,2))
Enn = sum((ZN(A)*ZN(B)/sqrt(dN(A,B)) if A < B else 0) for A in range(15) for B in range(15))

# Radial bounds on each screened nucleus.
def rf(A: Nat, k: Nat, r: Real) -> Real:
    return ZN(A)*co(u0,r) if k == 0 else (sum(hq(A,j)*co(exp(hl(A,j))+ue,r) for j in range(3)) if k == 1 else sum((0 if lad(k-2,A*nj()+j) == 0 else lad(k-2,A*nj()+j)*gb(pu(A*nj()+j),r)) for j in range(nj())))
@table(15, 5, nr()+2)
def rv(A: Nat, k: Nat, i: Nat) -> Real:
    return rf(A,k,rg(i)) if i <= nr() else 0
assert 0 < c1() and rg(0) == 0 and all(0 <= rg(i) for i in range(nr()+1)) and all(0 <= hq(A,j) for A in range(15) for j in range(3)) and all(0 <= lad(k,t) for k in range(3) for t in range(15*nj()))
assert all(max(abs(rv(A,1,i+1)-rv(A,0,i)+rv(A,2,i+1)),abs(rv(A,1,i)-rv(A,0,i+1)+rv(A,2,i)))**2 <= (rv(A,3,i+1)+c1())*(rv(A,4,i+1)+c2()+rv(A,1,i+1)-rv(A,0,i)) for A in range(15) for i in range(nr()+1))

# The reciprocal of the short-range repulsion is below sums of Gaussians.
def ulo(t: Nat, a: Real, b: Real) -> Real:
    return min(sum(ud(t,m)*exp(-(sg(m)*a)) for m in range(nt(t))),sum(min(ud(t,m)*exp(-(sg(m)*b)),ud(t,m)*exp(-(sg(m)*a))*(1-sg(m)*(b-a))) for m in range(nt(t))))
assert 0 < k0() and ug(0) == 0 and sg(0) <= 0 and all(sg(0) <= sg(m) for m in range(ne())) and all(nt(t) <= ne() and 1/k0() <= sum((ud(t,m) if m == 0 else min(ud(t,m),0))*exp(-(sg(m)*ug(ng()))) for m in range(nt(t))) for t in range(4))
assert all(1/((1-erf(sqrt(ug(i+1))/sqrt(ue+ue)))/sqrt(ug(i+1))+k0()) <= ulo(t,ug(i),ug(i+1)) for i in range(ng()) for t in range(4))

# Two pointwise inequalities for the weights of the Poincare inequality, checked on octrees.
@table(ns())
def bt(s: Nat) -> Real:
    return 1/pu(s)
@table(2, ns())
def cs(t: Nat, s: Nat) -> Real:
    return (-(sw(s)**2*pu(s)) if t == 0 else sw(s)**2-(lad(2,s)+dlt()*lad(0,s) if s < 15*nj() else 0))*gb(pu(s),0)
def c0(t: Nat) -> Real:
    return eta() if t == 0 else kap()-15*c2()
@table(2, ns())
def fa(t: Nat, s: Nat) -> Real:
    return min(cs(t,s),0)*exp(-(bt(s)*rad(t,s)**2))
@table(2)
def fsum(t: Nat) -> Real:
    return c0(t)+sum(fa(t,s) for s in range(ns()))
def nv(c: Real, b: Real, H: Real, D: Real) -> Real:
    d = b*H*(2*abs(D)+H)
    return (1 if 2 < b*H*H else exp(b*(H*H/4-D*D))) if c < 0 else (exp(-(b*D*D))/(1+d*d*(1/8+d/18)) if d < 1 else 0)
def gap(i: Nat, s: Nat, k: Nat) -> Real:
    return max(abs(bc(i,k)-px(s,k))-bh(i),0)
def leaf(t: Nat, i: Nat) -> Nat:
    H = 2*bh(i)/bm(i)
    @table(3, bm(i)+1, ln(i))
    def v(k: Nat, a: Nat, j: Nat) -> Real:
        return nv(cs(t,ls(lo(i)+j)),bt(ls(lo(i)+j)),H,bc(i,k)-bh(i)+a*H-px(ls(lo(i)+j),k))
    def line(a: Nat, b: Nat) -> Nat:
        @table(ln(i))
        def w(j: Nat) -> Real:
            return cs(t,ls(lo(i)+j))*(v(0,a,j)*v(1,b,j))
        return sum((0 if 0 < fsum(t)+sum(w(j)*v(2,c,j) for j in range(ln(i))) else 1) for c in range(bm(i)+1))
    return sum(line(a,b) for a in range(bm(i)+1) for b in range(bm(i)+1))
def mult(i: Nat, s: Nat) -> Nat:
    o = lo(i)
    return sum((1 if ls(o+j) == s else 0) for j in range(ln(i)))
assert all(t < nn() and kind(t) == t and 0 <= fsum(t) and all(0 <= rad(t,s) and all(abs(bc(t,k)-px(s,k))+rad(t,s) <= bh(t) for k in range(3)) for s in range(ns())) for t in range(2))
assert all(0 < bh(i) and (all(ls(lo(i)+j) < ns() for j in range(ln(i))) and 0 < bm(i) and leaf(kind(i),i) == 0 and all(mult(i,s) == 1 or mult(i,s) == 0 and (rad(kind(i),s) == 0 or rad(kind(i),s)**2 <= n2(gap(i,s,0),gap(i,s,1),gap(i,s,2))) for s in range(ns())) if kid(i) == 0 else i < kid(i) and all(kid(i)+j < nn() and kind(kid(i)+j) == kind(i) and bh(kid(i)+j) == bh(i)/2 and all(bc(kid(i)+j,k) == (bc(i,k)-bh(i)/2 if j//2**k%2 == 0 else bc(i,k)+bh(i)/2) for k in range(3)) for j in range(8))) for i in range(nn()))

# Orthonormal orbitals: the active spaces of five clusters, and the trial determinant.
def go(c: Nat) -> Nat:
    return oB() if c < 5 else oU()
def gz(c: Nat) -> Nat:
    return nb() if c < 5 else nu()
@table(6, max(nb(),nu()), max(nb(),nu()))
def Sg(c: Nat, p: Nat, q: Nat) -> Real:
    return ov(go(c)+p,go(c)+q)
@table(6, mo(), max(nb(),nu()))
def Sa(c: Nat, y: Nat, q: Nat) -> Real:
    return sum(a0(c,y,p)*Sg(c,p,q) for p in range(gz(c)))
@table(6, mo(), mo())
def S0(c: Nat, y: Nat, z: Nat) -> Real:
    return sum(a0(c,z,q)*Sa(c,y,q) for q in range(gz(c)))
@table(6, mo(), 2, mo())
def GX(c: Nat, k: Nat, s: Nat, p: Nat) -> Real:
    return (sum(GX(c,p,1,q)*S0(c,k,q) for q in range(na(c)))/sum(GX(c,p,1,q)*S0(c,p,q) for q in range(na(c))) if p < k and k < na(c) else 0) if s == 0 else (1.0 if k == p else 0.0)-sum(GX(c,k,s-1,j)*GX(c,j,1,p) for j in range(k))
@table(6, mo())
def GN(c: Nat, j: Nat) -> Real:
    return sum(GX(c,j,1,q)*S0(c,j,q) for q in range(na(c)))
assert all(0 < GN(c,k) for c in range(6) for k in range(na(c)))
@table(6, mo(), mo())
def GT(c: Nat, y: Nat, z: Nat) -> Real:
    return GX(c,y,1,z)/sqrt(GN(c,y))
@table(6, mo(), max(nb(),nu()))
def Ac(c: Nat, y: Nat, p: Nat) -> Real:
    return sum(GT(c,y,z)*a0(c,z,p) for z in range(na(c)))

# Short sums of Gaussians, and their Coulomb integrals.
nP = nb()+npr()
@table(nP, mc())
def Bc(a: Nat, j: Nat) -> Real:
    return cco(a,j)*(1 if isc(a) == 0 else ov(tl(a,j),cb(a)))
@table(nP, mc())
def Bu(a: Nat, j: Nat) -> Real:
    return pu(cb(a)) if isc(a) == 0 else wu(tl(a,j),cb(a))
@table(nP, mc(), 3)
def Bx(a: Nat, j: Nat, k: Nat) -> Real:
    return px(cb(a),k) if isc(a) == 0 else wx(tl(a,j),cb(a),k)
def CF(a: Nat, b: Nat) -> Real:
    return sum(Bc(b,l)*sum(Bc(a,j)*co(Bu(a,j)+Bu(b,l),n2(Bx(a,j,0)-Bx(b,l,0),Bx(a,j,1)-Bx(b,l,1),Bx(a,j,2)-Bx(b,l,2))) for j in range(cnt(a))) for l in range(cnt(b)))
def SF(a: Nat, s: Nat) -> Real:
    return sum(Bc(a,j)*gb(Bu(a,j)+pu(s),n2(Bx(a,j,0)-px(s,0),Bx(a,j,1)-px(s,1),Bx(a,j,2)-px(s,2))) for j in range(cnt(a)))
assert all(cnt(nb()+s) == 1 and isc(nb()+s) == 0 and cb(nb()+s) == s and cco(nb()+s,0) == 1 for s in range(npr()))

# The clusters.  Signed integers are stored with offsets, so that the large contractions are exact and fast.
def fl(x: Real, d: Nat, a: Nat, st: Nat) -> Nat:
    return a if d == 0 else fl(x,d-1,(a if x < a+st else a+st),st//2)
def quant(x: Real, d: Nat) -> Nat:
    return fl(x+2**d+0.5,d+1,0,2**d)
def sv(x: Nat, a: Nat) -> Real:
    return real(x%(2*a))-a
def qq(x: Nat, y: Nat, a: Nat, b: Nat) -> Nat:
    u = x if x < 2*a else x%(2*a)
    v = y if y < 2*b else y%(2*b)
    return u*v+(2*a-u)*(2*b-v)
def qm(x: Nat, y: Nat, a: Nat, b: Nat) -> Nat:
    u = x if x < 2*a else x%(2*a)
    v = y if y < 2*b else y%(2*b)
    return u*(2*b-v)+(2*a-u)*v
def dn(s: Nat, n: Nat, C: Nat) -> Real:
    return real(s)*0.5-real(n*C)
def fi(c: Nat, f: Nat) -> Nat:
    return oF()+c*nf()+f
@table(5, nf(), nf())
def Pc(c: Nat, f: Nat, g: Nat) -> Real:
    return fn(c,f)*fn(c,g)*ov(fi(c,f),fi(c,g))
@table(5, nf(), nf())
def Pu(c: Nat, f: Nat, g: Nat) -> Real:
    return wu(fi(c,f),fi(c,g))
@table(5, nf(), nf(), 3)
def Px(c: Nat, f: Nat, g: Nat, k: Nat) -> Real:
    return wx(fi(c,f),fi(c,g),k)
@table(5, nf(), nb())
def Fb(c: Nat, f: Nat, p: Nat) -> Real:
    return ov(fi(c,f),oB()+p)
@table(5, nf(), nm())
def O(c: Nat, f: Nat, y: Nat) -> Real:
    return fn(c,f)*sum(Ac(c,y,p)*Fb(c,f,p) for p in range(nb()))
@table(5, nf(), nf())
def St(c: Nat, f: Nat, g: Nat) -> Real:
    return Pc(c,f,g)-sum(O(c,f,y)*O(c,g,y) for y in range(na(c)))
def Yv(c: Nat, f: Nat, k: Nat) -> Real:
    return sv(Yi(c,f,k),268435456) if f//2 <= k//2 else 0
def Zv(c: Nat, f: Nat, k: Nat) -> Real:
    return sv(Zi(c,f,k),1048576) if k//2 <= f//2 else 0
@table(5, nf(), nf())
def Yr(c: Nat, f: Nat, k: Nat) -> Real:
    return ys(c,f)*Yv(c,f,k)
@table(5, nf(), nf())
def Zr(c: Nat, f: Nat, k: Nat) -> Real:
    return zs(c,f)*Zv(c,f,k)
@table(5, nf(), nf())
def Ep(c: Nat, f: Nat, g: Nat) -> Real:
    return e1(c)*sum(Yr(c,f,k)*Yr(c,g,k) for k in range(nf()))
@table(5, nf(), nf())
def G(c: Nat, f: Nat, g: Nat) -> Real:
    return e2(c)*sum(Zr(c,f,k)*Zr(c,g,k) for k in range(nf()))
def Yl(c: Nat, f: Nat, l: Nat, k: Nat) -> Real:
    return al(c,l)*Yr(c,f,k)
def Zl(c: Nat, f: Nat, l: Nat, k: Nat) -> Real:
    return Zr(c,f,k) if l == 0 else 0
def cpl(c: Nat, a: Nat, f: Nat, b: Nat, g: Nat) -> Real:
    d = real(1) if f == g else real(0)
    return (Ep(c,f,g) if b == 2 else (d if b == 3 else Yl(c,f,b,g))) if a == 2 else ((d if b == 2 else (G(c,f,g) if b == 3 else Zl(c,f,b,g))) if a == 3 else (Yl(c,g,a,f) if b == 2 else (Zl(c,g,a,f) if b == 3 else (d if a == b else 0))))
assert all(psd(4*nf(),lambda i,j: cpl(c,i//nf(),i%nf(),j//nf(),j%nf())) for c in range(5))
def lj(c: Nat, m: Nat, b: Nat) -> Nat:
    return leg(c,m,1-b)
assert all(all(leg(c,m,b) < nf() and gp(c,m,b) < dg(c,lj(c,m,b)) and gm(c,lj(c,m,b),gp(c,m,b)) == m and gs(c,lj(c,m,b),gp(c,m,b)) == b for m in range(gM(c)) for b in range(2)) and all(gm(c,f,d) < gM(c) and gs(c,f,d) < 2 and lj(c,gm(c,f,d),gs(c,f,d)) == f and gp(c,gm(c,f,d),gs(c,f,d)) == d for f in range(nf()) for d in range(dg(c,f))) for c in range(5))
assert all(all(0 < ww(c,p,q) for p in range(na(c)) for q in range(na(c))) and all(sum(1/ww(c,p,q) for p in range(na(c))) <= 1 for q in range(na(c))) and all(St(c,f,f) <= 1 for f in range(nf())) and all(0 < 1+2*sg(0)*Pu(c,f,g) for f in range(nf()) for g in range(nf())) and all(ty(c,B) < 4 for B in range(5)) for c in range(5))
@table(5, nM(), 2)
def lam(c: Nat, m: Nat, b: Nat) -> Real:
    return lm(c,m) if b == 0 else 1-lm(c,m)
@table(5, nM(), 2, nm(), nm())
def Cb(c: Nat, m: Nat, b: Nat, p: Nat, q: Nat) -> Nat:
    return Ci(c,m,p,q) if b == 0 else Ci(c,m,q,p)
@table(5, 2, nm(), nm(), nM())
def Ct(c: Nat, b: Nat, p: Nat, q: Nat, m: Nat) -> Nat:
    return Cb(c,m,b,p,q)
@table(5, nM(), 2, nm(), nm())
def Cn(c: Nat, m: Nat, b: Nat, p: Nat, q: Nat) -> Real:
    return sv(Cb(c,m,b,p,q),32768)
def pk(x: Nat, y: Nat) -> Nat:
    return x%4294967296*4294967296+y%4294967296
def q2(u: Nat, v: Nat, a: Nat, b: Nat) -> Nat:
    return qq(u//4294967296,v//4294967296,a,b)+qq(u%4294967296,v%4294967296,a,b)
@table(5, nf(), hf())
def Zp(c: Nat, f: Nat, h: Nat) -> Nat:
    return pk(Zi(c,f,2*h),Zi(c,f,2*h+1))
@table(5, nf(), hf())
def Yp(c: Nat, f: Nat, h: Nat) -> Nat:
    return pk(Yi(c,f,2*h),Yi(c,f,2*h+1))
@table(5, nf(), hf())
def Zt(c: Nat, k: Nat, h: Nat) -> Nat:
    return pk(Zi(c,2*h,k),Zi(c,2*h+1,k))
@table(5, nM(), 2, nm())
def Os(c: Nat, m: Nat, b: Nat, y: Nat) -> Real:
    return O(c,leg(c,m,b),y)*sC(c,m)
@table(5, nf(), nm(), nm(), nm())
def bb(c: Nat, f: Nat, y: Nat, p: Nat, q: Nat) -> Real:
    return sum(Os(c,gm(c,f,d),gs(c,f,d),y)*Cn(c,gm(c,f,d),gs(c,f,d),q,p) for d in range(dg(c,f))) if y < na(c) and p < na(c) and q < na(c) else 0
def sc(c: Nat, l: Nat, y: Nat, p: Nat, q: Nat) -> Real:
    return ts(c) if l == 0 else t1(c,y,p,q)
@table(5, nm(), nm(), nm(), hf())
def Rq0(c: Nat, y: Nat, p: Nat, q: Nat, h: Nat) -> Nat:
    w = rs(c,0)/sc(c,0,y,p,q)
    return pk(quant(bb(c,2*h,y,p,q)*zs(c,2*h)*w,21),quant(bb(c,2*h+1,y,p,q)*zs(c,2*h+1)*w,21)) if y < na(c) and p < na(c) and q < na(c) else 0
@table(5, nm(), nm(), nm(), nf())
def T0(c: Nat, y: Nat, p: Nat, q: Nat, k: Nat) -> Nat:
    return (sum(q2(Zt(c,k,k//2+h),Rq0(c,y,p,q,k//2+h),1048576,2097152) for h in range(hf()-k//2))//2+8388608*Dv(c,0)+Dv(c,0)//2-(hf()-k//2)*4398046511104)//Dv(c,0)+Dv(c,2)*dT(c,y,p,q,k)-Dv(c,2)*32896 if y < na(c) and p < na(c) and q < na(c) else 0
@table(5, nm(), nm(), nm(), hf())
def Tp0(c: Nat, y: Nat, p: Nat, q: Nat, h: Nat) -> Nat:
    return pk(T0(c,y,p,q,2*h),T0(c,y,p,q,2*h+1))
def YT0(c: Nat, f: Nat, y: Nat, p: Nat, q: Nat) -> Real:
    return dn(sum(q2(Yp(c,f,f//2+h),Tp0(c,y,p,q,f//2+h),268435456,8388608) for h in range(hf()-f//2)),hf()-f//2,4503599627370496)
def GG0(c: Nat, y: Nat, p: Nat, q: Nat, z: Nat, r: Nat, v: Nat) -> Real:
    return dn(sum(q2(Tp0(c,y,p,q,h),Tp0(c,z,r,v,h),8388608,8388608) for h in range(hf())),hf(),140737488355328)
@table(5, nm(), nm(), nm(), nf())
def sr(c: Nat, y: Nat, p: Nat, q: Nat, f: Nat) -> Nat:
    return sum(q2(Zp(c,f,h),Tp0(c,y,p,q,h),1048576,8388608) for h in range(f//2+1)) if y < na(c) and p < na(c) and q < na(c) else 0
@table(5, nf(), nm(), nm(), nm())
def sq0(c: Nat, f: Nat, y: Nat, p: Nat, q: Nat) -> Nat:
    return sr(c,y,p,q,f)//2+549755813888-(f//2+1)*17592186044416
assert nf() == 2*hf() and all(sv(sq0(c,f,y,p,q),549755813888) == dn(sr(c,y,p,q,f),f//2+1,17592186044416) for f in range(nf()) for c in range(5) for y in range(na(c)) for p in range(na(c)) for q in range(na(c)))
def x4(a: Nat, b: Nat, c: Nat, d: Nat, e: Nat, f: Nat) -> Nat:
    return 2*qq(a,d,32768,549755813888)+qm(a,e,32768,549755813888)+qm(b,d,32768,549755813888)+qm(c,f,32768,549755813888)
@table(5, nM(), 2)
def xs(c: Nat, m: Nat, b: Nat) -> Real:
    return lam(c,m,b)*sC(c,m)*(ts(c)*zs(c,leg(c,m,b)))
def xx0(c: Nat, m: Nat, b: Nat, y: Nat, p: Nat, q: Nat) -> Real:
    i = leg(c,m,b)
    return xs(c,m,b)*dn(sum(x4(Cb(c,m,b,k,p),Cb(c,m,b,p,k),Cb(c,m,b,q,k),sq0(c,i,q,k,y),sq0(c,i,q,y,k),sq0(c,i,p,y,k)) for k in range(na(c))),na(c),90071992547409920)
@table(5, nf(), nm(), nm(), nm())
def R0(c: Nat, f: Nat, y: Nat, p: Nat, q: Nat) -> Real:
    return bb(c,f,y,p,q)-sum(xx0(c,gm(c,f,d),gs(c,f,d),y,p,q) for d in range(dg(c,f)))-al(c,0)*ys(c,f)*sc(c,0,y,p,q)*YT0(c,f,y,p,q) if y < na(c) and p < na(c) and q < na(c) else 0
@table(5, nm(), nm(), nm(), hf())
def Rq1(c: Nat, y: Nat, p: Nat, q: Nat, h: Nat) -> Nat:
    w = rs(c,1)/sc(c,1,y,p,q)
    return pk(quant(R0(c,2*h,y,p,q)*zs(c,2*h)*w,25),quant(R0(c,2*h+1,y,p,q)*zs(c,2*h+1)*w,25)) if y < na(c) and p < na(c) and q < na(c) else 0
@table(5, nm(), nm(), nm(), nf())
def T1(c: Nat, y: Nat, p: Nat, q: Nat, k: Nat) -> Nat:
    return (sum(q2(Zt(c,k,k//2+h),Rq1(c,y,p,q,k//2+h),1048576,33554432) for h in range(hf()-k//2))//2+8388608*Dv(c,1)+Dv(c,1)//2-(hf()-k//2)*70368744177664)//Dv(c,1) if y < na(c) and p < na(c) and q < na(c) else 0
@table(5, nm(), nm(), nm(), hf())
def Tp1(c: Nat, y: Nat, p: Nat, q: Nat, h: Nat) -> Nat:
    return pk(T1(c,y,p,q,2*h),T1(c,y,p,q,2*h+1))
def YT1(c: Nat, f: Nat, y: Nat, p: Nat, q: Nat) -> Real:
    return dn(sum(q2(Yp(c,f,f//2+h),Tp1(c,y,p,q,f//2+h),268435456,8388608) for h in range(hf()-f//2)),hf()-f//2,4503599627370496)
def GG1(c: Nat, y: Nat, p: Nat, q: Nat, z: Nat, r: Nat, v: Nat) -> Real:
    return dn(sum(q2(Tp1(c,y,p,q,h),Tp1(c,z,r,v,h),8388608,8388608) for h in range(hf())),hf(),140737488355328)
def th0(c: Nat, l: Nat, y: Nat, p: Nat, q: Nat, k: Nat) -> Real:
    return sc(c,l,y,p,q)*sv(T0(c,y,p,q,k) if l == 0 else T1(c,y,p,q,k),8388608)
@table(5, nf())
def res(c: Nat, f: Nat) -> Real:
    return sum(abs(al(c,1)*ys(c,f)*sc(c,1,y,p,q)*YT1(c,f,y,p,q)-R0(c,f,y,p,q)) for y in range(na(c)) for p in range(na(c)) for q in range(na(c)))
def GG(c: Nat, y: Nat, p: Nat, q: Nat, z: Nat, r: Nat, v: Nat) -> Real:
    return sc(c,0,y,p,q)*sc(c,0,z,r,v)*GG0(c,y,p,q,z,r,v)+sc(c,1,y,p,q)*sc(c,1,z,r,v)*GG1(c,y,p,q,z,r,v)
def GB(c: Nat, t: Nat, p: Nat, q: Nat, r: Nat, v: Nat) -> Real:
    return sum((GG(c,j,p,q,j,r,v) if t == 0 else (GG(c,p,q,j,r,v,j) if t == 1 else GG(c,p,j,q,r,j,v))) for j in range(na(c)))
@table(5, 3, nm(), nm(), nm(), nm())
def GA(c: Nat, t: Nat, p: Nat, q: Nat, r: Nat, v: Nat) -> Real:
    return GB(c,t,p,q,r,v) if r <= p and p < na(c) and q < na(c) and v < na(c) else 0
def GC(c: Nat, t: Nat, p: Nat, q: Nat, r: Nat, v: Nat) -> Real:
    return GA(c,t,p,q,r,v) if r <= p else GA(c,t,r,v,p,q)
@table(5, nm(), nm(), nm(), nm())
def GD(c: Nat, p: Nat, q: Nat, r: Nat, v: Nat) -> Real:
    return sum(GG(c,p,q,j,r,j,v) for j in range(na(c))) if p < na(c) and q < na(c) and r < na(c) and v < na(c) else 0
@table(5, 5, 3)
def wl(c: Nat, B: Nat, k: Nat) -> Real:
    return lw(B,k)-lw(c,k)
@table(5, 5)
def w2(c: Nat, B: Nat) -> Real:
    return n2(wl(c,B,0),wl(c,B,1),wl(c,B,2))
@table(5, nf(), nf(), 5)
def Pe(c: Nat, f: Nat, g: Nat, B: Nat) -> Real:
    return Pc(c,f,g)*exp(wl(c,B,0)*Px(c,f,g,0)+wl(c,B,1)*Px(c,f,g,1)+wl(c,B,2)*Px(c,f,g,2)+(w0(B)-w0(c))/2+w2(c,B)*Pu(c,f,g)/4)
@table(5, nf(), nf(), 5, 3)
def Py(c: Nat, f: Nat, g: Nat, B: Nat, k: Nat) -> Real:
    return Px(c,f,g,k)+Pu(c,f,g)/2*wl(c,B,k)
def UU(c: Nat, p: Nat, q: Nat, r: Nat, s: Nat) -> Real:
    w = Pu(c,p,r)+Pu(c,q,s)
    @table(ne())
    def iv(m: Nat) -> Real:
        return 1/(1+sg(m)*w)
    @table(ne())
    def am(m: Nat) -> Real:
        return -(sg(m)*iv(m))
    @table(ne())
    def cm(m: Nat) -> Real:
        return iv(m)*sqrt(iv(m))
    def one(B: Nat) -> Real:
        R = n2(Py(c,p,r,B,0)-Py(c,q,s,B,0),Py(c,p,r,B,1)-Py(c,q,s,B,1),Py(c,p,r,B,2)-Py(c,q,s,B,2))
        return Pe(c,p,r,B)*Pe(c,q,s,B)*sum(ud(ty(c,B),m)*cm(m)*exp(am(m)*R) for m in range(nt(ty(c,B))))
    return sum(one(B) for B in range(5))
@table(5, nM(), 2, nM())
def KK(c: Nat, m: Nat, b: Nat, k: Nat) -> Real:
    return (2*real(gM(c))*dK(c) if m == k and b == 0 else 0)+(0 if m < k or gM(c) <= m else tri(m,k)*sC(c,m)*sC(c,k)*(UU(c,leg(c,m,0),lj(c,m,0),leg(c,k,b),lj(c,k,b))+lam(c,m,0)*lam(c,k,b)*G(c,leg(c,m,0),leg(c,k,b))*St(c,lj(c,m,0),lj(c,k,b))+(1-lam(c,m,0))*(1-lam(c,k,b))*G(c,lj(c,m,0),lj(c,k,b))*St(c,leg(c,m,0),leg(c,k,b))))
@table(5, nM(), 2, nM())
def Kq(c: Nat, m: Nat, b: Nat, k: Nat) -> Nat:
    return 0 if m < k else quant(KK(c,m,b,k)/dK(c),35)
def Kt(c: Nat, m: Nat, k: Nat, b: Nat) -> Real:
    return dK(c)*sv(Kq(c,m,b,k),34359738368) if k < m+1 else 0
assert all(abs(Kt(c,m,k,b)-KK(c,m,b,k)) <= dK(c) for c in range(5) for m in range(gM(c)) for k in range(gM(c)) for b in range(2))
@table(5, nm(), nm(), nM())
def KC(c: Nat, r: Nat, s: Nat, m: Nat) -> Real:
    return dK(c)*sum(dn(sum(qq(Kq(c,m,b,k),Ct(c,b,r,s,k),34359738368,32768) for k in range(m+1)),m+1,1125899906842624) for b in range(2)) if r < na(c) and s < na(c) else 0
def WC(c: Nat, m: Nat, b: Nat, p: Nat, q: Nat) -> Real:
    return (3*ww(c,p,q)+4*ww(c,q,p)-2)*Cn(c,m,b,p,q)+(1-2*ww(c,p,q)-2*ww(c,q,p))*Cn(c,m,b,q,p)
@table(5, nM(), 2, nm(), nm())
def Wq(c: Nat, m: Nat, b: Nat, p: Nat, q: Nat) -> Nat:
    return quant(WC(c,m,b,p,q),31) if p < na(c) and q < na(c) else 0
assert all(WC(c,m,b,p,q) == sv(Wq(c,m,b,p,q),2147483648) for c in range(5) for m in range(gM(c)) for b in range(2) for p in range(na(c)) for q in range(na(c)))
def rm(c: Nat, m: Nat, b: Nat, k: Nat, e: Nat) -> Real:
    return G(c,leg(c,m,b),leg(c,k,e))*lam(c,m,b)*lam(c,k,e)*(sC(c,m)*sC(c,k)*dn(sum(qq(Cb(c,m,b,p,q),Wq(c,k,e,p,q),32768,2147483648) for p in range(na(c)) for q in range(na(c))),na(c),na(c)*70368744177664))
@table(5, nf(), nf())
def Rm(c: Nat, f: Nat, g: Nat) -> Real:
    return 0 if f < g else tri(f,g)*sum(rm(c,gm(c,f,d),gs(c,f,d),gm(c,g,e),gs(c,g,e)) for d in range(dg(c,f)) for e in range(dg(c,g)))
@table(5, nf(), nm())
def su(c: Nat, f: Nat, p: Nat) -> Real:
    return sum(Zl(c,f,l,k)*uh(c,l,k,p) for l in range(2) for k in range(nf()))
def xg(c: Nat, m: Nat, b: Nat, y: Nat) -> Real:
    i = leg(c,m,b)
    return xs(c,m,b)*sum(dn(sum(2*qq(Cb(c,m,b,p,q),sq0(c,i,y,p,q),32768,549755813888)+qm(Cb(c,m,b,p,q),sq0(c,i,y,q,p),32768,549755813888) for q in range(na(c))),na(c),54043195528445952) for p in range(na(c)))+lam(c,m,b)*sC(c,m)*sum(su(c,i,p)*(2*Cn(c,m,b,p,y)-Cn(c,m,b,y,p)) for p in range(na(c)))
@table(5, nf(), nm())
def uu(c: Nat, f: Nat, y: Nat) -> Real:
    return sum(Yl(c,f,l,k)*uh(c,l,k,y) for l in range(2) for k in range(nf()))+sum(xg(c,gm(c,f,d),gs(c,f,d),y) for d in range(dg(c,f)))
def ix(c: Nat, p: Nat, q: Nat) -> Nat:
    return p*na(c)+q
def W1(c: Nat, p: Nat, q: Nat, r: Nat, v: Nat) -> Real:
    return GC(c,0,p,q,r,v)+2*GC(c,2,p,r,v,q)-GD(c,v,q,p,r)-GD(c,p,r,v,q)-GC(c,1,p,v,r,q)
@table(5, nm(), nm(), nm(), nm())
def W(c: Nat, p: Nat, q: Nat, r: Nat, v: Nat) -> Real:
    return sum(bb(c,f,p,v,r)*O(c,f,q) for f in range(nf()))-sum(Cn(c,m,0,p,q)*KC(c,r,v,m) for m in range(gM(c)))-W1(c,p,q,r,v)-Qm(c,ix(c,r,v),ix(c,p,q))-G0(c,ix(c,r,p),ix(c,q,v))+(2*G1(c,ix(c,v,p),ix(c,q,r))+G1(c,ix(c,r,p),ix(c,q,v))) if p < na(c) and q < na(c) and r < na(c) and v < na(c) else 0
@table(5, nm(), nm())
def h0(c: Nat, x: Nat, z: Nat) -> Real:
    return sum(2*GG(c,x,p,q,z,p,q)-GG(c,x,p,q,z,q,p) for p in range(na(c)) for q in range(na(c)))+2*sum(uh(c,l,k,p)*(2*th0(c,l,x,p,z,k)-th0(c,l,x,z,p,k)) for l in range(2) for k in range(nf()) for p in range(na(c)))
def h1(c: Nat, x: Nat, z: Nat) -> Real:
    N = na(c)*na(c)
    return h0(c,x,z)+sum(Qm(c,ix(c,z,p),ix(c,p,x))+Qm(c,ix(c,p,z),ix(c,x,p))-2*Qm(c,ix(c,p,z),ix(c,p,x))-2*Qm(c,ix(c,z,p),ix(c,x,p)) for p in range(na(c)))+sum(3*G1(c,ix(c,p,x),ix(c,p,z)) for p in range(na(c)))+(G0(c,N,ix(c,z,x))+G0(c,ix(c,z,x),N)+sum(G0(c,ix(c,p,x),ix(c,p,z)) for p in range(na(c))))
@table(5)
def cst(c: Nat) -> Real:
    return show(2*sum(uh(c,l,k,p)*uh(c,l,k,p) for l in range(2) for k in range(nf()) for p in range(na(c)))+G0(c,na(c)*na(c),na(c)*na(c))+sum(4*Qm(c,ix(c,p,q),ix(c,p,q))-2*Qm(c,ix(c,p,q),ix(c,q,p)) for p in range(na(c)) for q in range(na(c)))+show(8*sum(res(c,f) for f in range(nf()))))
def Lx(c: Nat, k: Nat, x: Nat) -> Real:
    return 0 if k < x and x < nf() else Ld(c,k,x)
assert all(psd(na(c)*na(c),lambda i,j: Qm(c,i,j)) and psd(na(c)*na(c)+1,lambda i,j: G0(c,i,j)) and psd(na(c)*na(c),lambda i,j: G1(c,i,j)) for c in range(5))
assert all(psd(na(c)*na(c),lambda i,j: W(c,i//na(c),i%na(c),j//na(c),j%na(c))+W(c,i%na(c),i//na(c),j%na(c),j//na(c))) for c in range(5))
assert all(psd(nf()+na(c),lambda i,j: sum(Lx(c,k,i)*Lx(c,k,j) for k in range(nf()))-((Ep(c,i,j)+Rm(c,i,j) if j < nf() else 2*uu(c,i,j-nf())) if i < nf() else (0 if j < nf() else h1(c,i-nf(),j-nf())+hA(c,i-nf(),j-nf())))) for c in range(5))

# The remaining one-body operator is nonnegative.
th = 1-sum(ZN(A)*(16*sqrt(u0)) for A in range(15))
gam = th-eta()
tau = th/gam
kk = 1/(2*PI*gam)
nB = nb()+(5*nf()+ns())
assert 0 < gam and 0 < dlt() and 15*nj() <= ns() and ns() <= npr() and oB()+nb() <= npr() and oF()+5*nf() <= npr() and all(isc(p) == 1 and cb(p) == oB()+p and all(tl(p,j) < 15*nj() and cco(p,j) == lad(0,tl(p,j)) for j in range(cnt(p))) for p in range(nb()))
assert psd(nb(),lambda i,j: sum(Em(i,k)*Ei(k,j) for k in range(nb()))-(0.5 if i == j else 0))
@table(nb(), 15*nj())
def drop(p: Nat, t: Nat) -> Real:
    return 1-sum((real(1) if tl(p,j) == t else 0) for j in range(cnt(p)))
def Am(p: Nat, q: Nat) -> Real:
    s = oB()+p
    r = oB()+q
    u = wu(s,r)
    x = wx(s,r,0)
    y = wx(s,r,1)
    z = wx(s,r,2)
    return (th-gam*tau**2)*kn(s,r)+ov(s,r)*(kap()-15*c1()+sum(sum(hq(A,j)*co(u+(exp(hl(A,j))+ue),n2(x-RN(A,0),y-RN(A,1),z-RN(A,2))) for j in range(3))-ZN(A)*co(u+u0,n2(x-RN(A,0),y-RN(A,1),z-RN(A,2))) for A in range(15))-sum((lad(1,t)+lad(0,t)/dlt()*drop(p,t)*drop(q,t))*gb(pu(t)+u,n2(px(t,0)-x,px(t,1)-y,px(t,2)-z)) for t in range(15*nj())))
@table(nb()+nl(), nb()+nl())
def CL(a: Nat, b: Nat) -> Real:
    return CF(a,b) if b <= a else 0
def CP(a: Nat, b: Nat) -> Real:
    return CL(a,b) if b <= a else CL(b,a)
def bl(i: Nat) -> Nat:
    return (i-nb())%nf()+1 if nb() <= i and i < nb()+5*nf() else 1
def bs(i: Nat) -> Nat:
    return i if i < nb() else (nb()+fi((i-nb())//nf(),0) if i < nb()+5*nf() else i-5*nf())
@table(nB, nf())
def bo(i: Nat, j: Nat) -> Real:
    return 1 if i < nb() else (Ld((i-nb())//nf(),(i-nb())%nf(),j)*fn((i-nb())//nf(),j) if i < nb()+5*nf() else sw(i-nb()-5*nf()))
@table(nB, nb()+nl())
def TB(i: Nat, a: Nat) -> Real:
    o = bs(i)
    return sum(bo(i,j)*CP(o+j,a) for j in range(bl(i)))
@table(nb(), nb()+nl())
def SP(q: Nat, a: Nat) -> Real:
    return SF(a,oB()+q)
@table(nB, nb())
def SB(i: Nat, q: Nat) -> Real:
    return sum(bo(i,j)*SP(q,bs(i)+j) for j in range(bl(i)))
@table(nb(), nb())
def YD(j: Nat, q: Nat) -> Real:
    return sum(Ym(j,p)*CP(nb()+(oB()+p),nb()+(oB()+q)) for p in range(nb()))
assert psd(nb(),lambda i,j: (real(1) if i == j else 0)-kk*sum(Ym(j,q)*YD(i,q) for q in range(nb())))
@table(nB, nb())
def YP(i: Nat, p: Nat) -> Real:
    return (Em(p,i)+(tau-1)*Sg(0,i,p) if i < nb() else 0)-kk*TB(i,nb()+(oB()+p))
@table(nB, nb())
def YY(i: Nat, j: Nat) -> Real:
    return sum(Ym(j,p)*YP(i,p) for p in range(nb()))
@table(5, nm(), nb())
def AE(c: Nat, y: Nat, q: Nat) -> Real:
    return sum(Ac(c,y,p)*Em(p,q) for p in range(nb()))
@table(nla(), nb())
def LE(j: Nat, q: Nat) -> Real:
    return sum(La(j,p)*Em(p,q) for p in range(nb()))
@table(5, nf(), nm())
def Ly(c: Nat, k: Nat, y: Nat) -> Real:
    return Lx(c,k,nf()+y)-sum(Lx(c,k,f)*O(c,f,y) for f in range(nf()))
def JJ(k: Nat, q: Nat) -> Real:
    return SB(nb()+k,q)+sum(Ly(k//nf(),k%nf(),y)*AE(k//nf(),y,q) for y in range(na(k//nf()))) if k < 5*nf() else 0
@table(5, nm(), nb())
def HE(c: Nat, y: Nat, q: Nat) -> Real:
    return sum(hA(c,y,z)*AE(c,z,q) for z in range(na(c)))
def Hc(p: Nat, q: Nat) -> Real:
    return sum(AE(c,y,p)*HE(c,y,q) for c in range(5) for y in range(na(c)))+sum(LE(j,p)*LE(j,q) for j in range(nla()))
@table(nB, nb())
def Non(i: Nat, q: Nat) -> Real:
    return 2*tau*SB(i,q)+((0 if i < q else tri(i,q)*Am(i,q))+Hc(i,q)+2*kap()*(Em(i,q)-Sg(0,q,i)) if i < nb() else -2*JJ(i-nb(),q))
@table(nB, nb())
def Yq(i: Nat, k: Nat) -> Nat:
    return 0 if i < nb() else quant(YY(i,k)*65536,24)
@table(nB, nb())
def Yw(i: Nat, k: Nat) -> Nat:
    return 0 if i < nb() else quant((YY(i,k)*65536-sv(Yq(i,k),16777216))*4194304,24)
@table(nB, nb())
def Ye(i: Nat, k: Nat) -> Real:
    return 0 if i < nb() else YY(i,k)-(sv(Yq(i,k),16777216)+sv(Yw(i,k),16777216)/4194304)/65536
YE = show(sum(Ye(i,k)**2 for i in range(nB) for k in range(nb()))*100000000000+sum((0 if i < nb() else 2*YY(i,k)-Ye(i,k))**2 for i in range(nB) for k in range(nb()))/400000000000)
def YG(i: Nat, j: Nat) -> Real:
    return sum(YY(i,k)*YY(j,k) for k in range(nb())) if i < nb() or j < nb() else (dn(sum(qq(Yq(i,k),Yq(j,k),16777216,16777216) for k in range(nb())),nb(),281474976710656)+(dn(sum(qq(Yq(i,k),Yw(j,k),16777216,16777216) for k in range(nb())),nb(),281474976710656)+dn(sum(qq(Yw(i,k),Yq(j,k),16777216,16777216) for k in range(nb())),nb(),281474976710656)+dn(sum(qq(Yw(i,k),Yw(j,k),16777216,16777216) for k in range(nb())),nb(),281474976710656)/4194304)/4194304)/4294967296
assert psd(nB,lambda i,j: (Non(i,j) if j < nb() else (1-YE if i == j else 0))+(0 if i < j else tri(i,j)*(YG(i,j)-kk*sum(bo(i,k)*TB(j,bs(i)+k) for k in range(bl(i))))))
ELB = Enn-(sum(hq(B,l)*sum(hq(A,j)*co(exp(hl(A,j))+exp(hl(B,l)),dN(A,B)) for A in range(15) for j in range(3)) for B in range(15) for l in range(3))+42*co(ue+ue,0)+1722*k0())/2-42*kap()-2*sum(La(j,q)*sum(La(j,p)*Sg(0,p,q) for p in range(nb())) for j in range(nla()) for q in range(nb()))-sum(cst(c) for c in range(5))
assert -241.986 <= show(ELB)

# The upper bound, from an antisymmetrized product of strongly orthogonal geminals.
def of(k: Nat) -> Nat: ...
def nw(k: Nat) -> Nat: ...
def ow(y: Nat) -> Nat: ...
def xn(k: Nat) -> Nat: ...
def xl(k: Nat, a: Nat) -> Nat: ...
def gc(k: Nat, p: Nat) -> Real: ...
def hy(k: Nat) -> Real: ...
def fit(k: Nat, y: Nat, a: Nat) -> Real: ...
def fs(a: Nat) -> Real: ...
@table(21, mo())
def cc(k: Nat, p: Nat) -> Real:
    return gc(k,p)/sqrt(sum(gc(k,q)**2 for q in range(nw(k)+1)))
def alp(k: Nat) -> Real:
    return cc(k,0)**2*(2*cc(k,0)**2-1)
assert all(0 < sum(gc(k,q)**2 for q in range(nw(k)+1)) and 0 < alp(k) and 0 < hy(k) and all(of(k)+p < na(5) and ow(of(k)+p) == k for p in range(nw(k)+1)) and all(cc(k,0)*cc(k,p+1) <= 0 for p in range(nw(k))) for k in range(21))
@table(nu(), nu())
def Uu(p: Nat, q: Nat) -> Real:
    return wu(oU()+p,oU()+q)
@table(nu(), nu(), 3)
def Ux(p: Nat, q: Nat, k: Nat) -> Real:
    return wx(oU()+p,oU()+q,k)
@table(nu(), nu())
def Uk(p: Nat, q: Nat) -> Real:
    return kn(oU()+p,oU()+q)
@table(21, nu(), nu())
def Pw(k: Nat, p: Nat, q: Nat) -> Real:
    return sum(cc(k,i+1)**2*Ac(5,of(k)+(i+1),p)*Ac(5,of(k)+(i+1),q) for i in range(nw(k)))
@table(nu(), nu())
def Pd(p: Nat, q: Nat) -> Real:
    return sum(Pw(k,p,q)+cc(k,0)**2*Ac(5,of(k)+0,p)*Ac(5,of(k)+0,q) for k in range(21))
@table(nu(), nu(), nx())
def I3(p: Nat, q: Nat, a: Nat) -> Real:
    return 0 if p < q else Sg(5,p,q)*co(Uu(p,q)+pu(oX()+a),n2(Ux(p,q,0)-px(oX()+a,0),Ux(p,q,1)-px(oX()+a,1),Ux(p,q,2)-px(oX()+a,2)))
@table(21, nu(), nx())
def H1(k: Nat, q: Nat, a: Nat) -> Real:
    return sum(Ac(5,of(k)+0,p)*I3(max(p,q),min(p,q),xl(k,a)) for p in range(nu())) if a < xn(k) else 0
@table(nx(), nx())
def VX(a: Nat, b: Nat) -> Real:
    return co(pu(oX()+b)+pu(oX()+a),ds(oX()+b,oX()+a))
@table(21, na(5))
def Lw(k: Nat, y: Nat) -> Real:
    return sum((0 if fit(k,y,a) == 0 else fit(k,y,a)*(2*sum(Ac(5,y,q)*H1(k,q,a) for q in range(nu()))-sum(fit(k,y,b)*VX(xl(k,a),xl(k,b)) for b in range(xn(k))))) for a in range(xn(k)))
@table(21)
def Jw(k: Nat) -> Real:
    return sum((0 if p < q else tri(p,q)*(Pw(k,p,q)*sum(fit(k,of(k)+0,a)*I3(p,q,xl(k,a)) for a in range(xn(k))))) for p in range(nu()) for q in range(nu()))
@table(21)
def Hw(k: Nat) -> Real:
    return hy(k)*sum(Pw(k,p,q)*Uk(p,q) for p in range(nu()) for q in range(nu()))+sum(cc(k,i+1)**2 for i in range(nw(k)))*(1/(2*hy(k)))
Jr = sum((0 if p < q else tri(p,q)*(Pd(p,q)*sum(fs(a)*I3(p,q,a) for a in range(nx())))) for p in range(nu()) for q in range(nu()))
Js = sum(fs(a)*sum(fs(b)*VX(a,b) for b in range(nx())) for a in range(nx()))
def nN() -> Nat: ...
def mn(p: Nat, q: Nat) -> Nat: ...
def ms(p: Nat, q: Nat) -> Nat: ...
def ml(i: Nat) -> Nat: ...
def mw(i: Nat) -> Real: ...
assert nx() <= nN() and all(ml(ms(p,q)+j) < nN() for p in range(nu()) for q in range(nu()) for j in range(mn(p,q)))
def VN(a: Nat, b: Nat) -> Real:
    return co(pu(oX()+b)+pu(oX()+a),ds(oX()+b,oX()+a))
@table(nN())
def nc(t: Nat) -> Real:
    return sum((mw(ms(p,q)+j) if ml(ms(p,q)+j) == t else 0) for p in range(nu()) for q in range(nu()) for j in range(mn(p,q)))-(fs(t) if t < nx() else 0)
@table(nN())
def Jk(a: Nat) -> Real:
    return sum((0 if a < b else tri(a,b)*(nc(a)*(nc(b)*VN(a,b)))) for b in range(nN()))
def Je(p: Nat, q: Nat) -> Real:
    c = tri(p,q)*Pd(p,q)*Sg(5,p,q)
    return c*(c*co(Uu(p,q)+Uu(p,q),0))-2*sum(mw(ms(p,q)+j)*(c*co(Uu(p,q)+pu(oX()+ml(ms(p,q)+j)),n2(Ux(p,q,0)-px(oX()+ml(ms(p,q)+j),0),Ux(p,q,1)-px(oX()+ml(ms(p,q)+j),1),Ux(p,q,2)-px(oX()+ml(ms(p,q)+j),2)))) for j in range(mn(p,q)))+sum(mw(ms(p,q)+j)*sum(mw(ms(p,q)+i)*VN(ml(ms(p,q)+j),ml(ms(p,q)+i)) for i in range(mn(p,q))) for j in range(mn(p,q)))
Jd = show(sqrt(sum(Jk(a) for a in range(nN()))))+show(sum(sqrt(Je(p,q)) for p in range(nu()) for q in range(nu())))
def intra(k: Nat) -> Real:
    return (1+2/(2*cc(k,0)**2-1)*sum(cc(k,i+1)**2 for i in range(nw(k))))*Hw(k)-alp(k)*Lw(k,of(k)+0)-4*cc(k,0)**2*Jw(k)+2*sum(cc(k,0)*cc(k,i+1)*Lw(k,of(k)+(i+1)) for i in range(nw(k)))
def inter(k: Nat, l: Nat) -> Real:
    return sum(cc(k,0)**2*cc(l,i)**2*Lw(k,of(l)+i) for i in range(nw(l)+1))+sum(cc(k,i+1)**2*cc(l,0)**2*Lw(l,of(k)+(i+1)) for i in range(nw(k)))
EUB = Enn+2*sum(Pd(p,q)*(Uk(p,q)-Sg(5,p,q)*sum(ZN(A)*co(Uu(p,q),n2(Ux(p,q,0)-RN(A,0),Ux(p,q,1)-RN(A,1),Ux(p,q,2)-RN(A,2))) for A in range(15))) for p in range(nu()) for q in range(nu()))+2*(2*Jr-Js+Jd**2)+sum(intra(k)-2*sum(inter(k,l) for l in range(k)) for k in range(21))
assert show(EUB) < -232.625
```

## Proof

Comments that start with `-->` or `/->` are Lean's own output: what is new in the first goal and its hypotheses before the next tactic, apart from very long entries. In them, … is a subterm that hasn't changed since that goal or hypothesis was last shown.

```lean
/- Rigorous bounds on the ground-state energy of methyl propyl ether.
Lower bound: the repulsion is split into a positive-definite long-range part (Onsager's inequality) and a short-range part.
The latter is shared among five clusters, bounded below by finite-rank operators (Bazley), and then by one-body operators
through sums of squares of creation and annihilation operators.  The remaining one-body operator is shown to be nonnegative
in the continuum with Gaussian Poincare inequalities and a dual (Coulomb) norm.
Upper bound: an antisymmetrized product of strongly orthogonal geminals. -/
set_option linter.unusedSimpArgs false
noncomputable section
namespace S
open MeasureTheory Real Finset
abbrev H := SchwartzMap Space ℝ

macro "sbeta" : tactic => `(tactic| try dsimp only)
syntax "spull" num : conv
macro_rules | `(conv| spull $n) => if n.getNat = 0 then `(conv| skip) else
  `(conv| ((conv => (enter [2, _]; spull $(Lean.Syntax.mkNumLit (toString (n.getNat - 1))))); rw [Finset.sum_comm]))
syntax "sperm" num* : tactic
macro_rules
  | `(tactic| sperm) => `(tactic| skip)
  | `(tactic| sperm $n $ns*) => `(tactic| ((conv_lhs => spull $n) <;> (refine Finset.sum_congr rfl fun _ _ => ?_) <;> sperm $ns*))

def wt (x : Space) : ℝ := ((1 + ‖x‖) ^ 4)⁻¹
lemma wt_pos (x) : 0 < wt x := by unfold wt; positivity
lemma wt_le (x) : wt x ≤ 1 := inv_le_one_of_one_le₀ (one_le_pow₀ (by simp))
@[fun_prop] lemma wt_cont : Continuous wt := Continuous.inv₀ (by fun_prop) fun x => by positivity
lemma wt_int : Integrable wt := …  -- left out, as it's much like another proof
lemma H_dec (f : H) : ∃ C, ∀ x, |f x| ≤ C * wt x := by
  have := fun x => SchwartzMap.one_add_le_sup_seminorm_apply (𝕜 := ℝ) (m := (4, 0)) le_rfl le_rfl f x
  refine ⟨2 ^ 4 * (Finset.Iic (4,0)).sup (fun m => SchwartzMap.seminorm ℝ m.1 m.2) f, fun x => ?_⟩
  rw [wt, le_mul_inv_iff₀ (by positivity), mul_comm]; simpa using this x
lemma H_bdd (f : H) : ∃ C, ∀ x, |f x| ≤ C := ⟨_, fun x => SchwartzMap.norm_le_seminorm ℝ f x⟩
@[fun_prop] lemma H_cont (f : H) : Continuous f := f.continuous
@[fun_prop] lemma H_meas (f : H) : Measurable f := f.continuous.measurable
@[simp] lemma H_sum {ι} (s : Finset ι) (f : ι → H) (x) : (∑ i ∈ s, f i) x = ∑ i ∈ s, f i x := by
  classical
  induction s using Finset.induction_on <;> simp [*]

def mul : H →ₗ[ℝ] H →ₗ[ℝ] H := LinearMap.mk₂ ℝ (fun f g => SchwartzMap.pairing (ContinuousLinearMap.mul ℝ ℝ) f g)
  (by intros; ext; simp) (by intros; ext; simp) (by intros; ext; simp) (by intros; ext; simp)
@[simp] lemma mul_ap (f g : H) (x) : mul f g x = f x * g x := rfl
lemma mul_cm (f g : H) : mul f g = mul g f := by ext; simp [mul_comm]
def ig : H →ₗ[ℝ] ℝ := (SchwartzMap.integralCLM ℝ (volume : Measure Space)).toLinearMap
lemma ig_ap (f : H) : ig f = ∫ x, f x := by simp [ig]
def ip : H →ₗ[ℝ] H →ₗ[ℝ] ℝ := mul.compr₂ ig
lemma ip_ig (f g : H) : ip f g = ig (mul f g) := rfl
lemma ip_ap (f g : H) : ip f g = ∫ x, f x * g x := ig_ap _
lemma ip_cm (f g : H) : ip f g = ip g f := by simp [ip_ap, mul_comm]
lemma ip_nn (f : H) : 0 ≤ ip f f := by rw [ip_ap]; exact integral_nonneg fun x => mul_self_nonneg _
lemma ip_int (f g : H) : Integrable fun x => f x * g x := (mul f g).integrable
def ek (k : Fin 3) : Space := EuclideanSpace.single k 1
def dd (k : Fin 3) : H →ₗ[ℝ] H := (LineDeriv.lineDerivOpCLM ℝ H (ek k)).toLinearMap
lemma dd_ap (k) (f : H) (x) : dd k f x = fderiv ℝ f x (ek k) := rfl
lemma ip_dd (k) (f g : H) : ip (dd k f) g = -ip f (dd k g) := by
  have := SchwartzMap.integral_mul_lineDerivOp_right_eq_neg_left (μ := volume) f g (ek k)
  rw [ip_ap, ip_ap]; exact (neg_eq_iff_eq_neg.2 this).symm
def ke : H →ₗ[ℝ] H →ₗ[ℝ] ℝ := (1/2 : ℝ) • ∑ k, ip.compl₁₂ (dd k) (dd k)
lemma ke_ap (f g : H) : ke f g = 1/2 * ∑ k, ip (dd k f) (dd k g) := by simp [ke]
lemma ke_cm (f g : H) : ke f g = ke g f := by simp [ke_ap, ip_cm]
lemma ke_nn (f : H) : 0 ≤ ke f f := by rw [ke_ap]; /-> ⊢ 0 ≤ 1 / 2 * ∑ k, (ip ((dd k) f)) ((dd k) f) -/ exact mul_nonneg (by norm_num) (sum_nonneg fun _ _ => ip_nn _)
def xx (k : Fin 3) : H →ₗ[ℝ] H := (SchwartzMap.smulLeftCLM ℝ (EuclideanSpace.proj (𝕜 := ℝ) k : Space → ℝ)).toLinearMap
@[simp] lemma xx_ap (k) (f : H) (x) : xx k f x = x k * f x :=
  SchwartzMap.smulLeftCLM_apply_apply (ContinuousLinearMap.hasTemperateGrowth _) f x
lemma ip_xx (k) (f g : H) : ip (xx k f) g = ip f (xx k g) := by simp only [ip_ap, xx_ap]; congr 1; ext; /-> x✝ : Space  ⊢ x✝.ofLp k * f x✝ * g x✝ = f x✝ * (x✝.ofLp k * g x✝) -/ ring
lemma dd_xx (k) (f : H) : dd k (xx k f) = xx k (dd k f) + f := by
  ext x
  --> x : Space  ⊢ ((dd k) ((xx k) f)) x = ((xx k) ((dd k) f) + f) x
  have h := ((EuclideanSpace.proj (𝕜 := ℝ) k).hasFDerivAt (x := x)).mul (f.hasFDerivAt x)
  --> h : HasFDerivAt (⇑(EuclideanSpace.proj k) * ⇑f) ((EuclideanSpace.proj k) x • fderiv ℝ (⇑f) x + f x • EuclideanSpace.proj k) x
  have : ⇑(xx k f) = ⇑(EuclideanSpace.proj (𝕜 := ℝ) k) * ⇑f := by ext; /-> ⊢ ((xx k) f) x✝ = (⇑(EuclideanSpace.proj k) * ⇑f) x✝ -/ simp
  rw [dd_ap, this, h.fderiv]; /-> ⊢ ((EuclideanSpace.proj k) x • fderiv ℝ (⇑f) x + f x • EuclideanSpace.proj k) (ek k) = ((xx k) ((dd k) f) + f) x -/ simp [dd_ap, ek]
lemma nsq (x : Space) : ‖x‖ ^ 2 = x 0 ^ 2 + x 1 ^ 2 + x 2 ^ 2 := by
  simp [EuclideanSpace.norm_sq_eq, Fin.sum_univ_three]

lemma gauss_schw (u : ℝ) (hu : 0 < u) : ∃ f : H, ∀ x, f x = exp (-‖x‖ ^ 2 / u) := by
  have hq : Function.HasTemperateGrowth fun x : Space => -‖x‖ ^ 2 / u := by
    simp only [div_eq_mul_inv]; /-> ⊢ Function.HasTemperateGrowth fun x => -‖x‖ ^ 2 * u⁻¹ -/ fun_prop
  refine ⟨⟨exp ∘ fun x : Space => -‖x‖ ^ 2 / u, contDiff_exp.comp hq.1, fun k n => ?_⟩, fun x => rfl⟩
  --> k n : ℕ  ⊢ ∃ C, ∀ (x : Space), ‖x‖ ^ k * ‖iteratedFDeriv ℝ n (rexp ∘ fun x => -‖x‖ ^ 2 / u) x‖ ≤ C
  obtain ⟨l, C, hC, h⟩ := hq.norm_iteratedFDeriv_le_uniform n
  --> l : ℕ;  C : ℝ;  hC : 0 ≤ C
  --> h : ∀ N ≤ n, ∀ (x : Space), ‖iteratedFDeriv ℝ N (fun x => -‖x‖ ^ 2 / u) x‖ ≤ C * (1 + ‖x‖) ^ l
  set m := k + l * n with hm
  refine ⟨n.factorial * (C + 1) ^ n * exp (u * m ^ 2 / 4), fun x => ?_⟩
  --> x : Space  ⊢ … ≤ ↑n.factorial * (C + 1) ^ n * rexp (u * ↑m ^ 2 / 4)
  have h1 : 1 ≤ (1 + ‖x‖) ^ l := one_le_pow₀ (by simp)
  have := norm_iteratedFDeriv_comp_le (n := n) contDiff_exp hq.1 (by exact_mod_cast le_top) x
    (C := exp (-‖x‖ ^ 2 / u)) (D := (C + 1) * (1 + ‖x‖) ^ l)
    (fun i _ => by simp [norm_iteratedFDeriv_eq_norm_iteratedDeriv, iteratedDeriv_eq_iterate, iter_deriv_exp])
    (fun i hi hn => (h i hn x).trans (le_trans (by nlinarith) (le_self_pow₀ (by nlinarith) (by omega))))
  --> this : ‖iteratedFDeriv ℝ n (rexp ∘ fun x => -‖x‖ ^ 2 / u) x‖ ≤ ↑n.factorial * rexp (-‖x‖ ^ 2 / u) * ((C + 1) * (1 + ‖x‖) ^ l) ^ n
  calc _ ≤ (1 + ‖x‖) ^ k * (n.factorial * exp (-‖x‖ ^ 2 / u) * ((C + 1) * (1 + ‖x‖) ^ l) ^ n) := by
        gcongr; /-> ⊢ ‖x‖ ≤ 1 + ‖x‖ -/ simp
    _ = n.factorial * (C + 1) ^ n * ((1 + ‖x‖) ^ m * exp (-‖x‖ ^ 2 / u)) := by
        rw [hm, pow_add, mul_pow, pow_mul]; generalize (C + 1) ^ n = a; generalize 1 + ‖x‖ = b; /-> a b : ℝ  ⊢ b ^ k * (↑n.factorial * rexp (-‖x‖ ^ 2 / u) * (a * (b ^ l) ^ n)) = ↑n.factorial * a * (b ^ k * (b ^ l) ^ n * rexp (-‖x‖ ^ 2 / u)) -/ ring
    _ ≤ n.factorial * (C + 1) ^ n * (exp ‖x‖ ^ m * exp (-‖x‖ ^ 2 / u)) := by
        gcongr; /-> ⊢ 1 + ‖x‖ ≤ rexp ‖x‖ -/ linarith [add_one_le_exp ‖x‖]
    _ ≤ _ := by
        rw [← exp_nat_mul, ← exp_add]; gcongr
        --> ⊢ ↑m * ‖x‖ + -‖x‖ ^ 2 / u ≤ u * ↑m ^ 2 / 4
        have : 0 ≤ (‖x‖ - u * m / 2) ^ 2 / u := by positivity
        have e : (‖x‖ - u * m / 2) ^ 2 / u = u * m ^ 2 / 4 - (m * ‖x‖ + -‖x‖ ^ 2 / u) := by field_simp; /-> ⊢ (‖x‖ * 2 - u * ↑m) ^ 2 * 4 = 2 ^ 2 * (u ^ 2 * ↑m ^ 2 - ‖x‖ * 4 * (u * ↑m + -‖x‖)) -/ ring
        linarith

def gb (u r : ℝ) : ℝ := exp (-r / u) / (π * u * √(π * u))
lemma gb_pos {u} (hu : 0 < u) (r) : 0 < gb u r := by unfold gb; positivity
lemma gb_nn {u} (hu : 0 ≤ u) (r) : 0 ≤ gb u r := by unfold gb; /-> ⊢ 0 ≤ rexp (-r / u) / (π * u * √(π * u)) -/ positivity
lemma gb_anti {u} (hu : 0 ≤ u) {r s} (h : r ≤ s) : gb u s ≤ gb u r := by unfold gb; /-> ⊢ rexp (-s / u) / (π * u * √(π * u)) ≤ rexp (-r / u) / (π * u * √(π * u)) -/ gcongr
lemma g_ex (u : ℝ) (A : Space) : ∃ f : H, 0 < u → ∀ x, f x = gb u (‖x - A‖ ^ 2) := by
  by_cases hu : 0 < u
  · obtain ⟨f, hf⟩ := gauss_schw u hu
    exact ⟨(π * u * √(π * u))⁻¹ • SchwartzMap.compSubConstCLM ℝ A f, fun _ x => by simp [hf, gb]; ring⟩
  · exact ⟨0, fun h => absurd h hu⟩
def g (u : ℝ) (A : Space) : H := (g_ex u A).choose
lemma g_ap {u} (hu : 0 < u) (A x) : g u A x = gb u (‖x - A‖ ^ 2) := (g_ex u A).choose_spec hu x
lemma g_pos {u} (hu : 0 < u) (A x) : 0 < g u A x := by rw [g_ap hu]; exact gb_pos hu _
lemma ig_g {u} (hu : 0 < u) (A) : ig (g u A) = 1 := by
  simp only [ig_ap, g_ap hu]
  --> ⊢ ∫ (x : Space), gb u (‖x - A‖ ^ 2) = 1
  rw [integral_sub_right_eq_self (fun x : Space => gb u (‖x‖ ^ 2))]
  --> ⊢ ∫ (x : Space), gb u (‖x‖ ^ 2) ∂volume = 1
  have := GaussianFourier.integral_rexp_neg_mul_sq_norm (V := Space) (inv_pos.2 hu)
  --> this : ∫ (v : Space), rexp (-u⁻¹ * ‖v‖ ^ 2) = (π / u⁻¹) ^ (↑(Module.finrank ℝ Space) / 2)
  simp only [gb, integral_div]
  --> ⊢ (∫ (a : Space), rexp (-‖a‖ ^ 2 / u) ∂volume) / (π * u * √(π * u)) = 1
  rw [div_eq_one_iff_eq (by positivity)]
  --> ⊢ ∫ (a : Space), rexp (-‖a‖ ^ 2 / u) ∂volume = π * u * √(π * u)
  convert this using 1
  --> ⊢ ∫ (a : Space), rexp (-‖a‖ ^ 2 / u) ∂volume = ∫ (v : Space), rexp (-u⁻¹ * ‖v‖ ^ 2)
  · congr 1; ext; congr 1; /-> ⊢ -‖x✝‖ ^ 2 / u = -u⁻¹ * ‖x✝‖ ^ 2 -/ ring
  --> ⊢ π * u * √(π * u) = (π / u⁻¹) ^ (↑(Module.finrank ℝ Space) / 2)
  · rw [show (Module.finrank ℝ Space / 2 : ℝ) = 1 + 1/2 by simp; norm_num, div_inv_eq_mul, rpow_add (by positivity), sqrt_eq_rpow, rpow_one]
def ctr (u v : ℝ) (A B : Space) : Space := (u + v)⁻¹ • (v • A + u • B)
lemma g_mul {u v} (hu : 0 < u) (hv : 0 < v) (A B) :
    mul (g u A) (g v B) = gb (u + v) (‖A - B‖ ^ 2) • g (u * v / (u + v)) (ctr u v A B) := by
  ext x
  --> x : Space
  --> ⊢ ((mul (g u A)) (g v B)) x = (gb (u + v) (‖A - B‖ ^ 2) • g (u * v / (u + v)) (ctr u v A B)) x
  have hw : 0 < u * v / (u + v) := by positivity
  simp only [mul_ap, SchwartzMap.smul_apply, smul_eq_mul, g_ap hu, g_ap hv, g_ap hw, gb, div_mul_div_comm, ← exp_add]
  --> ⊢ rexp (-‖x - A‖ ^ 2 / u + -‖x - B‖ ^ 2 / v) / (π * u * √(π * u) * (π * v * √(π * v))) = rexp (-‖A - B‖ ^ 2 / (u + v) + -‖x - ctr u v A B‖ ^ 2 / (u * v / (u + v))) / (π * (u + v) * √(π * (u + v)) * (π * (u * v / (u + v)) * √(π * (u * v / (u + v)))))
  congr 1
  --> ⊢ rexp (-‖x - A‖ ^ 2 / u + -‖x - B‖ ^ 2 / v) = rexp (-‖A - B‖ ^ 2 / (u + v) + -‖x - ctr u v A B‖ ^ 2 / (u * v / (u + v)))
  · congr 1; simp only [nsq, ctr]; simp; field_simp; ring
  --> ⊢ π * u * √(π * u) * (π * v * √(π * v)) = π * (u + v) * √(π * (u + v)) * …
  · have e : π * u * (π * v) = π * (u + v) * (π * (u * v / (u + v))) := by field_simp
    rw [mul_mul_mul_comm, ← sqrt_mul (by positivity), e, sqrt_mul (by positivity), mul_mul_mul_comm]
lemma ip_g {u v} (hu : 0 < u) (hv : 0 < v) (A B) : ip (g u A) (g v B) = gb (u + v) (‖A - B‖ ^ 2) := by
  rw [ip_ig, g_mul hu hv, map_smul, ig_g (by positivity)]; /-> ⊢ gb (u + v) (‖A - B‖ ^ 2) • 1 = gb (u + v) (‖A - B‖ ^ 2) -/ simp
lemma dd_g {u} (hu : 0 < u) (A k) : dd k (g u A) = (-2 / u) • (xx k (g u A) - A k • g u A) := by
  ext x
  --> x : Space  ⊢ ((dd k) (g u A)) x = ((-2 / u) • ((xx k) (g u A) - A.ofLp k • g u A)) x
  have e : ⇑(g u A) = fun x => exp (-‖x - A‖ ^ 2 * u⁻¹) * (π * u * √(π * u))⁻¹ := funext (g_ap hu A)
  have h := ((((hasFDerivAt_id x).sub_const A).norm_sq.fun_neg.mul_const u⁻¹).exp.mul_const (π * u * √(π * u))⁻¹).fderiv
  --> h : fderiv ℝ (fun y => rexp (-‖id y - A‖ ^ 2 * u⁻¹) * (π * u * √(π * u))⁻¹) x = (π * u * √(π * u))⁻¹ • rexp (-‖id x - A‖ ^ 2 * u⁻¹) • u⁻¹ • -(2 • (innerSL ℝ) (id x - A) ∘SL ContinuousLinearMap.id ℝ Space)
  simp only [dd_ap, SchwartzMap.smul_apply, SchwartzMap.sub_apply, xx_ap, e]
  --> ⊢ (fderiv ℝ (fun x => rexp (-‖x - A‖ ^ 2 * u⁻¹) * (π * u * √(π * u))⁻¹) x) (ek k) = (-2 / u) • (x.ofLp k * (rexp (-‖x - A‖ ^ 2 * u⁻¹) * (π * u * √(π * u))⁻¹) - A.ofLp k • (rexp (-‖x - A‖ ^ 2 * u⁻¹) * (π * u * √(π * u))⁻¹))
  simp only [id] at h; rw [h]; simp [ek, EuclideanSpace.inner_single_right]; ring
def kb (w r : ℝ) : ℝ := gb w r * (3 - 2 * r / w) / w
lemma ke_g {u v} (hu : 0 < u) (hv : 0 < v) (A B) : ke (g u A) (g v B) = kb (u + v) (‖A - B‖ ^ 2) := by
  have : ∀ k, ip (dd k (g u A)) (dd k (g v B)) = ip (g u A) (g v B) * (2 - 4 * (A k - B k) ^ 2 / (u + v)) / (u + v) := by
    intro k
    --> k : Fin 3
    have hx : ∀ {u} (hu : 0 < u) (A : Space), xx k (g u A) = A k • g u A - (u / 2) • dd k (g u A) := by
      intro u hu A; rw [dd_g hu]; ext; simp; field_simp; /-> hu✝ : 0 < u✝  ⊢ x✝.ofLp k * (g u A) x✝ = (g u A) x✝ * (A.ofLp k - -(x✝.ofLp k - A.ofLp k)) -/ ring
    have h1 := ip_xx k (g u A) (g v B)
    --> h1 : (ip ((xx k) (g u A))) (g v B) = (ip (g u A)) ((xx k) (g v B))
    have h2 := ip_dd k (g u A) (g v B)
    --> h2 : (ip ((dd k) (g u A))) (g v B) = -(ip (g u A)) ((dd k) (g v B))
    have h3 := ip_dd k (g u A) (xx k (g v B))
    --> h3 : (ip ((dd k) (g u A))) ((xx k) (g v B)) = -(ip (g u A)) ((dd k) ((xx k) (g v B)))
    rw [dd_xx, map_add, ← ip_xx k (g u A)] at h3
    --> h3 : (ip ((dd k) (g u A))) ((xx k) (g v B)) = -((ip ((xx k) (g u A))) ((dd k) (g v B)) + (ip (g u A)) (g v B))
    simp only [hx hu, hx hv, map_sub, map_smul, LinearMap.sub_apply, LinearMap.smul_apply, smul_eq_mul] at h1 h3
    --> h1 : A.ofLp k * (ip (g u A)) (g v B) - u / 2 * (ip ((dd k) (g u A))) (g v B) = B.ofLp k * (ip (g u A)) (g v B) - v / 2 * (ip (g u A)) ((dd k) (g v B))
    --> h3 : B.ofLp k * (ip ((dd k) (g u A))) (g v B) - v / 2 * (ip ((dd k) (g u A))) ((dd k) (g v B)) = -(A.ofLp k * (ip (g u A)) ((dd k) (g v B)) - u / 2 * (ip ((dd k) (g u A))) ((dd k) (g v B)) + (ip (g u A)) (g v B))
    rw [h2] at h1 h3
    --> h1 : A.ofLp k * (ip (g u A)) (g v B) - u / 2 * -(ip (g u A)) ((dd k) (g v B)) = …
    --> h3 : B.ofLp k * -(ip (g u A)) ((dd k) (g v B)) - … = …
    field_simp
    --> ⊢ … * (u + v) ^ 2 = (ip (g u A)) (g v B) * (2 * (u + v) - 4 * (A.ofLp k - B.ofLp k) ^ 2)
    linear_combination (-2 * (u + v)) * h3 + 4 * (A k - B k) * h1
  simp only [ke_ap, Fin.sum_univ_three, this, ip_g hu hv, kb]; simp [nsq]; ring
def lap (f : H) : H := (-1/2 : ℝ) • ∑ k, dd k (dd k f)
lemma ke_lap (f h : H) : ke f h = ip f (lap h) := by simp [ke_ap, lap, ip_dd]; /-> ⊢ -(2⁻¹ * ∑ x, (ip f) ((dd x) ((dd x) h))) = -1 / 2 * ∑ x, (ip f) ((dd x) ((dd x) h)) -/ ring
lemma lap_g {u} (hu : 0 < u) (A x) : lap (g u A) x = kb u (‖x - A‖ ^ 2) := by
  simp only [lap, dd_g hu, map_smul, map_sub, dd_xx, kb, ← g_ap hu]
  --> ⊢ ((-1 / 2) • ∑ x, (-2 / u) • ((-2 / u) • ((xx x) ((xx x) (g u A)) - A.ofLp x • (xx x) (g u A)) + g u A - A.ofLp x • (-2 / u) • ((xx x) (g u A) - A.ofLp x • g u A))) x = (g u A) x * (3 - 2 * ‖x - A‖ ^ 2 / u) / u
  simp [nsq, Fin.sum_univ_three]; field_simp; /-> ⊢ (g u A) x * (-(2 * x.ofLp 0 * (x.ofLp 0 - A.ofLp 0)) + u - -(2 * A.ofLp 0 * (x.ofLp 0 - A.ofLp 0)) + (-(2 * x.ofLp 1 * (x.ofLp 1 - A.ofLp 1)) + u - -(2 * A.ofLp 1 * (x.ofLp 1 - A.ofLp 1))) + (-(2 * x.ofLp 2 * (x.ofLp 2 - A.ofLp 2)) + u - -(2 * A.ofLp 2 * (x.ofLp 2 - A.ofLp 2)))) = (g u A) x * (u * 3 - 2 * ((x.ofLp 0 - A.ofLp 0) ^ 2 + (x.ofLp 1 - A.ofLp 1) ^ 2 + (x.ofLp 2 - A.ofLp 2) ^ 2)) -/ ring
lemma gb_der {u} (hu : 0 < u) (r) : HasDerivAt (fun u => gb u r) (-kb u r / 2) u := by
  have h0 : HasDerivAt (fun u : ℝ => π * u) π u := by simpa using (hasDerivAt_id u).const_mul π
  have h := ((hasDerivAt_const u (-r)).fun_div (hasDerivAt_id' u) hu.ne').exp.fun_div (h0.fun_mul (h0.sqrt (by positivity))) (by positivity)
  --> h : HasDerivAt (fun y => rexp (-r / y) / (π * y * √(π * y))) ((rexp (-r / u) * ((0 * u - -r * 1) / u ^ 2) * (π * u * √(π * u)) - rexp (-r / u) * (π * √(π * u) + π * u * (π / (2 * √(π * u))))) / (π * u * √(π * u)) ^ 2) u
  refine h.congr_deriv ?_
  --> ⊢ (rexp (-r / u) * ((0 * u - -r * 1) / u ^ 2) * (π * u * √(π * u)) - rexp (-r / u) * (π * √(π * u) + π * u * (π / (2 * √(π * u))))) / (π * u * √(π * u)) ^ 2 = -kb u r / 2
  have hs : √(π * u) ^ 2 = π * u := sq_sqrt (by positivity)
  have : 0 < √(π * u) := by positivity
  have e : π * u * (π / (2 * √(π * u))) = π * √(π * u) / 2 := by field_simp; /-> ⊢ π * u = √(π * u) ^ 2 -/ linarith
  simp only [kb, gb, e]; field_simp; /-> ⊢ (u * 0 - -r) * 2 - u * (2 + 1) = -(u * 3 - r * 2) -/ ring
lemma gb_lim : Filter.Tendsto (fun u => gb u 0) Filter.atTop (nhds 0) := by
  have h : Filter.Tendsto (fun u : ℝ => π * u) Filter.atTop Filter.atTop := Filter.tendsto_id.const_mul_atTop pi_pos
  simp only [gb, neg_zero, zero_div]
  --> ⊢ Filter.Tendsto (fun u => rexp 0 / (π * u * √(π * u))) Filter.atTop (nhds 0)
  exact tendsto_const_nhds.div_atTop (h.atTop_mul_atTop₀ (tendsto_sqrt_atTop.comp h))

def erf (x : ℝ) : ℝ := … (left out)
lemma erf_der (x) : HasDerivAt erf (2 / √π * exp (-x ^ 2)) x := …  -- left out, as it's much like another proof
@[fun_prop] lemma erf_cont : Continuous erf := continuous_iff_continuousAt.2 fun x => (erf_der x).continuousAt
@[simp] lemma erf_zero : erf 0 = 0 := by simp [erf]
lemma erf_mono : Monotone erf := monotone_of_hasDerivAt_nonneg erf_der fun x => by simp only [Pi.zero_apply]; positivity
lemma erf_lim : Filter.Tendsto erf Filter.atTop (nhds 1) := by
  have := (intervalIntegral_tendsto_integral_Ioi 0 (integrable_exp_neg_mul_sq one_pos).integrableOn Filter.tendsto_id).const_mul (2 / √π)
  rw [integral_gaussian_Ioi] at this
  have e : 2 / √π * (√(π / 1) / 2) = 1 := by rw [div_one]; field_simp
  rw [e] at this; unfold erf; simpa using this
lemma erf_le (x) : erf x ≤ 1 := erf_mono.ge_of_tendsto erf_lim x
lemma erf_ge {x} (hx : 0 < x) : 1 - 2 / x ≤ erf x := by
  have hd : ∀ y ∈ Set.Ici x, HasDerivAt (fun y => -2 * y⁻¹ - erf y) (-2 * -(y ^ 2)⁻¹ - 2 / √π * exp (-y ^ 2)) y :=
    fun y hy => ((hasDerivAt_inv (hx.trans_le hy).ne').const_mul _).sub (erf_der y)
  have hp : ∀ y ∈ Set.Ioi x, 0 ≤ -2 * -(y ^ 2)⁻¹ - 2 / √π * exp (-y ^ 2) := by
    intro y hy
    --> y : ℝ;  hy : y ∈ Set.Ioi x
    have : 0 < y := hx.trans hy
    have : 2 / √π * exp (-y ^ 2) ≤ 2 / 1 * (y ^ 2)⁻¹ := by
      rw [exp_neg]; gcongr
      --> ⊢ 1 ≤ √π
      · rw [one_le_sqrt]; /-> ⊢ 1 ≤ π -/ linarith [pi_gt_three]
      --> ⊢ y ^ 2 ≤ rexp (y ^ 2)
      · linarith [add_one_le_exp (y ^ 2)]
    linarith
  have := integral_Ioi_of_hasDerivAt_of_nonneg' hd hp ((tendsto_inv_atTop_zero.const_mul _).sub erf_lim)
  --> this : ∫ (x : ℝ) in Set.Ioi x, -2 * -(x ^ 2)⁻¹ - 2 / √π * rexp (-x ^ 2) = -2 * 0 - 1 - (-2 * x⁻¹ - erf x)
  have h := setIntegral_nonneg (μ := volume) measurableSet_Ioi hp
  --> h : 0 ≤ ∫ (x : ℝ) in Set.Ioi x, -2 * -(x ^ 2)⁻¹ - 2 / √π * rexp (-x ^ 2)
  rw [this] at h; rw [div_eq_mul_inv]; /-> h : 0 ≤ -2 * 0 - 1 - (-2 * x⁻¹ - erf x)  ⊢ 1 - 2 * x⁻¹ ≤ erf x -/ linarith
def co (u r : ℝ) : ℝ := if r = 0 then 2 / √(π * u) else erf (√r / √u) / √r
lemma co_der {u r} (hu : 0 < u) (hr : 0 ≤ r) : HasDerivAt (fun u => co u r) (-π * gb u r) u := by
  have hs := (hasDerivAt_id' u).sqrt hu.ne'
  --> hs : HasDerivAt (fun y => √y) (1 / (2 * √u)) u
  have e1 := sq_sqrt hu.le
  --> e1 : √u ^ 2 = u
  have : 0 < √u := by positivity
  by_cases h : r = 0
  --> h : r = 0
  · simp only [co, h, if_true, gb, sqrt_mul pi_pos.le]
    --> ⊢ HasDerivAt (fun u => 2 / (√π * √u)) (-π * (rexp (-0 / u) / (π * u * (√π * √u)))) u
    refine ((hasDerivAt_const u (2:ℝ)).fun_div (hs.const_mul √π) (by positivity)).congr_deriv ?_
    --> ⊢ (0 * (√π * √u) - 2 * (√π * (1 / (2 * √u)))) / (√π * √u) ^ 2 = -π * (rexp (-0 / u) / (π * u * (√π * √u)))
    simp [mul_pow, e1]; /-> ⊢ -(2 * (√π * ((√u)⁻¹ * 2⁻¹))) / (√π ^ 2 * u) = -(π * ((√u)⁻¹ * (√π)⁻¹ * (u⁻¹ * π⁻¹))) -/ field_simp
  --> h : ¬r = 0
  · have : 0 < √r := by positivity
    simp only [co, h, if_false, gb, sqrt_mul pi_pos.le]
    --> ⊢ HasDerivAt (fun u => erf (√r / √u) / √r) (-π * (rexp (-r / u) / (π * u * (√π * √u)))) u
    refine (((erf_der _).comp u ((hasDerivAt_const u √r).fun_div hs (by positivity))).div_const √r).congr_deriv ?_
    --> ⊢ 2 / √π * rexp (-(√r / √u) ^ 2) * ((0 * √u - √r * (1 / (2 * √u))) / √u ^ 2) / √r = -π * …
    simp only [div_pow, e1, sq_sqrt hr, neg_div]; field_simp; /-> ⊢ 2 * 0 * √u ^ 2 - √r = -√r -/ ring
lemma co_lim (r) : Filter.Tendsto (fun u => co u r) Filter.atTop (nhds 0) := by
  by_cases h : r = 0
  --> h : r = 0
  · simp only [co, h, if_true]
    --> ⊢ Filter.Tendsto (fun u => 2 / √(π * u)) Filter.atTop (nhds 0)
    exact tendsto_const_nhds.div_atTop (tendsto_sqrt_atTop.comp (Filter.tendsto_id.const_mul_atTop pi_pos))
  --> h : ¬r = 0
  · simpa [co, h] using ((erf_cont.tendsto 0).comp ((tendsto_const_nhds (x := √r)).div_atTop tendsto_sqrt_atTop)).div_const √r
lemma co_int {u r} (hu : 0 < u) (hr : 0 ≤ r) : IntegrableOn (fun t => π * gb (u + t) r) (Set.Ioi 0) ∧
    ∫ t in Set.Ioi 0, π * gb (u + t) r = co u r := by
  have hd : ∀ t ∈ Set.Ici (0:ℝ), HasDerivAt (fun t => -co (u + t) r) (π * gb (u + t) r) t := fun t ht => by
    --> t : ℝ;  ht : t ∈ Set.Ici 0  ⊢ HasDerivAt (fun t => -co (u + t) r) (π * gb (u + t) r) t
    have : 0 ≤ t := ht
    simpa using ((co_der (u := u + t) (by positivity) hr).comp_const_add u t).fun_neg
  have hp : ∀ t ∈ Set.Ioi (0:ℝ), 0 ≤ π * gb (u + t) r := fun t ht => mul_nonneg pi_pos.le (gb_pos (add_pos hu ht) _).le
  have hl := ((co_lim r).comp (Filter.tendsto_atTop_add_const_left _ u Filter.tendsto_id)).neg
  --> hl : Filter.Tendsto (fun x => -((fun u => co u r) ∘ fun x => u + id x) x) Filter.atTop (nhds (-0))
  exact ⟨integrableOn_Ioi_deriv_of_nonneg' hd hp hl, by simpa using integral_Ioi_of_hasDerivAt_of_nonneg' hd hp hl⟩
lemma inv_int {R : ℝ} (hR : 0 < R) : ∫ t in Set.Ioi 0, π * gb t (R ^ 2) = 1 / R := …  -- left out, as it's proved elsewhere
lemma co_anti {u r s} (hu : 0 < u) (hr : 0 ≤ r) (h : r ≤ s) : co u s ≤ co u r := by
  rw [← (co_int hu hr).2, ← (co_int hu (hr.trans h)).2]
  --> ⊢ ∫ (t : ℝ) in Set.Ioi 0, π * gb (u + t) s ≤ ∫ (t : ℝ) in Set.Ioi 0, π * gb (u + t) r
  exact setIntegral_mono_on (co_int hu (hr.trans h)).1 (co_int hu hr).1 measurableSet_Ioi fun t ht =>
    mul_le_mul_of_nonneg_left (gb_anti (add_pos hu ht).le h) pi_pos.le
lemma co_nn {u r} (hu : 0 < u) (hr : 0 ≤ r) : 0 ≤ co u r := by
  rw [← (co_int hu hr).2]
  exact setIntegral_nonneg measurableSet_Ioi fun t ht => mul_nonneg pi_pos.le (gb_pos (add_pos hu ht) _).le
lemma co_sq (u) {R : ℝ} (hR : 0 < R) : co u (R ^ 2) = erf (R / √u) / R := by simp [co, hR.ne', sqrt_sq hR.le]
@[fun_prop] lemma co_meas (u) : Measurable (co u) := Measurable.ite (by simp) (by fun_prop) (by fun_prop)
@[fun_prop] lemma gb_cont (u) : Continuous (gb u) := by unfold gb; fun_prop

lemma conv_heat {u v} (hu : 0 < u) (hv : 0 ≤ v) (A B : Space) :
    ∫ x, (∫ t in Set.Ioi 0, π * gb (v + t) (‖x - B‖ ^ 2)) * g u A x = co (u + v) (‖A - B‖ ^ 2) := by
  have hc := co_int (u := u + v) (by positivity) (sq_nonneg ‖A - B‖)
  --> hc : IntegrableOn (fun t => π * gb (u + v + t) (‖A - B‖ ^ 2)) (Set.Ioi 0) volume ∧ ∫ (t : ℝ) in Set.Ioi 0, π * gb (u + v + t) (‖A - B‖ ^ 2) = co (u + v) (‖A - B‖ ^ 2)
  have e : ∀ t ∈ Set.Ioi (0:ℝ), ∫ x, π * gb (v + t) (‖x - B‖ ^ 2) * g u A x = π * gb (u + v + t) (‖A - B‖ ^ 2) := by
    intro t (ht : 0 < t)
    --> t : ℝ;  ht : 0 < t
    have hw : 0 < v + t := by positivity
    rw [add_assoc, ← ip_g hu hw, ip_ap, ← integral_const_mul]; congr 1; ext; rw [g_ap hw]; /-> ⊢ π * gb (v + t) (‖x✝ - B‖ ^ 2) * (g u A) x✝ = π * ((g u A) x✝ * gb (v + t) (‖x✝ - B‖ ^ 2)) -/ ring
  simp only [← integral_mul_const]
  --> ⊢ ∫ (x : Space), ∫ (a : ℝ) in Set.Ioi 0, π * gb (v + a) (‖x - B‖ ^ 2) * (g u A) x = co (u + v) (‖A - B‖ ^ 2)
  rw [← integral_integral_swap, setIntegral_congr_fun measurableSet_Ioi e, hc.2]
  --> ⊢ Integrable (Function.uncurry fun a x => …) ((volume.restrict (Set.Ioi 0)).prod volume)
  rw [integrable_prod_iff (Measurable.aestronglyMeasurable (by unfold gb Function.uncurry; /-> ⊢ Measurable fun a => (fun a x => π * (rexp (-‖x - B‖ ^ 2 / (v + a)) / (π * (v + a) * √(π * (v + a)))) * (g u A) x) a.1 a.2 -/ fun_prop))]
  --> ⊢ (∀ᵐ (x : ℝ) ∂volume.restrict (Set.Ioi 0), Integrable (fun y => Function.uncurry (fun a x => …) (x, y)) volume) ∧ Integrable (fun x => ∫ (y : Space), ‖Function.uncurry (fun a x => π * gb (v + a) (‖x - B‖ ^ 2) * (g u A) x) (x, y)‖) (volume.restrict (Set.Ioi 0))
  constructor
  --> ⊢ ∀ᵐ (x : ℝ) ∂volume.restrict (Set.Ioi 0), …
  · filter_upwards [ae_restrict_mem measurableSet_Ioi] with t (ht : 0 < t)
    --> t : ℝ;  ht : 0 < t
    --> ⊢ Integrable (fun y => Function.uncurry (fun a x => π * gb (v + a) (‖x - B‖ ^ 2) * (g u A) x) (t, y)) volume
    have hw : 0 < v + t := by positivity
    simpa [g_ap hw, mul_assoc] using (ip_int (g (v + t) B) (g u A)).const_mul π
  --> ⊢ Integrable (fun x => ∫ (y : Space), ‖Function.uncurry (fun a x => π * gb (v + a) (‖x - B‖ ^ 2) * (g u A) x) (x, y)‖) (volume.restrict (Set.Ioi 0))
  · refine hc.1.congr_fun (fun t (ht : 0 < t) => ?_) measurableSet_Ioi
    --> t : ℝ;  ht : 0 < t
    --> ⊢ (fun t => π * gb (u + v + t) (‖A - B‖ ^ 2)) t = ∫ (y : Space), ‖Function.uncurry … (t, y)‖
    simp only [Function.uncurry]; rw [← e t ht]; congr 1; ext x
    --> x : Space  ⊢ π * gb (v + t) (‖x - B‖ ^ 2) * (g u A) x = ‖π * gb (v + t) (‖x - B‖ ^ 2) * (g u A) x‖
    exact (Real.norm_of_nonneg (mul_nonneg (mul_nonneg pi_pos.le (gb_nn (by positivity) _)) (g_pos hu _ _).le)).symm
lemma conv_co {u v} (hu : 0 < u) (hv : 0 < v) (A B : Space) :
    ∫ x, co v (‖x - B‖ ^ 2) * g u A x = co (u + v) (‖A - B‖ ^ 2) := by
  rw [← conv_heat hu hv.le]; /-> ⊢ … = ∫ (x : Space), (∫ (t : ℝ) in Set.Ioi 0, π * gb (v + t) (‖x - B‖ ^ 2)) * (g u A) x -/ simp only [(co_int hv (sq_nonneg _)).2]
lemma ae_pos (B : Space) : ∀ᵐ x : Space, 0 < ‖x - B‖ := by
  filter_upwards [(Set.countable_singleton B).ae_notMem volume] with x hx
  simpa [sub_eq_zero] using hx
lemma conv_inv {u} (hu : 0 < u) (A B : Space) : ∫ x, 1 / ‖x - B‖ * g u A x = co u (‖A - B‖ ^ 2) := by
  have := conv_heat hu le_rfl A B
  --> this : ∫ (x : Space), (∫ (t : ℝ) in Set.Ioi 0, π * gb (0 + t) (‖x - B‖ ^ 2)) * (g u A) x = co (u + 0) (‖A - B‖ ^ 2)
  simp only [add_zero, zero_add] at this; rw [← this]
  --> this : ∫ (x : Space), (∫ (t : ℝ) in Set.Ioi 0, π * gb t (‖x - B‖ ^ 2)) * (g u A) x = co u (‖A - B‖ ^ 2)
  --> ⊢ … = ∫ (x : Space), (∫ (t : ℝ) in Set.Ioi 0, π * gb t (‖x - B‖ ^ 2)) * (g u A) x
  refine integral_congr_ae ?_
  --> ⊢ (fun x => 1 / ‖x - B‖ * (g u A) x) =ᵐ[volume] fun x => …
  filter_upwards [ae_pos B] with x hx; /-> x : Space;  hx : 0 < ‖x - B‖  ⊢ 1 / ‖x - B‖ * (g u A) x = (∫ (t : ℝ) in Set.Ioi 0, π * gb t (‖x - B‖ ^ 2)) * (g u A) x -/ rw [inv_int hx]

def Pot (V : Space → ℝ) : Prop := Measurable V ∧ Integrable fun x => V x * wt x
lemma Pot.int {V} (h : Pot V) (f : H) : Integrable fun x => V x * f x := by
  obtain ⟨C, hC⟩ := H_dec f
  refine (h.2.abs.const_mul C).mono' (h.1.mul (H_meas f)).aestronglyMeasurable (.of_forall fun x => ?_)
  simp only [norm_eq_abs, abs_mul, abs_of_pos (wt_pos x)]; nlinarith [hC x, abs_nonneg (V x)]
lemma Pot.bdd {V} (h : Measurable V) (C) (hC : ∀ x, |V x| ≤ C) : Pot V :=
  ⟨h, wt_int.bdd_mul h.aestronglyMeasurable (.of_forall hC)⟩
lemma Pot.const (c) : Pot fun _ => c := .bdd measurable_const _ fun _ => le_rfl
lemma Pot.add {V W} (h : Pot V) (k : Pot W) : Pot fun x => V x + W x := ⟨h.1.add k.1, by simp only [add_mul]; exact h.2.add k.2⟩
lemma Pot.sub {V W} (h : Pot V) (k : Pot W) : Pot fun x => V x - W x := ⟨h.1.sub k.1, by simp only [sub_mul]; exact h.2.sub k.2⟩
lemma Pot.smul {V} (h : Pot V) (c) : Pot fun x => c * V x := ⟨h.1.const_mul c, by simpa only [mul_assoc] using h.2.const_mul c⟩
lemma Pot.sum {ι} {s : Finset ι} {V : ι → Space → ℝ} (h : ∀ i ∈ s, Pot (V i)) : Pot fun x => ∑ i ∈ s, V i x :=
  ⟨Finset.measurable_sum _ fun i hi => (h i hi).1, by simp only [sum_mul]; exact integrable_finset_sum _ fun i hi => (h i hi).2⟩
lemma Pot.ofH (f : H) : Pot f := let ⟨C, h⟩ := H_bdd f; .bdd (H_meas f) C h
lemma Pot.co {u} (hu : 0 < u) (B : Space) : Pot fun x => co u (‖x - B‖ ^ 2) :=
  .bdd (by fun_prop) (S.co u 0) fun x => by rw [abs_of_nonneg (co_nn hu (sq_nonneg _))]; /-> ⊢ S.co u (‖x - B‖ ^ 2) ≤ S.co u 0 -/ exact co_anti hu le_rfl (sq_nonneg _)
lemma sing_bd (n : ℕ) (hn : n < 3) : ∃ C, ∀ B : Space, Pot (fun x => 1 / ‖x - B‖ ^ n) ∧ ∫ x, 1 / ‖x - B‖ ^ n * wt x ≤ C := by
  have h : IntegrableOn (fun x : Space => 1 / ‖x‖ ^ n) (Metric.ball 0 1) :=
    integrableOn_ball_of_norm_le_rpow (by simp) (C := 1) (α := n) (by simpa using hn)
      (.of_forall fun x => by simp [rpow_neg]) (Measurable.aestronglyMeasurable (by fun_prop))
  have h := h.integrable_indicator measurableSet_ball
  --> h : Integrable ((Metric.ball 0 1).indicator fun x => 1 / ‖x‖ ^ n) volume
  set F := (Metric.ball (0 : Space) 1).indicator fun x : Space => 1 / ‖x‖ ^ n
  refine ⟨(∫ x, F x) + ∫ x, wt x, fun B => ?_⟩
  --> B : Space  ⊢ (Pot fun x => 1 / ‖x - B‖ ^ n) ∧ … ≤ (∫ (x : Space), F x) + ∫ (x : Space), wt x
  have hi := (h.comp_sub_right B).add wt_int
  --> hi : Integrable ((fun t => F (t - B)) + wt) volume
  have hb : ∀ x, 1 / ‖x - B‖ ^ n * wt x ≤ F (x - B) + wt x := fun x => by
    --> x : Space  ⊢ 1 / ‖x - B‖ ^ n * wt x ≤ F (x - B) + wt x
    have := wt_pos x; have := wt_le x; have h0 : 0 ≤ 1 / ‖x - B‖ ^ n := by positivity
    --> this✝ : 0 < wt x;  this : wt x ≤ 1
    simp only [F, Set.indicator, mem_ball_zero_iff]; split_ifs with h
    --> h : ‖x - B‖ < 1  ⊢ 1 / ‖x - B‖ ^ n * wt x ≤ 1 / ‖x - B‖ ^ n + wt x
    · nlinarith
    --> h : ¬‖x - B‖ < 1  ⊢ 1 / ‖x - B‖ ^ n * wt x ≤ 0 + wt x
    · have : 1 / ‖x - B‖ ^ n ≤ 1 := by rw [one_div]; /-> ⊢ (‖x - B‖ ^ n)⁻¹ ≤ 1 -/ exact inv_le_one_of_one_le₀ (one_le_pow₀ (not_lt.1 h))
      nlinarith
  have hj : Integrable fun x => 1 / ‖x - B‖ ^ n * wt x := hi.mono' (Measurable.aestronglyMeasurable (by fun_prop))
    (.of_forall fun x => by have := wt_pos x; rw [Real.norm_of_nonneg (by positivity)]; /-> x : Space;  this : 0 < wt x  ⊢ 1 / ‖x - B‖ ^ n * wt x ≤ ((fun t => F (t - B)) + wt) x -/ exact hb x)
  refine ⟨⟨by fun_prop, hj⟩, (integral_mono hj hi hb).trans ?_⟩
  --> ⊢ ∫ (x : Space), ((fun t => F (t - B)) + wt) x ≤ (∫ (x : Space), F x) + ∫ (x : Space), wt x
  rw [integral_add' (h.comp_sub_right B) wt_int, integral_sub_right_eq_self]
lemma Pot.inv (B : Space) : Pot fun x => 1 / ‖x - B‖ := by simpa using ((sing_bd 1 (by norm_num)).choose_spec B).1
lemma Pot.inv2 (B : Space) : Pot fun x => 1 / ‖x - B‖ ^ 2 := ((sing_bd 2 (by norm_num)).choose_spec B).1
open Classical in
def pot (V : Space → ℝ) : H →ₗ[ℝ] ℝ := if h : Pot V then
  { toFun := fun f => ∫ x, V x * f x
    map_add' := fun f k => by simp [mul_add, integral_add (h.int f) (h.int k)]
    map_smul' := fun c f => by simp [← integral_const_mul, mul_left_comm] } else 0
lemma pot_ap {V} (h : Pot V) (f : H) : pot V f = ∫ x, V x * f x := by simp [pot, h]

def Ker (k : Space × Space → ℝ) : Prop := Measurable k ∧ Integrable fun p => k p * (wt p.1 * wt p.2)
def Dec2 (f : Space × Space → ℝ) : Prop := Measurable f ∧ ∃ C, ∀ p, |f p| ≤ C * (wt p.1 * wt p.2)
lemma Ker.int {k f} (h : Ker k) (hf : Dec2 f) : Integrable fun p => k p * f p := by
  obtain ⟨m, C, hC⟩ := hf
  --> m : Measurable f;  C : ℝ;  hC : ∀ (p : Space × Space), |f p| ≤ C * (wt p.1 * wt p.2)
  refine (h.2.abs.const_mul C).mono' (h.1.mul m).aestronglyMeasurable (.of_forall fun x => ?_)
  --> x : Space × Space  ⊢ ‖k x * f x‖ ≤ C * |k x * (wt x.1 * wt x.2)|
  simp only [norm_eq_abs, abs_mul, abs_of_pos (wt_pos _)]; /-> ⊢ |k x| * |f x| ≤ C * (|k x| * (wt x.1 * wt x.2)) -/ nlinarith [hC x, abs_nonneg (k x)]
lemma Dec2.prod (f h : H) : Dec2 fun p => f p.1 * h p.2 := by
  obtain ⟨C, hC⟩ := H_dec f; obtain ⟨D, hD⟩ := H_dec h
  --> C : ℝ;  hC : ∀ (x : Space), |f x| ≤ C * wt x;  D : ℝ;  hD : ∀ (x : Space), |h x| ≤ D * wt x
  refine ⟨by fun_prop, C * D, fun p => ?_⟩
  --> p : Space × Space  ⊢ |(fun p => f p.1 * h p.2) p| ≤ C * D * (wt p.1 * wt p.2)
  rw [abs_mul, mul_mul_mul_comm]; /-> ⊢ |f p.1| * |h p.2| ≤ C * wt p.1 * (D * wt p.2) -/ exact mul_le_mul (hC _) (hD _) (abs_nonneg _) ((abs_nonneg _).trans (hC _))
lemma Ker.bdd {k} (h : Measurable k) (C) (hC : ∀ x, |k x| ≤ C) : Ker k :=
  ⟨h, (wt_int.mul_prod wt_int).bdd_mul h.aestronglyMeasurable (.of_forall hC)⟩
def kc (p : Space × Space) : ℝ := 1 / ‖p.1 - p.2‖
lemma Ker.kc : Ker kc := …  -- left out, as it's proved elsewhere
def cf : H →ₗ[ℝ] H →ₗ[ℝ] ℝ := LinearMap.mk₂ ℝ (fun f h => ∫ p, kc p * (f p.1 * h p.2))
  (fun a b c => by simp [add_mul, mul_add, integral_add (Ker.kc.int (.prod _ _)) (Ker.kc.int (.prod _ _))])
  (fun a b c => by simp [← integral_const_mul]; congr 1; ext; /-> x✝ : Space × Space  ⊢ kc x✝ * (a * b x✝.1 * c x✝.2) = a * (kc x✝ * (b x✝.1 * c x✝.2)) -/ ring)
  (fun a b c => by simp [add_mul, mul_add, integral_add (Ker.kc.int (.prod _ _)) (Ker.kc.int (.prod _ _))])
  (fun a b c => by simp [← integral_const_mul]; congr 1; ext; /-> x✝ : Space × Space  ⊢ kc x✝ * (b x✝.1 * (a * c x✝.2)) = a * (kc x✝ * (b x✝.1 * c x✝.2)) -/ ring)
lemma cf_ap (f h : H) : cf f h = ∫ p, kc p * (f p.1 * h p.2) := rfl
lemma cf_cm (f h : H) : cf f h = cf h f := by
  rw [cf_ap, cf_ap, Measure.volume_eq_prod, ← integral_prod_swap]; /-> ⊢ ∫ (z : Space × Space), kc z.swap * (f z.swap.1 * h z.swap.2) ∂volume.prod volume = ∫ (p : Space × Space), kc p * (h p.1 * f p.2) ∂volume.prod volume -/ simp [kc, norm_sub_rev, mul_comm]
lemma cf_g {u v} (hu : 0 < u) (hv : 0 < v) (A B) : cf (g u A) (g v B) = co (u + v) (‖A - B‖ ^ 2) := by
  rw [cf_cm, cf_ap, Measure.volume_eq_prod, integral_prod_symm _ (Ker.kc.int (.prod _ _))]
  --> ⊢ ∫ (y : Space) (x : Space), kc (x, y) * ((g v B) (x, y).1 * (g u A) (x, y).2) = co (u + v) (‖A - B‖ ^ 2)
  simp only [kc, ← mul_assoc, integral_mul_const, conv_inv hv, norm_sub_rev B, conv_co hu hv]
end S
end
noncomputable section
namespace S
open MeasureTheory Real Finset
lemma kb_bd {u w r} (hu : 0 < u) (h : u ≤ w) (hr : 0 ≤ r) : |kb w r| ≤ 3 / (π * u * √(π * u)) / u := by
  have hw : 0 < w := hu.trans_le h
  have h0 : 0 ≤ r / w := by positivity
  have : exp (-r / w) * |3 - 2 * r / w| ≤ 3 := by
    rw [neg_div, exp_neg, inv_mul_le_iff₀ (exp_pos _), mul_div_assoc, abs_le]
    --> ⊢ -(rexp (r / w) * 3) ≤ 3 - 2 * (r / w) ∧ 3 - 2 * (r / w) ≤ rexp (r / w) * 3
    constructor <;> linarith [add_one_le_exp (r / w)]
  rw [kb, abs_div, abs_mul, abs_of_pos hw, abs_of_pos (gb_pos hw _), gb, div_mul_eq_mul_div]; /-> ⊢ rexp (-r / w) * |3 - 2 * r / w| / (π * w * √(π * w)) / w ≤ 3 / (π * u * √(π * u)) / u -/ gcongr
lemma heat {u T} (hu : 0 < u) (hT : 0 ≤ T) (A) (r : H) :
    ∫ t in (0:ℝ)..T, ke r (g (u + t) A) = 2 * (ip r (g u A) - ip r (g (u + T) A)) := by
  rw [intervalIntegral.integral_of_le hT, setIntegral_congr_fun measurableSet_Ioc (g := fun t => ∫ x, r x * kb (u + t) (‖x - A‖ ^ 2))
    (fun t ht => by simp only [ke_lap, ip_ap, lap_g (add_pos hu ht.1)]), integral_integral_swap, ← map_sub, ip_ap, ← integral_const_mul]
  --> ⊢ ∫ (y : Space), ∫ (x : ℝ) in Set.Ioc 0 T, r y * kb (u + x) (‖y - A‖ ^ 2) ∂volume = ∫ (a : Space), 2 * (r a * (g u A - g (u + T) A) a)
  · congr 1; ext x
    --> x : Space
    --> ⊢ ∫ (x_1 : ℝ) in Set.Ioc 0 T, r x * kb (u + x_1) (‖x - A‖ ^ 2) ∂volume = 2 * (r x * (g u A - g (u + T) A) x)
    have hp : ∀ t ∈ Set.uIcc 0 T, 0 < u + t := fun t ht => by rw [Set.uIcc_of_le hT] at ht; /-> t : ℝ;  ht : t ∈ Set.Icc 0 T  ⊢ 0 < u + t -/ linarith [ht.1]
    rw [integral_const_mul, ← intervalIntegral.integral_of_le hT, intervalIntegral.integral_eq_sub_of_hasDerivAt
      (f := fun t => -2 * gb (u + t) (‖x - A‖ ^ 2))]
    --> ⊢ r x * (-2 * gb (u + T) (‖x - A‖ ^ 2) - -2 * gb (u + 0) (‖x - A‖ ^ 2)) = 2 * (r x * (g u A - g (u + T) A) x)
    · simp [g_ap hu, g_ap (show 0 < u + T by positivity)]; /-> ⊢ r x * (-(2 * gb (u + T) (‖x - A‖ ^ 2)) + 2 * gb u (‖x - A‖ ^ 2)) = 2 * (r x * (gb u (‖x - A‖ ^ 2) - gb (u + T) (‖x - A‖ ^ 2))) -/ ring
    --> ⊢ ∀ x_1 ∈ Set.uIcc 0 T, HasDerivAt (fun t => -2 * gb (u + t) (‖x - A‖ ^ 2)) (kb (u + x_1) (‖x - A‖ ^ 2)) x_1
    · intro t ht; /-> t : ℝ;  ht : t ∈ Set.uIcc 0 T  ⊢ HasDerivAt (fun t => -2 * gb (u + t) (‖x - A‖ ^ 2)) (kb (u + t) (‖x - A‖ ^ 2)) t -/ exact (((gb_der (hp t ht) _).comp_const_add u t).const_mul _).congr_deriv (by ring)
    --> ⊢ IntervalIntegrable (fun x_1 => kb (u + x_1) (‖x - A‖ ^ 2)) volume 0 T
    · refine ContinuousOn.intervalIntegrable fun t ht => ContinuousAt.continuousWithinAt ?_
      --> t : ℝ;  ht : t ∈ Set.uIcc 0 T  ⊢ ContinuousAt (fun x_1 => kb (u + x_1) (‖x - A‖ ^ 2)) t
      have := hp t ht
      --> this : 0 < u + t
      unfold kb gb; /-> ⊢ ContinuousAt (fun x_1 => rexp (-‖x - A‖ ^ 2 / (u + x_1)) / (π * (u + x_1) * √(π * (u + x_1))) * (3 - 2 * ‖x - A‖ ^ 2 / (u + x_1)) / (u + x_1)) t -/ fun_prop (disch := positivity)
  --> ⊢ Integrable (Function.uncurry fun x x_1 => r x_1 * kb (u + x) (‖x_1 - A‖ ^ 2)) ((volume.restrict (Set.Ioc 0 T)).prod volume)
  · refine (r.integrable.comp_snd _).mul_bdd (c := 3 / (π * u * √(π * u)) / u) (Measurable.aestronglyMeasurable (by unfold kb gb; fun_prop)) ?_
    --> ⊢ ∀ᵐ (x : ℝ × Space) ∂… volume, ‖kb (u + x.1) (‖x.2 - A‖ ^ 2)‖ ≤ 3 / (π * u * √(π * u)) / u
    filter_upwards [Measure.quasiMeasurePreserving_fst.ae (ae_restrict_mem measurableSet_Ioc)] with p hp
    --> p : ℝ × Space;  hp : p.1 ∈ Set.Ioc 0 T  ⊢ ‖kb (u + p.1) (‖p.2 - A‖ ^ 2)‖ ≤ 3 / (π * u * √(π * u)) / u
    exact kb_bd hu (by linarith [hp.1]) (sq_nonneg _)
def JJ (f : H) : PiLp 2 fun _ : Fin 3 => Lp ℝ 2 (volume : Measure Space) := WithLp.toLp 2 fun k => (dd k f).toLp 2
lemma JJ_in (f h : H) : inner ℝ (JJ f) (JJ h) = 2 * ke f h := by
  have e : ∀ f h : H, inner ℝ (f.toLp 2 volume) (h.toLp 2 volume) = ip f h := fun f h => by
    --> ⊢ inner ℝ (SchwartzMap.toLp f 2 volume) (SchwartzMap.toLp h 2 volume) = (ip f) h
    rw [L2.inner_def, ip_ap]; refine integral_congr_ae ?_
    --> ⊢ (fun a => inner ℝ (↑↑(SchwartzMap.toLp f 2 volume) a) (↑↑(SchwartzMap.toLp h 2 volume) a)) =ᵐ[volume] fun x => f x * h x
    filter_upwards [f.coeFn_toLp 2 volume, h.coeFn_toLp 2 volume] with x a b; /-> x : Space;  a : ↑↑(SchwartzMap.toLp f 2 volume) x = f x;  b : ↑↑(SchwartzMap.toLp h 2 volume) x = h x  ⊢ inner ℝ (↑↑(SchwartzMap.toLp f 2 volume) x) (↑↑(SchwartzMap.toLp h 2 volume) x) = f x * h x -/ simp [a, b, mul_comm]
  simp [JJ, PiLp.inner_apply, ke_ap, e]
lemma ip_lim (r : H) (A) : Filter.Tendsto (fun u => ip r (g u A)) Filter.atTop (nhds 0) := by
  have := gb_lim.const_mul (∫ x, |r x|); rw [mul_zero] at this
  --> this : Filter.Tendsto (fun x => (∫ (x : Space), |r x|) * gb x 0) Filter.atTop (nhds 0)
  refine squeeze_zero_norm' ?_ this
  --> ⊢ ∀ᶠ (n : ℝ) in Filter.atTop, ‖(ip r) (g n A)‖ ≤ (∫ (x : Space), |r x|) * gb n 0
  filter_upwards [Filter.eventually_gt_atTop 0] with u hu
  --> u : ℝ;  hu : 0 < u  ⊢ ‖(ip r) (g u A)‖ ≤ (∫ (x : Space), |r x|) * gb u 0
  rw [ip_ap, ← integral_mul_const]
  --> ⊢ ‖∫ (x : Space), r x * (g u A) x‖ ≤ ∫ (a : Space), |r a| * gb u 0
  refine norm_integral_le_of_norm_le (r.integrable.abs.mul_const _) (.of_forall fun x => ?_)
  --> x : Space  ⊢ ‖r x * (g u A) x‖ ≤ |r x| * gb u 0
  rw [norm_eq_abs, abs_mul, abs_of_pos (g_pos hu _ _), g_ap hu]
  --> ⊢ |r x| * gb u (‖x - A‖ ^ 2) ≤ |r x| * gb u 0
  exact mul_le_mul_of_nonneg_left (gb_anti hu.le (sq_nonneg _)) (abs_nonneg _)
lemma dual0 {E} [NormedAddCommGroup E] [InnerProductSpace ℝ E] [CompleteSpace E] (J : H → E)
    (hJ : ∀ f h, inner ℝ (J f) (J h) = 2 * ke f h) {n} (c u : Fin n → ℝ) (A : Fin n → Space) (hu : ∀ i, 0 < u i) (r : H) :
    0 ≤ 2 * ke r r - 2 * ∑ i, c i * ip r (g (u i) (A i)) + ∑ i, c i * ∑ j, c j * (co (u j + u i) (‖A j - A i‖ ^ 2) / (4 * π)) := by
  have hc : ∀ A u, 0 < u → ContinuousAt (fun v => J (g v A)) u := by
    intro A u hu
    --> hu✝ : ∀ (i : Fin n), 0 < u✝ i;  A : Space;  u : ℝ;  hu : 0 < u
    have h : ContinuousAt (fun v => √(2 * kb (v + v) 0 - 2 * (2 * kb (v + u) 0) + 2 * kb (u + u) 0)) u := by
      unfold kb gb; /-> ⊢ ContinuousAt (fun v => √(2 * (rexp (-0 / (v + v)) / (π * (v + v) * √(π * (v + v))) * (3 - 2 * 0 / (v + v)) / (v + v)) - 2 * (2 * (rexp (-0 / (v + u)) / (π * (v + u) * √(π * (v + u))) * (3 - 2 * 0 / (v + u)) / (v + u))) + 2 * (rexp (-0 / (u + u)) / (π * (u + u) * √(π * (u + u))) * (3 - 2 * 0 / (u + u)) / (u + u)))) u -/ fun_prop (disch := positivity)
    rw [ContinuousAt, show 2 * kb (u + u) 0 - 2 * (2 * kb (u + u) 0) + 2 * kb (u + u) 0 = 0 by ring, sqrt_zero] at h
    --> h : Filter.Tendsto (fun v => √(2 * kb (v + v) 0 - 2 * (2 * kb (v + u) 0) + 2 * kb (u + u) 0)) (nhds u) (nhds 0)
    refine tendsto_iff_norm_sub_tendsto_zero.2 (h.congr' ?_)
    --> ⊢ (fun v => √(2 * kb (v + v) 0 - 2 * (2 * kb (v + u) 0) + 2 * kb (u + u) 0)) =ᶠ[nhds u] fun e => ‖J (g e A) - (fun v => J (g v A)) u‖
    filter_upwards [lt_mem_nhds hu] with v hv
    --> v : ℝ;  hv : 0 < v
    --> ⊢ √(2 * kb (v + v) 0 - 2 * (2 * kb (v + u) 0) + 2 * kb (u + u) 0) = ‖J (g v A) - J (g u A)‖
    rw [norm_eq_sqrt_real_inner, real_inner_sub_sub_self]; simp only [hJ]; /-> ⊢ … = √(2 * (ke (g v A)) (g v A) - 2 * (2 * (ke (g v A)) (g u A)) + 2 * (ke (g u A)) (g u A)) -/ simp [ke_g, hu, hv]
  let σ : ℝ → Fin n → E := fun T i => (1/4 : ℝ) • ∫ t in (0:ℝ)..T, J (g (u i + t) (A i))
  have hp : ∀ T : ℝ, 0 ≤ T → ∀ t ∈ Set.uIcc 0 T, 0 ≤ t := fun T hT t ht => by rw [Set.uIcc_of_le hT] at ht; /-> T : ℝ;  hT : 0 ≤ T;  t : ℝ;  ht : t ∈ Set.Icc 0 T  ⊢ 0 ≤ t -/ exact ht.1
  have h0 : ∀ T, 0 ≤ T → ∀ i v, inner ℝ v (σ T i) = 1/4 * ∫ t in (0:ℝ)..T, inner ℝ v (J (g (u i + t) (A i))) := by
    intro T hT i v
    --> T : ℝ;  hT : 0 ≤ T;  i : Fin n;  v : E
    rw [real_inner_smul_right]; congr 1
    --> ⊢ inner ℝ v (∫ (t : ℝ) in 0..T, J (g (u i + t) (A i))) = ∫ (t : ℝ) in 0..T, inner ℝ v (J (g (u i + t) (A i)))
    refine ((innerSL ℝ v).intervalIntegral_comp_comm ?_).symm
    --> ⊢ IntervalIntegrable (fun t => J (g (u i + t) (A i))) volume 0 T
    exact ContinuousOn.intervalIntegrable fun t ht => (ContinuousAt.comp (f := fun t => u i + t) (hc (A i) _ (by linarith [hu i, hp T hT t ht])) (by fun_prop)).continuousWithinAt
  have h1 : ∀ T, 0 ≤ T → ∀ i f, inner ℝ (J f) (σ T i) = ip f (g (u i) (A i)) - ip f (g (u i + T) (A i)) := by
    intro T hT i f
    --> T : ℝ;  hT : 0 ≤ T;  i : Fin n;  f : H
    simp only [h0 T hT, hJ, intervalIntegral.integral_const_mul, heat (hu i) hT]; /-> ⊢ 1 / 4 * (2 * (2 * ((ip f) (g (u i) (A i)) - (ip f) (g (u i + T) (A i))))) = … -/ ring
  let C := fun j i t => co (u j + u i + t) (‖A j - A i‖ ^ 2)
  have h2 : ∀ T, 0 ≤ T → ∀ i j, inner ℝ (σ T j) (σ T i) = (C j i 0 - 2 * C j i T + C j i (T + T)) / (4 * π) := by
    intro T hT i j
    --> T : ℝ;  hT : 0 ≤ T;  i j : Fin n
    have := hu i; have := hu j
    --> this✝ : 0 < u i;  this : 0 < u j
    rw [real_inner_comm, h0 T hT, intervalIntegral.integral_congr (g := fun t => gb (u j + u i + t) (‖A j - A i‖ ^ 2) - gb (u j + u i + T + t) (‖A j - A i‖ ^ 2)),
      intervalIntegral.integral_eq_sub_of_hasDerivAt (f := fun t => (co (u j + u i + T + t) (‖A j - A i‖ ^ 2) - C j i t) / π)]
    --> ⊢ 1 / 4 * ((co (u j + u i + T + T) (‖A j - A i‖ ^ 2) - C j i T) / π - (co (u j + u i + T + 0) (‖A j - A i‖ ^ 2) - C j i 0) / π) = …
    · simp only [C, add_zero, add_assoc]; /-> ⊢ 1 / 4 * ((co (u j + (u i + (T + T))) (‖A j - A i‖ ^ 2) - co (u j + (u i + T)) (‖A j - A i‖ ^ 2)) / π - (co (u j + (u i + T)) (‖A j - A i‖ ^ 2) - co (u j + u i) (‖A j - A i‖ ^ 2)) / π) = (co (u j + u i) (‖A j - A i‖ ^ 2) - 2 * co (u j + (u i + T)) (‖A j - A i‖ ^ 2) + co (u j + (u i + (T + T))) (‖A j - A i‖ ^ 2)) / (4 * π) -/ ring
    --> ⊢ ∀ x ∈ Set.uIcc 0 T, HasDerivAt (fun t => (co (u j + u i + T + t) (‖A j - A i‖ ^ 2) - C j i t) / π) (gb (u j + u i + x) (‖A j - A i‖ ^ 2) - gb (u j + u i + T + x) (‖A j - A i‖ ^ 2)) x
    · intro t ht; have := hp T hT t ht
      --> t : ℝ;  ht : t ∈ Set.uIcc 0 T;  this : 0 ≤ t
      --> ⊢ HasDerivAt … (gb (u j + u i + t) (‖A j - A i‖ ^ 2) - gb (u j + u i + T + t) (‖A j - A i‖ ^ 2)) t
      exact ((((co_der (by positivity) (sq_nonneg _)).comp_const_add _ t).fun_sub ((co_der (by positivity) (sq_nonneg _)).comp_const_add _ t)).div_const _).congr_deriv (by field_simp; /-> ⊢ -… - -gb (u j + u i + t) (‖A j - A i‖ ^ 2) = gb (u j + u i + t) (‖A j - A i‖ ^ 2) - gb (u j + u i + T + t) (‖A j - A i‖ ^ 2) -/ ring)
    --> ⊢ IntervalIntegrable (fun x => gb (u j + u i + x) (‖A j - A i‖ ^ 2) - gb (u j + u i + T + x) (‖A j - A i‖ ^ 2)) volume 0 T
    · refine ContinuousOn.intervalIntegrable fun t ht => ContinuousAt.continuousWithinAt ?_
      --> t : ℝ;  ht : t ∈ Set.uIcc 0 T
      --> ⊢ ContinuousAt (fun x => gb (u j + u i + x) (‖A j - A i‖ ^ 2) - gb (u j + u i + T + x) (‖A j - A i‖ ^ 2)) t
      have := hp T hT t ht
      --> this : 0 ≤ t
      unfold gb; /-> ⊢ ContinuousAt (fun x => rexp (-‖A j - A i‖ ^ 2 / (u j + u i + x)) / (π * (u j + u i + x) * √(π * (u j + u i + x))) - rexp (-‖A j - A i‖ ^ 2 / (u j + u i + T + x)) / (π * (u j + u i + T + x) * √(π * (u j + u i + T + x)))) t -/ fun_prop (disch := positivity)
    --> ⊢ Set.EqOn (fun t => inner ℝ (σ T i) (J (g (u j + t) (A j)))) (fun t => gb (u j + u i + t) (‖A j - A i‖ ^ 2) - gb (u j + u i + T + t) (‖A j - A i‖ ^ 2)) (Set.uIcc 0 T)
    · intro t ht; have := hp T hT t ht
      --> t : ℝ;  ht : t ∈ Set.uIcc 0 T;  this : 0 ≤ t
      --> ⊢ (fun t => inner ℝ (σ T i) (J (g (u j + t) (A j)))) t = (fun t => gb (u j + u i + t) (‖A j - A i‖ ^ 2) - gb (u j + u i + T + t) (‖A j - A i‖ ^ 2)) t
      dsimp only; rw [real_inner_comm, h1 T hT, ip_g (by positivity) (by positivity), ip_g (by positivity) (by positivity)]; /-> ⊢ gb (u j + t + u i) (‖A j - A i‖ ^ 2) - gb (u j + t + (u i + T)) (‖A j - A i‖ ^ 2) = … -/ congr 2 <;> ring
  have sh := fun a : ℝ => Filter.tendsto_atTop_add_const_left _ a (Filter.tendsto_id (x := Filter.atTop))
  --> sh : ∀ (a : ℝ), Filter.Tendsto (fun x => a + id x) Filter.atTop Filter.atTop
  have lC : ∀ j i, Filter.Tendsto (C j i) Filter.atTop (nhds 0) := fun j i => (co_lim _).comp (sh _)
  have L := (((tendsto_finset_sum univ fun i _ => (((ip_lim r (A i)).comp (sh (u i))).const_sub (ip r (g (u i) (A i)))).const_mul (c i)).const_mul 2).const_sub (2 * ke r r)).add
    (tendsto_finset_sum univ fun i _ => (tendsto_finset_sum univ fun j _ => (((((lC j i).const_mul 2).const_sub (C j i 0)).add
      ((lC j i).comp (Filter.tendsto_id.atTop_add_atTop Filter.tendsto_id))).div_const (4 * π)).const_mul (c j)).const_mul (c i))
  refine le_of_le_of_eq (ge_of_tendsto L ?_) (by simp [C])
  --> ⊢ ∀ᶠ (c_1 : ℝ) in Filter.atTop, 0 ≤ 2 * (ke r) r - 2 * ∑ c_2, c c_2 * ((ip r) (g (u c_2) (A c_2)) - ((fun u => (ip r) (g u (A c_2))) ∘ fun x => u c_2 + id x) c_1) + ∑ c_2, c c_2 * ∑ c_3, c c_3 * ((C c_3 c_2 0 - 2 * C c_3 c_2 c_1 + (C c_3 c_2 ∘ fun x => id x + id x) c_1) / (4 * π))
  filter_upwards [Filter.eventually_ge_atTop 0] with T hT
  --> T : ℝ;  hT : 0 ≤ T
  --> ⊢ 0 ≤ 2 * (ke r) r - 2 * ∑ c_1, c c_1 * ((ip r) (g (u c_1) (A c_1)) - ((fun u => (ip r) (g u (A c_1))) ∘ fun x => u c_1 + id x) T) + ∑ c_1, c c_1 * ∑ c_2, c c_2 * ((C c_2 c_1 0 - 2 * C c_2 c_1 T + (C c_2 c_1 ∘ fun x => id x + id x) T) / (4 * π))
  have := real_inner_self_nonneg (x := J r - ∑ i, c i • σ T i)
  --> this : 0 ≤ inner ℝ (J r - ∑ i, c i • σ T i) (J r - ∑ i, c i • σ T i)
  rw [real_inner_sub_sub_self] at this
  --> this : 0 ≤ inner ℝ (J r) (J r) - 2 * inner ℝ (J r) (∑ i, c i • σ T i) + inner ℝ (∑ i, c i • σ T i) (∑ i, c i • σ T i)
  simp only [inner_sum, real_inner_smul_right] at this
  --> this : 0 ≤ inner ℝ (J r) (J r) - 2 * ∑ x, c x * inner ℝ (J r) (σ T x) + ∑ x, c x * inner ℝ (∑ i, c i • σ T i) (σ T x)
  simp only [sum_inner, real_inner_smul_left, hJ, h1 T hT, h2 T hT] at this
  --> this : 0 ≤ 2 * (ke r) r - 2 * ∑ x, c x * ((ip r) (g (u x) (A x)) - (ip r) (g (u x + T) (A x))) + ∑ x, c x * ∑ x_1, c x_1 * ((C x_1 x 0 - 2 * C x_1 x T + C x_1 x (T + T)) / (4 * π))
  exact this
def GS : Submodule ℝ H := Submodule.span ℝ {f | ∃ u A, 0 < u ∧ f = g u A}
lemma g_mem {u} (hu : 0 < u) (A) : g u A ∈ GS := Submodule.subset_span ⟨u, A, hu, rfl⟩
lemma dual {b : H} (hb : b ∈ GS) (r : H) : ip r b ≤ ke r r + cf b b / (8 * π) := by
  obtain ⟨n, c, f, rfl⟩ := Submodule.mem_span_set'.1 hb
  --> n : ℕ;  c : Fin n → ℝ;  f : Fin n → ↑{f | ∃ u A, 0 < u ∧ f = g u A};  hb : ∑ i, c i • ↑(f i) ∈ GS
  --> ⊢ (ip r) (∑ i, c i • ↑(f i)) ≤ (ke r) r + (cf (∑ i, c i • ↑(f i))) (∑ i, c i • ↑(f i)) / (8 * π)
  choose u A hu hf using fun i => (f i).2
  --> u : Fin n → ℝ;  A : Fin n → Space;  hu : ∀ (i : Fin n), 0 < u i
  --> hf : ∀ (i : Fin n), ↑(f i) = g (u i) (A i)
  have := dual0 JJ JJ_in c u A hu r
  --> this : 0 ≤ 2 * (ke r) r - 2 * ∑ i, c i * (ip r) (g (u i) (A i)) + ∑ i, c i * ∑ j, c j * (co (u j + u i) (‖A j - A i‖ ^ 2) / (4 * π))
  simp only [hf, map_sum, map_smul, LinearMap.sum_apply, LinearMap.smul_apply, smul_eq_mul, cf_g (hu _) (hu _)]
  --> ⊢ ∑ x, c x * (ip r) (g (u x) (A x)) ≤ (ke r) r + (∑ x, c x * ∑ x_1, c x_1 * co (u x_1 + u x) (‖A x_1 - A x‖ ^ 2)) / (8 * π)
  simp only [← mul_div_assoc, ← sum_div] at this
  --> this : 0 ≤ … + (∑ i, c i * ∑ i_1, c i_1 * co (u i_1 + u i) (‖A i_1 - A i‖ ^ 2)) / (4 * π)
  linear_combination (1/2) * this
lemma cf_nn {b : H} (hb : b ∈ GS) : 0 ≤ cf b b := by
  have := dual hb 0; simp only [map_zero, LinearMap.zero_apply, zero_add] at this
  --> this : 0 ≤ (cf b) b / (8 * π)
  rwa [le_div_iff₀ (by positivity), zero_mul] at this

lemma dd_mul (k) (f h : H) : dd k (mul f h) = mul (dd k f) h + mul f (dd k h) := by
  ext x
  --> x : Space  ⊢ ((dd k) ((mul f) h)) x = ((mul ((dd k) f)) h + (mul f) ((dd k) h)) x
  have : ⇑(mul f h) = ⇑f * ⇑h := rfl
  rw [dd_ap, this, ((f.hasFDerivAt x).mul (h.hasFDerivAt x)).fderiv]; simp [dd_ap]; /-> ⊢ f x * (fderiv ℝ (⇑h) x) (ek k) + h x * (fderiv ℝ (⇑f) x) (ek k) = (fderiv ℝ (⇑f) x) (ek k) * h x + f x * (fderiv ℝ (⇑h) x) (ek k) -/ ring
lemma H_der (f : H) {p : ℝ → Space} {v t} (h : HasDerivAt p v t) : HasDerivAt (fun t => f (p t)) (∑ k, v k * dd k f (p t)) t := by
  refine ((f.hasFDerivAt (p t)).comp_hasDerivAt t h).congr_deriv ?_
  have : v = ∑ k, v k • ek k := by ext i; fin_cases i <;> simp [ek, Fin.sum_univ_three]
  conv_lhs => rw [this]
  simp [dd_ap]
lemma H_line (f : H) (x) (c : ℝ) (k) : HasDerivAt (fun t : ℝ => f (x + t • c • ek k)) (c * dd k f x) 0 := by
  refine (H_der f (((hasDerivAt_id' (0:ℝ)).smul_const (c • ek k)).const_add x)).congr_deriv ?_
  --> ⊢ ∑ k_1, (1 • c • ek k).ofLp k_1 * ((dd k_1) f) (x + 0 • c • ek k) = c * ((dd k) f) x
  simp [ek]
lemma hardy0 (f : H) (B : Space) {δ : ℝ} (hδ : 0 < δ) : ∫ x, 1 / (‖x - B‖ ^ 2 + δ) * mul f f x ≤ 8 * ke f f := by
  let ρ := fun x : Space => ‖x - B‖ ^ 2 + δ
  have ρp : ∀ x, 0 < ρ x := fun x => by positivity
  let F := fun k (x : Space) => (x k - B k) / ρ x
  have b0 : ∀ x, 1 / ρ x ≤ 1 / δ := fun x => by gcongr; /-> x : Space  ⊢ δ ≤ ρ x -/ simp [ρ]
  have b1 : ∀ x, ∑ k, F k x ^ 2 ≤ 1 / ρ x := fun x => by
    --> x : Space  ⊢ ∑ k, F k x ^ 2 ≤ 1 / ρ x
    have := ρp x
    --> this : 0 < ρ x
    simp only [F, div_pow, ← sum_div]; rw [div_le_iff₀ (by positivity)]; field_simp
    --> ⊢ ∑ x_1, (x.ofLp x_1 - B.ofLp x_1) ^ 2 ≤ ρ x
    simp [ρ, nsq, Fin.sum_univ_three, hδ.le]
  have b2 : ∀ k x, F k x ^ 2 ≤ 1 / δ := fun k x => ((single_le_sum (f := fun k => F k x ^ 2) (fun _ _ => sq_nonneg _) (mem_univ k)).trans (b1 x)).trans (b0 x)
  have p0 : Pot fun x => 1 / ρ x := .bdd (by fun_prop) _ fun x => (abs_of_pos (one_div_pos.2 (ρp x))).trans_le (b0 x)
  have p1 : ∀ k, Pot (F k) := fun k => .bdd (by fun_prop) _ fun x => abs_le_sqrt (b2 k x)
  have p2 : ∀ k, Pot fun x => F k x ^ 2 := fun k => .bdd (by fun_prop) _ fun x => (abs_of_nonneg (sq_nonneg _)).trans_le (b2 k x)
  have p3 := fun k => p0.sub ((p2 k).smul 2)
  --> p3 : ∀ (k : Fin 3), Pot fun x => 1 / ρ x - 2 * F k x ^ 2
  have p4 := fun k => (p0.smul 2).sub ((p2 k).smul 5)
  --> p4 : ∀ (k : Fin 3), Pot fun x => 2 * (1 / ρ x) - 5 * F k x ^ 2
  have key : ∀ k, ∫ x, (2 * (1 / ρ x) - 5 * F k x ^ 2) * mul f f x ≤ 4 * ip (dd k f) (dd k f) := by
    intro k
    --> k : Fin 3
    have := integral_bilinear_hasLineDerivAt_right_eq_neg_left_of_integrable (μ := volume) (B := ContinuousLinearMap.mul ℝ ℝ) (v := ek k)
      (f := F k) (f' := fun x => 1 / ρ x - 2 * F k x ^ 2) (g := mul f f) (g' := dd k (mul f f)) ((p3 k).int _) ((p1 k).int _) ((p1 k).int _)
      (fun x _ => by
        --> x : Space;  x✝ : x ∈ tsupport ⇑((mul f) f)
        --> ⊢ HasLineDerivAt ℝ (F k) (1 / ρ x - 2 * F k x ^ 2) x (ek k)
        have h := ((((hasDerivAt_id' (0:ℝ)).const_add (x k)).sub_const (B k)).fun_div
          (((((hasDerivAt_id' (0:ℝ)).smul_const (ek k)).const_add x).sub_const B).norm_sq.add_const δ) (by positivity))
        --> h : HasDerivAt (fun y => (x.ofLp k + y - B.ofLp k) / (‖x + y • ek k - B‖ ^ 2 + δ)) ((1 * (‖x + 0 • ek k - B‖ ^ 2 + δ) - (x.ofLp k + 0 - B.ofLp k) * (2 * inner ℝ (x + 0 • ek k - B) (1 • ek k))) / (‖x + 0 • ek k - B‖ ^ 2 + δ) ^ 2) 0
        have := ρp x
        --> this : 0 < ρ x
        refine (h.congr_deriv ?_).congr_of_eventuallyEq (.of_forall fun t => by simp [F, ρ, ek])
        --> ⊢ (1 * (‖x + 0 • ek k - B‖ ^ 2 + δ) - (x.ofLp k + 0 - B.ofLp k) * (2 * inner ℝ (x + 0 • ek k - B) (1 • ek k))) / (‖x + 0 • ek k - B‖ ^ 2 + δ) ^ 2 = 1 / ρ x - 2 * F k x ^ 2
        simp [F, ρ, ek, EuclideanSpace.inner_single_right]; /-> ⊢ (‖x - B‖ ^ 2 + δ - (x.ofLp k - B.ofLp k) * (2 * (x.ofLp k - B.ofLp k))) / (‖x - B‖ ^ 2 + δ) ^ 2 = (‖x - B‖ ^ 2 + δ)⁻¹ - 2 * ((x.ofLp k - B.ofLp k) / (‖x - B‖ ^ 2 + δ)) ^ 2 -/ field_simp)
      (fun x _ => ((mul f f).hasFDerivAt x).hasLineDerivAt _)
    --> this : ∫ (x : Space), ((ContinuousLinearMap.mul ℝ ℝ) (F k x)) (((dd k) ((mul f) f)) x) = -∫ (x : Space), ((ContinuousLinearMap.mul ℝ ℝ) (1 / ρ x - 2 * F k x ^ 2)) (((mul f) f) x)
    simp only [ContinuousLinearMap.mul_apply'] at this
    --> this : ∫ (x : Space), F k x * ((dd k) ((mul f) f)) x = -∫ (x : Space), (1 / ρ x - 2 * F k x ^ 2) * ((mul f) f) x
    have i1 := ((p1 k).int (dd k (mul f f))).fun_add ((p3 k).int (mul f f))
    --> i1 : Integrable (fun i => F k i * ((dd k) ((mul f) f)) i + (1 / ρ i - 2 * F k i ^ 2) * ((mul f) f) i) volume
    have i2 := (ip_int (dd k f) (dd k f)).const_mul 4
    --> i2 : Integrable (fun x => 4 * (((dd k) f) x * ((dd k) f) x)) volume
    refine (integral_mono ((p4 k).int _) (i2.fun_add (i1.const_mul 2)) fun x => ?_).trans ?_
    --> x : Space
    --> ⊢ … ≤ 4 * (((dd k) f) x * ((dd k) f) x) + 2 * (F k x * ((dd k) ((mul f) f)) x + (1 / ρ x - 2 * F k x ^ 2) * ((mul f) f) x)
    · simp only [dd_mul, SchwartzMap.add_apply, mul_ap]; /-> ⊢ (2 * (1 / ρ x) - 5 * F k x ^ 2) * (f x * f x) ≤ 4 * (((dd k) f) x * ((dd k) f) x) + 2 * (F k x * (((dd k) f) x * f x + f x * ((dd k) f) x) + (1 / ρ x - 2 * F k x ^ 2) * (f x * f x)) -/ nlinarith [sq_nonneg (2 * dd k f x + F k x * f x)]
    --> ⊢ ∫ (x : Space), 4 * (((dd k) f) x * ((dd k) f) x) + 2 * (F k x * ((dd k) ((mul f) f)) x + (1 / ρ x - 2 * F k x ^ 2) * ((mul f) f) x) ≤ 4 * (ip ((dd k) f)) ((dd k) f)
    · rw [integral_add i2 (i1.const_mul 2), integral_const_mul, integral_const_mul, integral_add ((p1 k).int _) ((p3 k).int _), this, ip_ap]; /-> ⊢ (4 * ∫ (a : Space), ((dd k) f) a * ((dd k) f) a) + 2 * ((-∫ (x : Space), …) + ∫ (a : Space), (1 / ρ a - 2 * F k a ^ 2) * ((mul f) f) a) ≤ 4 * ∫ (x : Space), ((dd k) f) x * ((dd k) f) x -/ simp
  have := sum_le_sum (s := univ) fun k _ => key k
  --> this : ∑ i, ∫ (x : Space), (2 * (1 / ρ x) - 5 * F i x ^ 2) * ((mul f) f) x ≤ ∑ i, 4 * (ip ((dd i) f)) ((dd i) f)
  rw [← integral_finset_sum _ fun k _ => (p4 k).int _, ← mul_sum] at this
  --> this : ∫ (a : Space), ∑ i, (2 * (1 / ρ a) - 5 * F i a ^ 2) * ((mul f) f) a ≤ 4 * ∑ i, (ip ((dd i) f)) ((dd i) f)
  refine (integral_mono (p0.int _) (integrable_finset_sum univ fun k _ => (p4 k).int (mul f f)) fun x => ?_).trans (by rw [ke_ap]; /-> ⊢ ∫ (x : Space), ∑ i, (2 * (1 / ρ x) - 5 * F i x ^ 2) * ((mul f) f) x ≤ 8 * (1 / 2 * ∑ k, (ip ((dd k) f)) ((dd k) f)) -/ linarith)
  --> x : Space  ⊢ 1 / ρ x * ((mul f) f) x ≤ ∑ i, (2 * (1 / ρ x) - 5 * F i x ^ 2) * ((mul f) f) x
  dsimp only; rw [← sum_mul]; refine mul_le_mul_of_nonneg_right ?_ (mul_self_nonneg _)
  --> ⊢ 1 / ρ x ≤ ∑ i, (2 * (1 / ρ x) - 5 * F i x ^ 2)
  have := b1 x; simp only [Fin.sum_univ_three] at this ⊢; /-> this : F 0 x ^ 2 + F 1 x ^ 2 + F 2 x ^ 2 ≤ 1 / ρ x  ⊢ 1 / ρ x ≤ 2 * (1 / ρ x) - 5 * F 0 x ^ 2 + (2 * (1 / ρ x) - 5 * F 1 x ^ 2) + (2 * (1 / ρ x) - 5 * F 2 x ^ 2) -/ linarith
lemma hardy (f : H) (B : Space) : ∫ x, 1 / ‖x - B‖ ^ 2 * mul f f x ≤ 8 * ke f f := by
  refine le_of_tendsto (x := nhdsWithin (0:ℝ) (Set.Ioi 0)) ?_ (eventually_mem_nhdsWithin.mono fun δ h => hardy0 f B h)
  --> ⊢ Filter.Tendsto (fun δ => ∫ (x : Space), 1 / (‖x - B‖ ^ 2 + δ) * ((mul f) f) x) (nhdsWithin 0 (Set.Ioi 0)) (nhds (∫ (x : Space), 1 / ‖x - B‖ ^ 2 * ((mul f) f) x))
  refine tendsto_integral_filter_of_dominated_convergence _ (.of_forall fun _ => Measurable.aestronglyMeasurable (by fun_prop)) ?_ ((Pot.inv2 B).int (mul f f)) ?_
  --> ⊢ ∀ᶠ (n : ℝ) in nhdsWithin 0 (Set.Ioi 0), ∀ᵐ (a : Space), ‖1 / (‖a - B‖ ^ 2 + n) * ((mul f) f) a‖ ≤ 1 / ‖a - B‖ ^ 2 * ((mul f) f) a
  · filter_upwards [self_mem_nhdsWithin] with δ (h : 0 < δ)
    --> δ : ℝ;  h : 0 < δ
    --> ⊢ ∀ᵐ (a : Space), ‖1 / (‖a - B‖ ^ 2 + δ) * ((mul f) f) a‖ ≤ 1 / ‖a - B‖ ^ 2 * ((mul f) f) a
    filter_upwards [ae_pos B] with x hx
    --> x : Space;  hx : 0 < ‖x - B‖
    --> ⊢ ‖1 / (‖x - B‖ ^ 2 + δ) * ((mul f) f) x‖ ≤ 1 / ‖x - B‖ ^ 2 * ((mul f) f) x
    have : 0 ≤ mul f f x := mul_self_nonneg _
    rw [Real.norm_of_nonneg (by positivity)]; gcongr; /-> ⊢ ‖x - B‖ ^ 2 ≤ ‖x - B‖ ^ 2 + δ -/ linarith
  --> ⊢ ∀ᵐ (a : Space), Filter.Tendsto (fun n => 1 / (‖a - B‖ ^ 2 + n) * ((mul f) f) a) (nhdsWithin 0 (Set.Ioi 0)) (nhds (1 / ‖a - B‖ ^ 2 * ((mul f) f) a))
  · filter_upwards [ae_pos B] with x hx
    --> x : Space;  hx : 0 < ‖x - B‖
    --> ⊢ Filter.Tendsto (fun n => 1 / (‖x - B‖ ^ 2 + n) * ((mul f) f) x) (nhdsWithin 0 (Set.Ioi 0)) (nhds (1 / ‖x - B‖ ^ 2 * ((mul f) f) x))
    have : ContinuousAt (fun δ => 1 / (‖x - B‖ ^ 2 + δ) * mul f f x) 0 := by fun_prop (disch := positivity)
    simpa only [add_zero] using this.tendsto.mono_left nhdsWithin_le_nhds

def rot (A : Space) (θ : ℝ) (p : Space × Space) : Space := A + (cos θ • (p.1 - A) + sin θ • (p.2 - A))
def II (A : Space) (θ : ℝ) (a b h : H) : ℝ := ∫ p : Space × Space, a p.1 * b p.2 * h (rot A θ p)
lemma II_int (A θ) (a b h : H) : Integrable fun p : Space × Space => a p.1 * b p.2 * h (rot A θ p) :=
  (a.integrable.mul_prod b.integrable).mul_bdd (Continuous.aestronglyMeasurable (by unfold rot; fun_prop)) (.of_forall fun _ => (H_bdd h).choose_spec _)
lemma II_ibp (A θ k) (a b h : H) : cos θ * II A θ a (dd k b) h = sin θ * II A θ (dd k a) b h := by
  have i1 := (II_int A θ a (dd k b) h).const_mul (cos θ)
  --> i1 : Integrable (fun x => cos θ * (a x.1 * ((dd k) b) x.2 * h (rot A θ x))) volume
  have i2 := (II_int A θ (dd k a) b h).const_mul (sin θ)
  --> i2 : Integrable (fun x => sin θ * (((dd k) a) x.1 * b x.2 * h (rot A θ x))) volume
  have := integral_bilinear_hasLineDerivAt_right_eq_neg_left_of_integrable (μ := (volume : Measure Space).prod (volume : Measure Space))
    (B := ContinuousLinearMap.mul ℝ ℝ) (v := ((-sin θ) • ek k, cos θ • ek k)) (f := fun p => a p.1 * b p.2)
    (f' := fun p => cos θ * (a p.1 * dd k b p.2) - sin θ * (dd k a p.1 * b p.2)) (g := fun p => h (rot A θ p)) (g' := fun _ => 0)
    ((i1.sub i2).congr (.of_forall fun p => by simp; ring)) (by simp) (II_int A θ a b h)
    (fun p _ => ((H_line a p.1 (-sin θ) k).fun_mul (H_line b p.2 (cos θ) k)).congr_deriv (by simp; /-> p : Space × Space;  x✝ : p ∈ tsupport fun p => h (rot A θ p)  ⊢ -(sin θ * ((dd k) a) p.1 * b p.2) + a p.1 * (cos θ * ((dd k) b) p.2) = cos θ * (a p.1 * ((dd k) b) p.2) - sin θ * (((dd k) a) p.1 * b p.2) -/ ring))
    (fun p _ => (hasDerivAt_const (0:ℝ) (h (rot A θ p))).congr_of_eventuallyEq (.of_forall fun t => by
      --> p : Space × Space;  x✝ : p ∈ tsupport fun p => a p.1 * b p.2;  t : ℝ
      --> ⊢ (fun t => (fun p => h (rot A θ p)) (p + t • (-sin θ • ek k, cos θ • ek k))) t = (fun x => h (rot A θ p)) t
      dsimp only; congr 1; simp only [rot, Prod.fst_add, Prod.snd_add, Prod.smul_fst, Prod.smul_snd]; /-> ⊢ A + (cos θ • (p.1 + t • -sin θ • ek k - A) + sin θ • (p.2 + t • cos θ • ek k - A)) = A + (cos θ • (p.1 - A) + sin θ • (p.2 - A)) -/ module))
  --> this : ∫ (x : Space × Space), ((ContinuousLinearMap.mul ℝ ℝ) (a x.1 * b x.2)) 0 ∂volume.prod volume = -∫ (x : Space × Space), ((ContinuousLinearMap.mul ℝ ℝ) (cos θ * (a x.1 * ((dd k) b) x.2) - sin θ * (((dd k) a) x.1 * b x.2))) (h (rot A θ x)) ∂volume.prod volume
  simp only [ContinuousLinearMap.mul_apply', mul_zero, integral_zero, zero_eq_neg] at this
  --> this : ∫ (x : Space × Space), … * h (rot A θ x) ∂volume.prod volume = 0
  rw [← sub_eq_zero, II, II, ← integral_const_mul, ← integral_const_mul, ← integral_sub i1 i2, ← this]
  --> ⊢ ∫ (a_1 : Space × Space), cos θ * (a a_1.1 * ((dd k) b) a_1.2 * h (rot A θ a_1)) - sin θ * (((dd k) a) a_1.1 * b a_1.2 * h (rot A θ a_1)) = ∫ (x : Space × Space), (cos θ * (a x.1 * ((dd k) b) x.2) - sin θ * (((dd k) a) x.1 * b x.2)) * h (rot A θ x) ∂volume.prod volume
  exact integral_congr_ae (.of_forall fun p => by ring)
def yy (A : Space) (k : Fin 3) (f : H) : H := xx k f - A k • f
lemma II_der (A θ) (a b h : H) : HasDerivAt (fun θ => II A θ a b h)
    (∑ k, (cos θ * II A θ a (yy A k b) (dd k h) - sin θ * II A θ (yy A k a) b (dd k h))) θ := by
  choose C hC using fun k => H_bdd (dd k h)
  --> C : Fin 3 → ℝ;  hC : ∀ (k : Fin 3) (x : Space), |((dd k) h) x| ≤ C k
  have i1 := fun k => (II_int A θ a (yy A k b) (dd k h)).const_mul (cos θ)
  --> i1 : ∀ (k : Fin 3), Integrable (fun x => cos θ * (a x.1 * (yy A k b) x.2 * ((dd k) h) (rot A θ x))) volume
  have i2 := fun k => (II_int A θ (yy A k a) b (dd k h)).const_mul (sin θ)
  --> i2 : ∀ (k : Fin 3), Integrable (fun x => sin θ * ((yy A k a) x.1 * b x.2 * ((dd k) h) (rot A θ x))) volume
  have := (hasDerivAt_integral_of_dominated_loc_of_deriv_le (μ := volume) (x₀ := θ) (F := fun θ (p : Space × Space) => a p.1 * b p.2 * h (rot A θ p))
    (F' := fun θ p => ∑ k, (cos θ * (a p.1 * yy A k b p.2 * dd k h (rot A θ p)) - sin θ * (yy A k a p.1 * b p.2 * dd k h (rot A θ p))))
    (bound := fun p => ∑ k, (1 * (‖a p.1 * yy A k b p.2‖ * C k) + 1 * (‖yy A k a p.1 * b p.2‖ * C k))) Filter.univ_mem
    (.of_forall fun θ => (II_int A θ a b h).1) (II_int A θ a b h) (Continuous.aestronglyMeasurable (by unfold rot; /-> ⊢ Continuous fun p => ∑ k, (cos θ * (a p.1 * (yy A k b) p.2 * ((dd k) h) (A + (cos θ • (p.1 - A) + sin θ • (p.2 - A)))) - sin θ * ((yy A k a) p.1 * b p.2 * ((dd k) h) (A + (cos θ • (p.1 - A) + sin θ • (p.2 - A))))) -/ fun_prop))
    (.of_forall fun p t _ => norm_sum_le_of_le _ fun k _ => norm_sub_le_of_le (norm_mul_le_of_le (abs_cos_le_one _) (norm_mul_le_of_le le_rfl (hC _ _)))
      (norm_mul_le_of_le (abs_sin_le_one _) (norm_mul_le_of_le le_rfl (hC _ _))))
    (integrable_finset_sum _ fun k _ => (((a.integrable.mul_prod (yy A k b).integrable).norm.mul_const _).const_mul _).add
      ((((yy A k a).integrable.mul_prod b.integrable).norm.mul_const _).const_mul _))
    (.of_forall fun p t _ => ((H_der h ((((hasDerivAt_cos t).smul_const (p.1 - A)).fun_add ((hasDerivAt_sin t).smul_const (p.2 - A))).const_add A)).const_mul _).congr_deriv (by
      --> p : Space × Space;  t : ℝ;  x✝ : t ∈ Set.univ
      --> ⊢ a p.1 * b p.2 * ∑ k, (-sin t • (p.1 - A) + cos t • (p.2 - A)).ofLp k * ((dd k) h) (A + (cos t • (p.1 - A) + sin t • (p.2 - A))) = ∑ k, (cos t * (a p.1 * (yy A k b) p.2 * ((dd k) h) (rot A t p)) - sin t * ((yy A k a) p.1 * b p.2 * ((dd k) h) (rot A t p)))
      rw [mul_sum]; refine sum_congr rfl fun k _ => ?_
      --> k : Fin 3;  x✝ : k ∈ univ  ⊢ a p.1 * b p.2 * (… * …) = … - …
      simp [yy, rot]; ring))).2
  --> this : HasDerivAt (fun n => ∫ (a_1 : Space × Space), a a_1.1 * b a_1.2 * h (rot A n a_1)) (∫ (a_1 : Space × Space), ∑ k, (cos θ * (a a_1.1 * (yy A k b) a_1.2 * ((dd k) h) (rot A θ a_1)) - sin θ * ((yy A k a) a_1.1 * b a_1.2 * ((dd k) h) (rot A θ a_1)))) θ
  refine this.congr_deriv ?_
  --> ⊢ ∫ (a_1 : Space × Space), ∑ k, (cos θ * (a a_1.1 * (yy A k b) a_1.2 * ((dd k) h) (rot A θ a_1)) - sin θ * ((yy A k a) a_1.1 * b a_1.2 * ((dd k) h) (rot A θ a_1))) = ∑ k, …
  rw [integral_finset_sum _ fun k _ => (i1 k).sub' (i2 k)]
  --> ⊢ ∑ i, ∫ (a_1 : Space × Space), cos θ * (a a_1.1 * (yy A i b) a_1.2 * ((dd i) h) (rot A θ a_1)) - sin θ * ((yy A i a) a_1.1 * b a_1.2 * ((dd i) h) (rot A θ a_1)) = …
  simp only [integral_sub (i1 _) (i2 _), integral_const_mul, II]
lemma II_zero (A) (a b h : H) : II A 0 a b h = ip a h * ig b := by
  rw [ip_ap, ig_ap, ← integral_prod_mul]; /-> ⊢ II A 0 a b h = ∫ (z : Space × Space), a z.1 * h z.1 * b z.2 ∂volume.prod volume -/ exact integral_congr_ae (.of_forall fun p => by simp [rot]; /-> p : Space × Space  ⊢ a p.1 * b p.2 * h p.1 = a p.1 * h p.1 * b p.2 -/ ring)
lemma II_half (A) (a b h : H) : II A (π / 2) a b h = ig a * ip b h := by
  rw [ip_ap, ig_ap, ← integral_prod_mul]; /-> ⊢ II A (π / 2) a b h = ∫ (z : Space × Space), a z.1 * (b z.2 * h z.2) ∂volume.prod volume -/ exact integral_congr_ae (.of_forall fun p => by simp [rot]; /-> p : Space × Space  ⊢ a p.1 * b p.2 * h p.2 = a p.1 * (b p.2 * h p.2) -/ ring)
lemma poincare {u} (hu : 0 < u) (A) (f : H) :
    ip (g u A) (mul f f) - ip (g u A) f ^ 2 ≤ u / 2 * ∑ k, ip (g u A) (mul (dd k f) (dd k f)) := by
  have hy : ∀ k, yy A k (g u A) = (-u / 2) • dd k (g u A) := fun k => by rw [dd_g hu, smul_smul, yy]; field_simp; /-> k : Fin 3  ⊢ (xx k) (g u A) - A.ofLp k • g u A = 1 • ((xx k) (g u A) - A.ofLp k • g u A) -/ simp
  have s2 : ∀ θ (c : ℝ) (a b h : H), II A θ a (c • b) h = c * II A θ a b h := fun θ c a b h => by
    --> θ c : ℝ;  a b h : H  ⊢ II A θ a (c • b) h = c * II A θ a b h
    simp only [II, ← integral_const_mul]; congr 1; ext; simp; /-> x✝ : Space × Space  ⊢ a x✝.1 * (c * b x✝.2) * h (rot A θ x✝) = c * (a x✝.1 * b x✝.2 * h (rot A θ x✝)) -/ ring
  have s1 : ∀ θ (c : ℝ) (a b h : H), II A θ (c • a) b h = c * II A θ a b h := fun θ c a b h => by
    --> θ c : ℝ;  a b h : H  ⊢ II A θ (c • a) b h = c * II A θ a b h
    simp only [II, ← integral_const_mul]; congr 1; ext; simp; /-> x✝ : Space × Space  ⊢ c * a x✝.1 * b x✝.2 * h (rot A θ x✝) = c * (a x✝.1 * b x✝.2 * h (rot A θ x✝)) -/ ring
  have s3 : ∀ θ (c a b h : H), II A θ (c + a) b h = II A θ c b h + II A θ a b h := fun θ c a b h => by
    --> θ : ℝ;  c a b h : H  ⊢ II A θ (c + a) b h = II A θ c b h + II A θ a b h
    simp only [II, SchwartzMap.add_apply, add_mul]; /-> ⊢ ∫ (p : Space × Space), c p.1 * b p.2 * h (rot A θ p) + a p.1 * b p.2 * h (rot A θ p) = (∫ (p : Space × Space), c p.1 * b p.2 * h (rot A θ p)) + ∫ (p : Space × Space), a p.1 * b p.2 * h (rot A θ p) -/ exact integral_add (II_int ..) (II_int ..)
  have inv : ∀ θ h, II A θ (g u A) (g u A) h = ip (g u A) h := by
    intro θ h
    --> θ : ℝ;  h : H
    have d : ∀ θ, HasDerivAt (fun θ => II A θ (g u A) (g u A) h) 0 θ := fun θ => (II_der ..).congr_deriv (sum_eq_zero fun k _ => by
      --> k : Fin 3;  x✝ : k ∈ univ
      --> ⊢ cos θ * II A θ (g u A) (yy A k (g u A)) ((dd k) h) - sin θ * II A θ (yy A k (g u A)) (g u A) ((dd k) h) = 0
      rw [hy, s1, s2]; /-> ⊢ cos θ * (-u / 2 * II A θ (g u A) ((dd k) (g u A)) ((dd k) h)) - sin θ * (-u / 2 * II A θ ((dd k) (g u A)) (g u A) ((dd k) h)) = 0 -/ linear_combination (-u / 2) * II_ibp A θ k (g u A) (g u A) (dd k h))
    rw [is_const_of_deriv_eq_zero (fun θ => (d θ).differentiableAt) (fun θ => (d θ).deriv) θ 0, II_zero, ig_g hu, mul_one]
  have d : ∀ θ, HasDerivAt (fun θ => II A θ (mul (g u A) f) (g u A) f) (-sin θ * (u / 2 * ∑ k, II A θ (mul (g u A) (dd k f)) (g u A) (dd k f))) θ := by
    refine fun θ => (II_der ..).congr_deriv ?_
    --> θ : ℝ
    --> ⊢ ∑ k, (cos θ * II A θ ((mul (g u A)) f) (yy A k (g u A)) ((dd k) f) - sin θ * II A θ (yy A k ((mul (g u A)) f)) (g u A) ((dd k) f)) = -sin θ * …
    simp only [mul_sum]; refine sum_congr rfl fun k _ => ?_
    --> k : Fin 3;  x✝ : k ∈ univ  ⊢ … - … = -sin θ * (u / 2 * …)
    have := II_ibp A θ k (mul (g u A) f) (g u A) (dd k f)
    --> this : cos θ * II A θ ((mul (g u A)) f) ((dd k) (g u A)) ((dd k) f) = sin θ * II A θ ((dd k) ((mul (g u A)) f)) (g u A) ((dd k) f)
    rw [dd_mul, s3] at this
    --> this : … = sin θ * (II A θ ((mul ((dd k) (g u A))) f) (g u A) ((dd k) f) + II A θ ((mul (g u A)) ((dd k) f)) (g u A) ((dd k) f))
    rw [show yy A k (mul (g u A) f) = mul (yy A k (g u A)) f by ext; simp [yy]; ring, hy, s2, map_smul, LinearMap.smul_apply, s1]
    --> ⊢ cos θ * (-u / 2 * II A θ ((mul (g u A)) f) ((dd k) (g u A)) ((dd k) f)) - sin θ * (-u / 2 * II A θ ((mul ((dd k) (g u A))) f) (g u A) ((dd k) f)) = …
    linear_combination (-u / 2) * this
  have b : ∀ θ h, II A θ (mul (g u A) h) (g u A) h ≤ ip (g u A) (mul h h) := by
    intro θ h
    --> θ : ℝ;  h : H
    have : 2 * II A θ (mul (g u A) h) (g u A) h ≤ II A θ (g u A) (g u A) (mul h h) + II A 0 (g u A) (g u A) (mul h h) := by
      simp only [II]; rw [← integral_const_mul, ← integral_add (II_int ..) (II_int ..)]
      --> ⊢ ∫ (a : Space × Space), 2 * (((mul (g u A)) h) a.1 * (g u A) a.2 * h (rot A θ a)) ≤ ∫ (a : Space × Space), (g u A) a.1 * (g u A) a.2 * ((mul h) h) (rot A θ a) + (g u A) a.1 * (g u A) a.2 * ((mul h) h) (rot A 0 a)
      refine integral_mono ((II_int ..).const_mul _) ((II_int ..).add (II_int ..)) fun p => ?_
      --> p : Space × Space
      --> ⊢ 2 * (((mul (g u A)) h) p.1 * (g u A) p.2 * h (rot A θ p)) ≤ (g u A) p.1 * (g u A) p.2 * ((mul h) h) (rot A θ p) + (g u A) p.1 * (g u A) p.2 * ((mul h) h) (rot A 0 p)
      simp only [mul_ap, show rot A 0 p = p.1 by simp [rot]]
      --> ⊢ 2 * ((g u A) p.1 * h p.1 * (g u A) p.2 * h (rot A θ p)) ≤ (g u A) p.1 * (g u A) p.2 * (h (rot A θ p) * h (rot A θ p)) + (g u A) p.1 * (g u A) p.2 * (h p.1 * h p.1)
      nlinarith [mul_nonneg (mul_pos (g_pos hu A p.1) (g_pos hu A p.2)).le (sq_nonneg (h p.1 - h (rot A θ p)))]
    rw [inv, inv] at this; /-> this : 2 * II A θ ((mul (g u A)) h) (g u A) h ≤ (ip (g u A)) ((mul h) h) + (ip (g u A)) ((mul h) h) -/ linarith
  have d2 := fun θ => (d θ).fun_sub ((hasDerivAt_cos θ).mul_const (u / 2 * ∑ k, ip (g u A) (mul (dd k f) (dd k f))))
  --> d2 : ∀ (θ : ℝ), HasDerivAt (fun i => II A i ((mul (g u A)) f) (g u A) f - cos i * (u / 2 * ∑ k, (ip (g u A)) ((mul ((dd k) f)) ((dd k) f)))) (-sin θ * (u / 2 * ∑ k, II A θ ((mul (g u A)) ((dd k) f)) (g u A) ((dd k) f)) - -sin θ * (u / 2 * ∑ k, (ip (g u A)) ((mul ((dd k) f)) ((dd k) f)))) θ
  have := monotoneOn_of_hasDerivWithinAt_nonneg (convex_Icc 0 π) (fun θ _ => (d2 θ).continuousAt.continuousWithinAt)
    (fun θ _ => (d2 θ).hasDerivWithinAt) (fun θ h => by
      --> θ : ℝ;  h : θ ∈ interior (Set.Icc 0 π)
      --> ⊢ 0 ≤ -sin θ * (u / 2 * ∑ k, II A θ ((mul (g u A)) ((dd k) f)) (g u A) ((dd k) f)) - -sin θ * (u / 2 * …)
      have := sin_nonneg_of_mem_Icc (interior_subset h)
      --> this : 0 ≤ sin θ
      rw [neg_mul, neg_mul, neg_sub_neg, sub_nonneg]; gcongr; /-> k : Fin 3;  a✝ : k ∈ univ  ⊢ II A θ ((mul (g u A)) ((dd k) f)) (g u A) ((dd k) f) ≤ (ip (g u A)) ((mul ((dd k) f)) ((dd k) f)) -/ apply b)
    (a := 0) (b := π / 2) ⟨le_rfl, pi_pos.le⟩ ⟨by positivity, by linarith [pi_pos]⟩ (by positivity)
  --> this : (fun i => II A i ((mul (g u A)) f) (g u A) f - cos i * (u / 2 * ∑ k, (ip (g u A)) ((mul ((dd k) f)) ((dd k) f)))) 0 ≤ (fun i => II A i ((mul (g u A)) f) (g u A) f - cos i * (u / 2 * ∑ k, (ip (g u A)) ((mul ((dd k) f)) ((dd k) f)))) (π / 2)
  have e : ip (mul (g u A) f) f = ip (g u A) (mul f f) := by simp [ip_ap, mul_assoc]
  simp only [II_zero, II_half, ig_g hu, cos_zero, cos_pi_div_two, ← ip_ig, e] at this
  --> this : (ip (g u A)) ((mul f) f) * 1 - 1 * … ≤ (ip (g u A)) f * (ip (g u A)) f - 0 * …
  linarith
end S
end
noncomputable section
namespace S
open MeasureTheory Real Finset
scoped instance : MeasureSpace (Fin 2) := ⟨Measure.count⟩
scoped instance : IsFiniteMeasure (volume : Measure (Fin 2)) := inferInstanceAs (IsFiniteMeasure Measure.count)
abbrev X := Space × Fin 2
scoped instance : SigmaFinite (volume : Measure X) := inferInstanceAs (SigmaFinite ((volume : Measure Space).prod (volume : Measure (Fin 2))))
abbrev Cf (n : ℕ) := Fin n → X
variable {n : ℕ}
def cs (y : X) (x : Cf n) : Cf (n + 1) := Fin.cons y x
@[simp] lemma cs_zero (y) (x : Cf n) : cs y x 0 = y := rfl
@[simp] lemma cs_succ (y) (x : Cf n) (i : Fin n) : cs y x i.succ = x i := by simp [cs]
@[simp] lemma cs_one (y) (x : Cf (n + 1)) : cs y x 1 = x 0 := cs_succ y x 0
lemma cs_ex (x : Cf (n + 1)) : ∃ y z, x = cs y z := ⟨_, _, (Fin.cons_self_tail x).symm⟩
lemma cs_mp : MeasurePreserving fun p : X × Cf n => cs p.1 p.2 := by
  convert (volume_preserving_piFinSuccAbove (fun _ : Fin (n + 1) => X) 0).symm using 1
  --> ⊢ (fun p => cs p.1 p.2) = ⇑(MeasurableEquiv.piFinSuccAbove (fun x => X) 0).symm
  funext p; /-> p : X × Cf n  ⊢ cs p.1 p.2 = (MeasurableEquiv.piFinSuccAbove (fun x => X) 0).symm p -/ simp [cs, Fin.consEquiv]
@[fun_prop] lemma cs_meas {α} [MeasurableSpace α] {f : α → X} {h : α → Cf n} (a : Measurable f) (b : Measurable h) :
    Measurable fun t => cs (f t) (h t) := cs_mp.measurable.comp (a.prodMk b)
lemma mp_int {Y Z} [MeasureSpace Y] [MeasureSpace Z] {e : Y → Z} (h : MeasurePreserving e) {F : Z → ℝ} (hF : Integrable F) :
    Integrable (fun y => F (e y)) ∧ ∫ y, F (e y) = ∫ z, F z :=
  ⟨h.integrable_comp_of_integrable hF, by rw [← integral_map h.aemeasurable (by rw [h.map_eq]; exact hF.1), h.map_eq]⟩
lemma spin_int {Y Z} [MeasureSpace Y] [SFinite (volume : Measure Y)] [MeasureSpace Z] {e : Y × Fin 2 → Z} (h : MeasurePreserving e) {F : Z → ℝ} (hF : Integrable F) :
    (∀ σ, Integrable fun y => F (e (y, σ))) ∧ ∫ z, F z = ∑ σ, ∫ y, F (e (y, σ)) := by
  obtain ⟨a, b⟩ := mp_int h hF
  --> a : Integrable (fun y => F (e y)) volume;  b : ∫ (y : Y × Fin 2), F (e y) = ∫ (z : Z), F z
  refine ⟨Measure.ae_count_iff.1 (Integrable.prod_left_ae a), ?_⟩
  --> ⊢ ∫ (z : Z), F z = ∑ σ, ∫ (y : Y), F (e (y, σ))
  rw [← b, Measure.volume_eq_prod, integral_prod_symm _ a]; /-> ⊢ ∫ (y : Fin 2) (x : Y), F (e (x, y)) = ∑ σ, ∫ (y : Y), F (e (y, σ)) -/ exact integral_count _
lemma e1_mp : MeasurePreserving fun p : (Space × Cf n) × Fin 2 => cs (p.1.1, p.2) p.1.2 :=
  cs_mp.comp ((volume_preserving_prodAssoc (α₁ := Space) (β₁ := Fin 2) (γ₁ := Cf n)).symm.comp
    (((MeasurePreserving.id (volume : Measure Space)).prod (Measure.measurePreserving_swap (μ := (volume : Measure (Cf n))) (ν := (volume : Measure (Fin 2))))).comp
    (volume_preserving_prodAssoc (α₁ := Space) (β₁ := Cf n) (γ₁ := Fin 2))))
lemma int1 {F : Cf (n + 1) → ℝ} (hF : Integrable F) : (∀ σ, Integrable fun p : Space × Cf n => F (cs (p.1, σ) p.2)) ∧
    ∫ z, F z = ∑ σ, ∫ p : Space × Cf n, F (cs (p.1, σ) p.2) := spin_int e1_mp hF
lemma e2_mp : MeasurePreserving fun p : ((Space × Space) × Cf n) × Fin 2 => (p.1.1.1, cs (p.1.1.2, p.2) p.1.2) :=
  ((MeasurePreserving.id (volume : Measure Space)).prod (e1_mp (n := n))).comp ((volume_preserving_prodAssoc (α₁ := Space) (β₁ := Space × Cf n) (γ₁ := Fin 2)).comp
    ((volume_preserving_prodAssoc (α₁ := Space) (β₁ := Space) (γ₁ := Cf n)).prod (MeasurePreserving.id (volume : Measure (Fin 2)))))
lemma int2 {F : Cf (n + 2) → ℝ} (hF : Integrable F) : (∀ σ τ, Integrable fun p : (Space × Space) × Cf n => F (cs (p.1.1, σ) (cs (p.1.2, τ) p.2))) ∧
    ∫ z, F z = ∑ σ, ∑ τ, ∫ p : (Space × Space) × Cf n, F (cs (p.1.1, σ) (cs (p.1.2, τ) p.2)) :=
  ⟨fun σ => (spin_int e2_mp ((int1 hF).1 σ)).1, (int1 hF).2.trans (sum_congr rfl fun σ _ => (spin_int e2_mp ((int1 hF).1 σ)).2)⟩

def WW (x : Cf n) : ℝ := ∏ i, wt (x i).1
lemma WW_pos (x : Cf n) : 0 < WW x := prod_pos fun _ _ => wt_pos _
lemma WW_le (x : Cf n) : WW x ≤ 1 := prod_le_one (fun _ _ => (wt_pos _).le) fun _ _ => wt_le _
lemma WW_cs (y) (x : Cf n) : WW (cs y x) = wt y.1 * WW x := by simp [WW, Fin.prod_univ_succ]
lemma WW_int : Integrable (WW (n := n)) := Integrable.fintype_prod (f := fun _ (y : X) => wt y.1) fun _ => wt_int.comp_fst volume
def Dec (Ψ : Cf n → ℝ) : Prop := Measurable Ψ ∧ ∃ C, ∀ x, |Ψ x| ≤ C * WW x
def Anti (Ψ : Cf n → ℝ) : Prop := ∀ i j, i ≠ j → ∀ x, Ψ (x ∘ Equiv.swap i j) = -Ψ x
lemma Dec.int {Ψ : Cf n → ℝ} (h : Dec Ψ) : Integrable Ψ :=
  (WW_int.const_mul _).mono' h.1.aestronglyMeasurable (.of_forall h.2.choose_spec)
lemma Dec.mul {Ψ Φ : Cf n → ℝ} (h : Dec Ψ) (k : Dec Φ) : Dec fun x => Ψ x * Φ x := by
  obtain ⟨a, C, hC⟩ := h; obtain ⟨b, D, hD⟩ := k
  --> a : Measurable Ψ;  C : ℝ;  hC : ∀ (x : Cf n), |Ψ x| ≤ C * WW x;  b : Measurable Φ;  D : ℝ
  --> hD : ∀ (x : Cf n), |Φ x| ≤ D * WW x
  refine ⟨a.mul b, |C| * D, fun x => ?_⟩
  --> x : Cf n  ⊢ |(fun x => Ψ x * Φ x) x| ≤ |C| * D * WW x
  rw [abs_mul, mul_assoc]; refine mul_le_mul ((hC x).trans ?_) (hD x) (abs_nonneg _) (abs_nonneg _)
  --> ⊢ C * WW x ≤ |C|
  nlinarith [WW_pos x, WW_le x, le_abs_self C, abs_nonneg C]
def DS (n) : Submodule ℝ (Cf n → ℝ) where
  carrier := {Ψ | Dec Ψ}
  zero_mem' := ⟨measurable_const, 0, by simp⟩
  add_mem' := fun ⟨a, C, hC⟩ ⟨b, D, hD⟩ => ⟨a.add b, C + D, fun x => (abs_add_le _ _).trans (by linarith [hC x, hD x])⟩
  smul_mem' := fun c _ ⟨a, C, hC⟩ => ⟨a.const_mul c, |c| * C, fun x => by
    --> ⊢ |(c • x✝¹) x| ≤ |c| * C * WW x
    simp only [Pi.smul_apply, smul_eq_mul, abs_mul, mul_assoc]; gcongr; /-> ⊢ |x✝¹ x| ≤ C * WW x -/ exact hC x⟩
def VS (n) : Submodule ℝ (Cf n → ℝ) where
  carrier := {Ψ | Dec Ψ ∧ Anti Ψ}
  zero_mem' := ⟨(DS n).zero_mem, by simp [Anti]⟩
  add_mem' := fun a b => ⟨(DS n).add_mem a.1 b.1, fun i j h x => by simp [a.2 i j h, b.2 i j h, add_comm]⟩
  smul_mem' := fun c _ a => ⟨(DS n).smul_mem c a.1, fun i j h x => by simp [a.2 i j h]⟩
def V (n : ℕ) : Type := VS n
instance : AddCommGroup (V n) := inferInstanceAs (AddCommGroup (VS n))
instance : Module ℝ (V n) := inferInstanceAs (Module ℝ (VS n))
def V.f (Ψ : V n) : Cf n → ℝ := Subtype.val Ψ
lemma V.dec (Ψ : V n) : Dec Ψ.f := (Subtype.prop Ψ).1
lemma V.anti (Ψ : V n) : Anti Ψ.f := (Subtype.prop Ψ).2
def V.mk (f : Cf n → ℝ) (a : Dec f) (b : Anti f) : V n := ⟨f, a, b⟩
@[simp] lemma V.mk_f (f : Cf n → ℝ) (a b) : (V.mk f a b).f = f := rfl
@[fun_prop] lemma V.meas (Ψ : V n) : Measurable Ψ.f := Ψ.dec.1
@[ext] lemma V.ext {Ψ Φ : V n} (h : ∀ x, Ψ.f x = Φ.f x) : Ψ = Φ := Subtype.ext (funext h)
@[simp] lemma V.add_f (Ψ Φ : V n) (x) : (Ψ + Φ).f x = Ψ.f x + Φ.f x := rfl
@[simp] lemma V.sub_f (Ψ Φ : V n) (x) : (Ψ - Φ).f x = Ψ.f x - Φ.f x := rfl
@[simp] lemma V.neg_f (Ψ : V n) (x) : (-Ψ).f x = -Ψ.f x := rfl
@[simp] lemma V.zero_f (x) : (0 : V n).f x = 0 := rfl
@[simp] lemma V.smul_f (c : ℝ) (Ψ : V n) (x) : (c • Ψ).f x = c * Ψ.f x := rfl
@[simp] lemma V.sum_f {ι} (s : Finset ι) (f : ι → V n) (x) : (∑ i ∈ s, f i).f x = ∑ i ∈ s, (f i).f x := by
  classical
  induction s using Finset.induction_on <;> simp [*]
lemma cs_swap (y) (x : Cf n) (i j : Fin n) : cs y x ∘ Equiv.swap i.succ j.succ = cs y (x ∘ Equiv.swap i j) := by
  funext k; refine Fin.cases ?_ (fun k => ?_) k
  --> k : Fin (n + 1)  ⊢ (cs y x ∘ ⇑(Equiv.swap i.succ j.succ)) 0 = cs y (x ∘ ⇑(Equiv.swap i j)) 0
  · simp [Equiv.swap_apply_of_ne_of_ne, (Fin.succ_ne_zero _).symm]
  --> k✝ : Fin (n + 1);  k : Fin n
  --> ⊢ (cs y x ∘ ⇑(Equiv.swap i.succ j.succ)) k.succ = cs y (x ∘ ⇑(Equiv.swap i j)) k.succ
  · simp [(Fin.succ_injective n).swap_apply]
lemma cs_swap0 (y z) (x : Cf n) : cs y (cs z x) ∘ Equiv.swap 0 1 = cs z (cs y x) := by
  funext k; refine Fin.cases (by simp) (Fin.cases (by simp) fun k => ?_) k
  --> k✝ : Fin (n + 1 + 1);  k : Fin n
  --> ⊢ (cs y (cs z x) ∘ ⇑(Equiv.swap 0 1)) k.succ.succ = cs z (cs y x) k.succ.succ
  simp [Equiv.swap_apply_of_ne_of_ne, Fin.succ_succ_ne_one]
lemma V.swap (Ψ : V (n + 2)) (y z x) : Ψ.f (cs y (cs z x)) = -Ψ.f (cs z (cs y x)) := by
  rw [← cs_swap0, Ψ.anti 0 1 (by simp)]
lemma anti_of {Ψ : Cf (n + 2) → ℝ} (a : ∀ y z x, Ψ (cs y (cs z x)) = -Ψ (cs z (cs y x))) (b : ∀ y, Anti fun x => Ψ (cs y x)) : Anti Ψ := by
  have h1 : ∀ i j : Fin (n + 1), i ≠ j → ∀ x, Ψ (x ∘ Equiv.swap i.succ j.succ) = -Ψ x := fun i j h x => by
    --> i j : Fin (n + 1);  h : i ≠ j;  x : Fin (n + 1 + 1) → X  ⊢ Ψ (x ∘ ⇑(Equiv.swap i.succ j.succ)) = -Ψ x
    obtain ⟨y, x, rfl⟩ := cs_ex x; rw [cs_swap]; /-> y : X;  x : Cf (n + 1)  ⊢ Ψ (cs y (x ∘ ⇑(Equiv.swap i j))) = -Ψ (cs y x) -/ exact b y i j h x
  have h2 : ∀ x, Ψ (x ∘ Equiv.swap 0 1) = -Ψ x := fun x => by
    --> x : Fin (n + 2) → X  ⊢ Ψ (x ∘ ⇑(Equiv.swap 0 1)) = -Ψ x
    obtain ⟨y, x, rfl⟩ := cs_ex x; obtain ⟨z, x, rfl⟩ := cs_ex x; /-> y z : X;  x : Cf n  ⊢ Ψ (cs y (cs z x) ∘ ⇑(Equiv.swap 0 1)) = -Ψ (cs y (cs z x)) -/ rw [cs_swap0, a]
  have h3 : ∀ (j : Fin (n + 1)) x, Ψ (x ∘ Equiv.swap j.succ 0) = -Ψ x := fun j x => by
    --> j : Fin (n + 1);  x : Fin (n + 1 + 1) → X  ⊢ Ψ (x ∘ ⇑(Equiv.swap j.succ 0)) = -Ψ x
    by_cases h : 0 = j
    --> h : 0 = j
    · subst h; rw [Equiv.swap_comm]; /-> ⊢ Ψ (x ∘ ⇑(Equiv.swap 0 (Fin.succ 0))) = -Ψ x -/ exact h2 x
    --> h : ¬0 = j
    have := h1 0 j h; rw [Fin.succ_zero_eq_one] at this
    --> this : ∀ (x : Fin (n + 1 + 1) → X), Ψ (x ∘ ⇑(Equiv.swap 1 j.succ)) = -Ψ x
    rw [← Equiv.swap_mul_swap_mul_swap (y := 1) (by simp) (Fin.succ_ne_zero j).symm]
    --> ⊢ Ψ (x ∘ ⇑(Equiv.swap 1 j.succ * Equiv.swap 0 1 * Equiv.swap 1 j.succ)) = -Ψ x
    simp only [Equiv.Perm.coe_mul, ← Function.comp_assoc, this, h2, neg_neg]
  intro i j; refine Fin.cases ?_ (fun i => ?_) i <;> refine Fin.cases ?_ (fun j => ?_) j
  --> i j : Fin (n + 2)  ⊢ 0 ≠ 0 → ∀ (x : Fin (n + 2) → X), Ψ (x ∘ ⇑(Equiv.swap 0 0)) = -Ψ x
  · simp
  --> i j✝ : Fin (n + 2);  j : Fin (n + 1)
  --> ⊢ 0 ≠ j.succ → ∀ (x : Fin (n + 2) → X), Ψ (x ∘ ⇑(Equiv.swap 0 j.succ)) = -Ψ x
  · rw [Equiv.swap_comm]; /-> ⊢ 0 ≠ j.succ → ∀ (x : Fin (n + 2) → X), Ψ (x ∘ ⇑(Equiv.swap j.succ 0)) = -Ψ x -/ exact fun _ => h3 j
  --> i✝ j : Fin (n + 2);  i : Fin (n + 1)
  --> ⊢ i.succ ≠ 0 → ∀ (x : Fin (n + 2) → X), Ψ (x ∘ ⇑(Equiv.swap i.succ 0)) = -Ψ x
  · exact fun _ => h3 i
  --> i✝ j✝ : Fin (n + 2);  i j : Fin (n + 1)
  --> ⊢ i.succ ≠ j.succ → ∀ (x : Fin (n + 2) → X), Ψ (x ∘ ⇑(Equiv.swap i.succ j.succ)) = -Ψ x
  · exact fun h => h1 i j (by simpa using h)
def ev (y : X) : V (n + 1) →ₗ[ℝ] V n where
  toFun Ψ := .mk (fun x => Ψ.f (cs y x)) ⟨by fun_prop, let ⟨C, h⟩ := Ψ.dec.2; ⟨C * wt y.1, fun x => by rw [mul_assoc, ← WW_cs]; /-> ⊢ |(fun x => Ψ.f (cs y x)) x| ≤ C * WW (cs y x) -/ exact h _⟩⟩
    fun i j h x => by simp only [← cs_swap]; /-> ⊢ Ψ.f (cs y x ∘ ⇑(Equiv.swap i.succ j.succ)) = -Ψ.f (cs y x) -/ exact Ψ.anti _ _ (by simpa using h) _
  map_add' _ _ := rfl
  map_smul' _ _ := rfl
@[simp] lemma ev_f (y) (Ψ : V (n + 1)) (x) : (ev y Ψ).f x = Ψ.f (cs y x) := rfl
lemma sl_pot (Ψ : V (n + 1)) (σ x) : Pot fun y => Ψ.f (cs (y, σ) x) := by
  obtain ⟨C, h⟩ := Ψ.dec.2
  --> C : ℝ;  h : ∀ (x : Cf (n + 1)), |Ψ.f x| ≤ C * WW x
  refine .bdd (by fun_prop) |C| fun y => (h _).trans ?_
  --> y : Space  ⊢ C * WW (cs (y, σ) x) ≤ |C|
  nlinarith [WW_pos (cs (y, σ) x), WW_le (cs (y, σ) x), le_abs_self C, abs_nonneg C]
def an0 (σ : Fin 2) (f : H) (Ψ : V (n + 1)) : V n := .mk (fun x => ∫ y, Ψ.f (cs (y, σ) x) * f y)
  ⟨((by fun_prop : Measurable fun p : Space × Cf n => Ψ.f (cs (p.1, σ) p.2) * f p.1).stronglyMeasurable.integral_prod_left').measurable, by
    --> ⊢ ∃ C, ∀ (x : Cf n), |(fun x => ∫ (y : Space), Ψ.f (cs (y, σ) x) * f y) x| ≤ C * WW x
    obtain ⟨C, h⟩ := Ψ.dec.2
    --> C : ℝ;  h : ∀ (x : Cf (n + 1)), |Ψ.f x| ≤ C * WW x
    refine ⟨C * ∫ y, |f y * wt y|, fun x => ?_⟩
    --> x : Cf n
    --> ⊢ |(fun x => ∫ (y : Space), Ψ.f (cs (y, σ) x) * f y) x| ≤ (C * ∫ (y : Space), |f y * wt y|) * WW x
    rw [← integral_const_mul, ← integral_mul_const, ← norm_eq_abs]
    --> ⊢ ‖(fun x => ∫ (y : Space), Ψ.f (cs (y, σ) x) * f y) x‖ ≤ ∫ (a : Space), C * |f a * wt a| * WW x
    refine norm_integral_le_of_norm_le (((Pot.ofH f).2.abs.const_mul _).mul_const _) (.of_forall fun y => ?_)
    --> y : Space  ⊢ ‖Ψ.f (cs (y, σ) x) * f y‖ ≤ C * |f y * wt y| * WW x
    have := h (cs (y, σ) x); rw [WW_cs] at this
    --> this : |Ψ.f (cs (y, σ) x)| ≤ C * (wt (y, σ).1 * WW x)
    simp only [norm_eq_abs, abs_mul, abs_of_pos (wt_pos y)]; /-> ⊢ |Ψ.f (cs (y, σ) x)| * |f y| ≤ C * (|f y| * wt y) * WW x -/ nlinarith [abs_nonneg (f y)]⟩
  fun i j h x => by simp only [← ev_f, (ev _ Ψ).anti i j h, neg_mul, integral_neg]
lemma an0_f (σ f) (Ψ : V (n + 1)) (x) : (an0 σ f Ψ).f x = ∫ y, Ψ.f (cs (y, σ) x) * f y := rfl
def an (σ : Fin 2) : H →ₗ[ℝ] V (n + 1) →ₗ[ℝ] V n := LinearMap.mk₂ ℝ (an0 σ)
  (by intros; ext; /-> m₁✝ m₂✝ : H;  n✝ : V (n + 1);  x✝ : Cf n  ⊢ (an0 σ (m₁✝ + m₂✝) n✝).f x✝ = (an0 σ m₁✝ n✝ + an0 σ m₂✝ n✝).f x✝ -/ simp [an0_f, mul_add, integral_add ((sl_pot ..).int _) ((sl_pot ..).int _)])
  (by intros; ext; /-> c✝ : ℝ;  m✝ : H;  n✝ : V (n + 1);  x✝ : Cf n  ⊢ (an0 σ (c✝ • m✝) n✝).f x✝ = (c✝ • an0 σ m✝ n✝).f x✝ -/ simp [an0_f, ← integral_const_mul, mul_left_comm])
  (by intros; ext; /-> m✝ : H;  n₁✝ n₂✝ : V (n + 1);  x✝ : Cf n  ⊢ (an0 σ m✝ (n₁✝ + n₂✝)).f x✝ = (an0 σ m✝ n₁✝ + an0 σ m✝ n₂✝).f x✝ -/ simp [an0_f, add_mul, integral_add ((sl_pot ..).int _) ((sl_pot ..).int _)])
  (by intros; ext; /-> c✝ : ℝ;  m✝ : H;  n✝ : V (n + 1);  x✝ : Cf n  ⊢ (an0 σ m✝ (c✝ • n✝)).f x✝ = (c✝ • an0 σ m✝ n✝).f x✝ -/ simp [an0_f, ← integral_const_mul, mul_assoc])
lemma an_f (σ f) (Ψ : V (n + 1)) (x) : (an σ f Ψ).f x = ∫ y, Ψ.f (cs (y, σ) x) * f y := rfl
def sf (σ : Fin 2) (f : H) (y : X) : ℝ := (if y.2 = σ then 1 else 0) * f y.1
@[fun_prop] lemma sf_meas (σ f) : Measurable (sf σ f) :=
  ((measurable_of_countable fun s : Fin 2 => if s = σ then (1:ℝ) else 0).comp measurable_snd).mul (by fun_prop)
def cr0 (F : X → ℝ) (Ψ : Cf n → ℝ) (x : Cf (n + 1)) : ℝ := ∑ k : Fin (n + 1), (-1) ^ k.val * (F (x k) * Ψ fun i => x (k.succAbove i))
lemma cr0_zero (F) (Ψ : Cf 0 → ℝ) (y x) : cr0 F Ψ (cs y x) = F y * Ψ x := by simp [cr0]
lemma cr0_cs (F) (Ψ : Cf (n + 1) → ℝ) (y x) : cr0 F Ψ (cs y x) = F y * Ψ x - cr0 F (fun z => Ψ (cs y z)) x := by
  have : ∀ k : Fin (n + 1), (fun i => cs y x (k.succ.succAbove i)) = cs y fun i => x (k.succAbove i) := fun k => by
    --> k : Fin (n + 1)  ⊢ (fun i => cs y x (k.succ.succAbove i)) = cs y fun i => x (k.succAbove i)
    funext i; /-> i : Fin (n + 1)  ⊢ cs y x (k.succ.succAbove i) = cs y (fun i => x (k.succAbove i)) i -/ refine Fin.cases (by simp) (by simp) i
  rw [cr0, Fin.sum_univ_succ]; /-> ⊢ (-1) ^ ↑0 * (F (cs y x 0) * Ψ fun i => cs y x (Fin.succAbove 0 i)) + ∑ i, (-1) ^ ↑i.succ * (F (cs y x i.succ) * Ψ fun i_1 => cs y x (i.succ.succAbove i_1)) = … -/ simp [this, cr0, pow_succ, sub_eq_add_neg]
lemma cr0_anti (F) (Ψ : V n) : Anti (cr0 F Ψ.f) := by
  induction n with
  --> Ψ : V 0
  | zero => intro i j h; /-> i j : Fin (0 + 1);  h : i ≠ j  ⊢ ∀ (x : Fin (0 + 1) → X), cr0 F Ψ.f (x ∘ ⇑(Equiv.swap i j)) = -cr0 F Ψ.f x -/ omega
  | succ n ih =>
    --> ih : ∀ (Ψ : V n), Anti (cr0 F Ψ.f);  Ψ : V (n + 1)
    refine anti_of (fun y z x => ?_) fun y i j h x => ?_
    --> y z : X;  x : Cf n  ⊢ cr0 F Ψ.f (cs y (cs z x)) = -cr0 F Ψ.f (cs z (cs y x))
    · cases n with
      --> ih : ∀ (Ψ : V 0), Anti (cr0 F Ψ.f);  Ψ : V (0 + 1);  x : Cf 0
      | zero => simp only [cr0_cs, cr0_zero]; /-> ⊢ F y * Ψ.f (cs z x) - F z * Ψ.f (cs y x) = -(F z * Ψ.f (cs y x) - F y * Ψ.f (cs z x)) -/ ring
      --> ih : ∀ (Ψ : V (n + 1)), Anti (cr0 F Ψ.f);  Ψ : V (n + 1 + 1);  x : Cf (n + 1)
      | succ n => simp only [cr0_cs, Ψ.swap y z]; simp only [cr0, mul_neg, sum_neg_distrib]; /-> ⊢ F y * Ψ.f (cs z x) - (F z * Ψ.f (cs y x) - -∑ x_1, (-1) ^ ↑x_1 * (F (x x_1) * Ψ.f (cs z (cs y fun i => x (x_1.succAbove i))))) = -(F z * Ψ.f (cs y x) - (F y * Ψ.f (cs z x) - ∑ x_1, (-1) ^ ↑x_1 * (F (x x_1) * Ψ.f (cs z (cs y fun i => x (x_1.succAbove i)))))) -/ ring
    --> y : X;  i j : Fin (n + 1);  h : i ≠ j;  x : Fin (n + 1) → X
    --> ⊢ (fun x => cr0 F Ψ.f (cs y x)) (x ∘ ⇑(Equiv.swap i j)) = -(fun x => cr0 F Ψ.f (cs y x)) x
    · have : cr0 F (fun z => Ψ.f (cs y z)) _ = -cr0 F (fun z => Ψ.f (cs y z)) x := ih (ev y Ψ) i j h x
      --> this : cr0 F (fun z => Ψ.f (cs y z)) (x ∘ ⇑(Equiv.swap i j)) = -cr0 F (fun z => Ψ.f (cs y z)) x
      simp only [cr0_cs, this, Ψ.anti i j h]; /-> ⊢ F y * -Ψ.f x - -cr0 F (fun z => Ψ.f (cs y z)) x = -(F y * Ψ.f x - cr0 F (fun z => Ψ.f (cs y z)) x) -/ ring
lemma sf_dec (σ f) (Ψ : V n) (k : Fin (n + 1)) : Dec fun x : Cf (n + 1) => sf σ f (x k) * Ψ.f fun i => x (k.succAbove i) := by
  obtain ⟨C, hC⟩ := H_dec f; obtain ⟨D, hD⟩ := Ψ.dec.2
  --> C : ℝ;  hC : ∀ (x : Space), |f x| ≤ C * wt x;  D : ℝ;  hD : ∀ (x : Cf n), |Ψ.f x| ≤ D * WW x
  refine ⟨by fun_prop, C * D, fun x => ?_⟩
  --> x : Cf (n + 1)  ⊢ |(fun x => sf σ f (x k) * Ψ.f fun i => x (k.succAbove i)) x| ≤ C * D * WW x
  have : |sf σ f (x k)| ≤ C * wt (x k).1 := le_trans (by unfold sf; split_ifs <;> simp) (hC _)
  rw [WW, Fin.prod_univ_succAbove _ k, mul_mul_mul_comm, abs_mul]; /-> ⊢ |sf σ f (x k)| * |Ψ.f fun i => x (k.succAbove i)| ≤ C * wt (x k).1 * (D * ∏ i, wt (x (k.succAbove i)).1) -/ exact mul_le_mul this (hD _) (abs_nonneg _) ((abs_nonneg _).trans this)
def cr1 (σ : Fin 2) (f : H) (Ψ : V n) : V (n + 1) := .mk (cr0 (sf σ f) Ψ.f) (by
  --> ⊢ Dec (cr0 (sf σ f) Ψ.f)
  have : Dec _ := (DS (n + 1)).sum_mem (t := univ) fun (k : Fin (n + 1)) _ => (DS _).smul_mem ((-1) ^ k.val) (sf_dec σ f Ψ k)
  --> this : Dec (∑ i, (-1) ^ ↑i • fun x => sf σ f (x i) * Ψ.f fun i_1 => x (i.succAbove i_1))
  convert this; ext; simp [cr0]) (cr0_anti _ _)
def cr (σ : Fin 2) : H →ₗ[ℝ] V n →ₗ[ℝ] V (n + 1) := by
  refine LinearMap.mk₂ ℝ (cr1 σ) ?_ ?_ ?_ ?_ <;> intros <;> ext <;>
    simp only [cr1, V.add_f, V.smul_f, V.mk_f, cr0, sf, SchwartzMap.add_apply, SchwartzMap.smul_apply, smul_eq_mul, ← sum_add_distrib, mul_sum] <;>
    exact sum_congr rfl fun _ _ => by ring
lemma cr_f (σ f) (Ψ : V n) : (cr σ f Ψ).f = cr0 (sf σ f) Ψ.f := rfl
lemma ev_cr0 (y σ f) (Ψ : V 0) : ev y (cr σ f Ψ) = sf σ f y • Ψ := by ext; /-> x✝ : Cf 0  ⊢ ((ev y) (((cr σ) f) Ψ)).f x✝ = (sf σ f y • Ψ).f x✝ -/ exact cr0_zero ..
lemma ev_cr (y σ f) (Ψ : V (n + 1)) : ev y (cr σ f Ψ) = sf σ f y • Ψ - cr σ f (ev y Ψ) := by ext; /-> x✝ : Cf (n + 1)  ⊢ ((ev y) (((cr σ) f) Ψ)).f x✝ = (sf σ f y • Ψ - ((cr σ) f) ((ev y) Ψ)).f x✝ -/ exact cr0_cs ..
lemma ev_an (y σ f) (Ψ : V (n + 2)) : ev y (an σ f Ψ) = -an σ f (ev y Ψ) := by
  ext; /-> x✝ : Cf n  ⊢ ((ev y) (((an σ) f) Ψ)).f x✝ = (-((an σ) f) ((ev y) Ψ)).f x✝ -/ simp [an_f, Ψ.swap y, integral_neg]
def dl (σ τ : Fin 2) : ℝ := if σ = τ then 1 else 0
lemma sf_int (σ τ f) (h : H) (c : ℝ) : Integrable (fun y => sf τ h (y, σ) * c * (f : H) y) ∧ ∫ y, sf τ h (y, σ) * c * f y = dl σ τ * ip f h * c := by
  have : (fun y => sf τ h (y, σ) * c * f y) = fun y => dl σ τ * (f y * h y) * c := by ext; simp only [sf, dl]; /-> x✝ : Space  ⊢ (if σ = τ then 1 else 0) * h x✝ * c * f x✝ = (if σ = τ then 1 else 0) * (f x✝ * h x✝) * c -/ ring
  rw [this, integral_mul_const, integral_const_mul, ip_ap]; /-> ⊢ Integrable (fun y => dl σ τ * (f y * h y) * c) volume ∧ (dl σ τ * ∫ (a : Space), f a * h a) * c = (dl σ τ * ∫ (x : Space), f x * h x) * c -/ exact ⟨((ip_int f h).const_mul _).mul_const _, rfl⟩
lemma an_cr0 (σ τ f h) (Ψ : V 0) : an σ f (cr τ h Ψ) = (dl σ τ * ip f h) • Ψ := by
  ext; /-> x✝ : Cf 0  ⊢ (((an σ) f) (((cr τ) h) Ψ)).f x✝ = ((dl σ τ * (ip f) h) • Ψ).f x✝ -/ simp only [an_f, cr_f, cr0_zero, (sf_int ..).2, V.smul_f]
lemma an_cr (σ τ f h) (Ψ : V (n + 1)) : an σ f (cr τ h Ψ) = (dl σ τ * ip f h) • Ψ - cr τ h (an σ f Ψ) := by
  ext x; simp only [an_f, cr_f, cr0_cs, sub_mul, V.sub_f, V.smul_f]
  --> x : Cf (n + 1)
  --> ⊢ ∫ (y : Space), sf τ h (y, σ) * Ψ.f x * f y - cr0 (sf τ h) (fun z => Ψ.f (cs (y, σ) z)) x * f y = dl σ τ * (ip f) h * Ψ.f x - cr0 (sf τ h) (((an σ) f) Ψ).f x
  have i := fun k : Fin (n + 1) => (((sl_pot Ψ σ fun i => x (k.succAbove i)).int f).const_mul (sf τ h (x k))).const_mul ((-1) ^ k.val)
  --> i : ∀ (k : Fin (n + 1)), Integrable (fun x_1 => (-1) ^ ↑k * (sf τ h (x k) * (Ψ.f (cs (x_1, σ) fun i => x (k.succAbove i)) * f x_1))) volume
  rw [integral_sub (sf_int ..).1, (sf_int ..).2] <;> simp only [cr0, sum_mul, mul_assoc]
  --> ⊢ dl σ τ * ((ip f) h * Ψ.f x) - ∫ (a : Space), ∑ x_1, (-1) ^ ↑x_1 * (sf τ h (x x_1) * (Ψ.f (cs (a, σ) fun i => x (x_1.succAbove i)) * f a)) = dl σ τ * ((ip f) h * Ψ.f x) - ∑ k, (-1) ^ ↑k * (sf τ h (x k) * (((an σ) f) Ψ).f fun i => x (k.succAbove i))
  · rw [integral_finset_sum _ fun k _ => i k]; /-> ⊢ dl σ τ * ((ip f) h * Ψ.f x) - ∑ i, ∫ (a : Space), (-1) ^ ↑i * (sf τ h (x i) * (Ψ.f (cs (a, σ) fun i_1 => x (i.succAbove i_1)) * f a)) = … -/ simp only [integral_const_mul, an_f]
  --> ⊢ Integrable (fun y => ∑ x_1, (-1) ^ ↑x_1 * (sf τ h (x x_1) * (Ψ.f (cs (y, σ) fun i => x (x_1.succAbove i)) * f y))) volume
  · exact integrable_finset_sum _ fun k _ => i k
lemma an_an (σ τ f h) (Ψ : V (n + 2)) : an σ f (an τ h Ψ) = -an τ h (an σ f Ψ) := by
  ext x; simp only [V.neg_f, an_f, ← integral_mul_const, ← integral_neg]
  --> x : Cf n
  --> ⊢ ∫ (y : Space) (a : Space), Ψ.f (cs (a, τ) (cs (y, σ) x)) * h a * f y = ∫ (a : Space) (a_1 : Space), -(Ψ.f (cs (a_1, σ) (cs (a, τ) x)) * f a_1 * h a)
  rw [integral_integral_swap]
  --> ⊢ ∫ (y : Space) (x_1 : Space), Ψ.f (cs (y, τ) (cs (x_1, σ) x)) * h y * f x_1 = …
  · congr 1; ext; congr 1; ext; rw [Ψ.swap]; /-> x✝¹ x✝ : Space  ⊢ -Ψ.f (cs (x✝, σ) (cs (x✝¹, τ) x)) * h x✝¹ * f x✝ = -(Ψ.f (cs (x✝, σ) (cs (x✝¹, τ) x)) * f x✝ * h x✝¹) -/ ring
  --> ⊢ Integrable (Function.uncurry fun y a => Ψ.f (cs (a, τ) (cs (y, σ) x)) * h a * f y) (volume.prod volume)
  obtain ⟨C, hC⟩ := Ψ.dec.2
  --> C : ℝ;  hC : ∀ (x : Cf (n + 2)), |Ψ.f x| ≤ C * WW x
  simp only [Function.uncurry_def, mul_assoc, mul_comm (h _)]
  --> ⊢ Integrable (fun p => Ψ.f (cs (p.2, τ) (cs (p.1, σ) x)) * (f p.1 * h p.2)) (volume.prod volume)
  refine (f.integrable.mul_prod h.integrable).bdd_mul (c := |C|) (Measurable.aestronglyMeasurable (by fun_prop)) (.of_forall fun p => (hC _).trans ?_)
  --> p : Space × Space  ⊢ C * WW (cs (p.2, τ) (cs (p.1, σ) x)) ≤ |C|
  generalize cs _ _ = z
  --> z : Cf (n + 1 + 1)  ⊢ C * WW z ≤ |C|
  nlinarith [WW_pos z, WW_le z, le_abs_self C, abs_nonneg C]
lemma V.int (Ψ Φ : V n) : Integrable fun x => Ψ.f x * Φ.f x := (Ψ.dec.mul Φ.dec).int
def vi : V n →ₗ[ℝ] V n →ₗ[ℝ] ℝ := LinearMap.mk₂ ℝ (fun Ψ Φ => (∫ x, Ψ.f x * Φ.f x) / n.factorial)
  (by intros; /-> m₁✝ m₂✝ n✝ : V n  ⊢ (∫ (x : Cf n), (m₁✝ + m₂✝).f x * n✝.f x) / ↑n.factorial = (∫ (x : Cf n), m₁✝.f x * n✝.f x) / ↑n.factorial + (∫ (x : Cf n), m₂✝.f x * n✝.f x) / ↑n.factorial -/ simp [add_mul, integral_add (V.int ..) (V.int ..), add_div])
  (by intros; /-> c✝ : ℝ;  m✝ n✝ : V n  ⊢ (∫ (x : Cf n), (c✝ • m✝).f x * n✝.f x) / ↑n.factorial = c✝ • ((∫ (x : Cf n), m✝.f x * n✝.f x) / ↑n.factorial) -/ simp [mul_assoc, integral_const_mul, mul_div_assoc])
  (by intros; /-> m✝ n₁✝ n₂✝ : V n  ⊢ (∫ (x : Cf n), m✝.f x * (n₁✝ + n₂✝).f x) / ↑n.factorial = (∫ (x : Cf n), m✝.f x * n₁✝.f x) / ↑n.factorial + (∫ (x : Cf n), m✝.f x * n₂✝.f x) / ↑n.factorial -/ simp [mul_add, integral_add (V.int ..) (V.int ..), add_div])
  (by intro c _ _; /-> c : ℝ;  m✝ n✝ : V n  ⊢ (∫ (x : Cf n), m✝.f x * (c • n✝).f x) / ↑n.factorial = c • ((∫ (x : Cf n), m✝.f x * n✝.f x) / ↑n.factorial) -/ simp [mul_left_comm _ c, integral_const_mul, mul_div_assoc])
lemma vi_ap (Ψ Φ : V n) : vi Ψ Φ = (∫ x, Ψ.f x * Φ.f x) / n.factorial := rfl
lemma vi_int (Ψ Φ : V n) : ∫ x, Ψ.f x * Φ.f x = n.factorial * vi Ψ Φ := by rw [vi_ap]; /-> ⊢ ∫ (x : Cf n), Ψ.f x * Φ.f x = ↑n.factorial * ((∫ (x : Cf n), Ψ.f x * Φ.f x) / ↑n.factorial) -/ field_simp
lemma vi_cm (Ψ Φ : V n) : vi Ψ Φ = vi Φ Ψ := by simp [vi_ap, mul_comm]
lemma vi_nn (Ψ : V n) : 0 ≤ vi Ψ Ψ := div_nonneg (integral_nonneg fun _ => mul_self_nonneg _) (by positivity)
lemma sf_an (σ f) (Φ : V n) (Ψ : V (n + 1)) : Integrable (fun y => sf σ f y * ∫ x, Φ.f x * Ψ.f (cs y x)) ∧
    ∫ y, sf σ f y * ∫ x, Φ.f x * Ψ.f (cs y x) = ∫ x, Φ.f x * (an σ f Ψ).f x := by
  have i := ((sf_dec σ f Φ 0).mul Ψ.dec).int
  --> i : Integrable (fun x => (sf σ f (x 0) * Φ.f fun i => x (Fin.succAbove 0 i)) * Ψ.f x) volume
  obtain ⟨a, b⟩ := mp_int cs_mp i; obtain ⟨c, d⟩ := int1 i
  --> a : Integrable (fun y => (sf σ f (cs y.1 y.2 0) * Φ.f fun i => cs y.1 y.2 (Fin.succAbove 0 i)) * Ψ.f (cs y.1 y.2)) volume
  --> b : ∫ (y : X × Cf n), (sf σ f (cs y.1 y.2 0) * Φ.f fun i => cs y.1 y.2 (Fin.succAbove 0 i)) * Ψ.f (cs y.1 y.2) = ∫ (z : Cf (n + 1)), (sf σ f (z 0) * Φ.f fun i => z (Fin.succAbove 0 i)) * Ψ.f z
  --> c : ∀ (σ_1 : Fin 2), Integrable (fun p => (sf σ f (cs (p.1, σ_1) p.2 0) * Φ.f fun i => cs (p.1, σ_1) p.2 (Fin.succAbove 0 i)) * Ψ.f (cs (p.1, σ_1) p.2)) volume
  --> d : ∫ (z : Cf (n + 1)), (sf σ f (z 0) * Φ.f fun i => z (Fin.succAbove 0 i)) * Ψ.f z = ∑ σ_1, ∫ (p : Space × Cf n), (sf σ f (cs (p.1, σ_1) p.2 0) * Φ.f fun i => cs (p.1, σ_1) p.2 (Fin.succAbove 0 i)) * Ψ.f (cs (p.1, σ_1) p.2)
  rw [d, Measure.volume_eq_prod, integral_prod _ a, sum_eq_single σ (fun τ _ h => by simp [sf, h]) (by simp), Measure.volume_eq_prod Space (Cf n), integral_prod_symm _ (c σ)] at b
  --> b : ∫ (x : X) (y : Cf n), (sf σ f (cs (x, y).1 (x, y).2 0) * Φ.f fun i => cs (x, y).1 (x, y).2 (Fin.succAbove 0 i)) * Ψ.f (cs (x, y).1 (x, y).2) = ∫ (y : Cf n) (x : Space), (sf σ f (cs ((x, y).1, σ) (x, y).2 0) * Φ.f fun i => cs ((x, y).1, σ) (x, y).2 (Fin.succAbove 0 i)) * Ψ.f (cs ((x, y).1, σ) (x, y).2)
  have a := Integrable.integral_prod_left a
  --> a : Integrable (fun x => ∫ (y : Cf n), (sf σ f (cs (x, y).1 (x, y).2 0) * Φ.f fun i => cs (x, y).1 (x, y).2 (Fin.succAbove 0 i)) * Ψ.f (cs (x, y).1 (x, y).2)) volume
  simp only [cs_zero, Fin.zero_succAbove, cs_succ, mul_assoc, integral_const_mul] at a b
  --> a : Integrable (fun x => sf σ f x * ∫ (a : Cf n), (Φ.f fun i => a i) * Ψ.f (cs x a)) volume
  --> b : ∫ (x : X), sf σ f x * ∫ (a : Cf n), (Φ.f fun i => a i) * Ψ.f (cs x a) = ∫ (y : Cf n) (x : Space), sf σ f (x, σ) * ((Φ.f fun i => y i) * Ψ.f (cs (x, σ) y))
  refine ⟨a, b.trans ?_⟩
  --> ⊢ ∫ (y : Cf n) (x : Space), sf σ f (x, σ) * ((Φ.f fun i => y i) * Ψ.f (cs (x, σ) y)) = …
  simp only [an_f, ← integral_const_mul]; congr 1; ext; congr 1; ext; simp [sf]; /-> x✝¹ : Cf n;  x✝ : Space  ⊢ f x✝ * ((Φ.f fun i => x✝¹ i) * Ψ.f (cs (x✝, σ) x✝¹)) = Φ.f x✝¹ * (Ψ.f (cs (x✝, σ) x✝¹) * f x✝) -/ ring
lemma ev_int (Φ Ψ : V (n + 1)) : Integrable (fun y => ∫ x, (ev y Φ).f x * (ev y Ψ).f x) ∧
    ∫ x, Φ.f x * Ψ.f x = ∫ y, ∫ x, (ev y Φ).f x * (ev y Ψ).f x := by
  obtain ⟨a, b⟩ := mp_int cs_mp (Φ.int Ψ)
  --> a : Integrable (fun y => Φ.f (cs y.1 y.2) * Ψ.f (cs y.1 y.2)) volume
  --> b : ∫ (y : X × Cf n), Φ.f (cs y.1 y.2) * Ψ.f (cs y.1 y.2) = ∫ (z : Cf (n + 1)), Φ.f z * Ψ.f z
  exact ⟨Integrable.integral_prod_left a, b.symm.trans (integral_prod _ a)⟩
lemma vi_cr (σ f) (Φ : V n) (Ψ : V (n + 1)) : vi (cr σ f Φ) Ψ = vi Φ (an σ f Ψ) := by
  suffices ∫ x, (cr σ f Φ).f x * Ψ.f x = (n + 1) * ∫ x, Φ.f x * (an σ f Ψ).f x by
    --> this : ∫ (x : Cf (n + 1)), (((cr σ) f) Φ).f x * Ψ.f x = (↑n + 1) * ∫ (x : Cf n), Φ.f x * (((an σ) f) Ψ).f x
    rw [vi_ap, vi_ap, this, Nat.factorial_succ]; push_cast; /-> ⊢ ((↑n + 1) * ∫ (x : Cf n), Φ.f x * (((an σ) f) Ψ).f x) / ((↑n + 1) * ↑n.factorial) = (∫ (x : Cf n), Φ.f x * (((an σ) f) Ψ).f x) / ↑n.factorial -/ field_simp
  induction n with
  --> Φ : V 0;  Ψ : V (0 + 1)
  --> ⊢ ∫ (x : Cf (0 + 1)), (((cr σ) f) Φ).f x * Ψ.f x = (↑0 + 1) * ∫ (x : Cf 0), Φ.f x * (((an σ) f) Ψ).f x
  | zero => rw [(ev_int _ _).2]; simp only [ev_cr0]; simp only [V.smul_f, ev_f, mul_assoc, integral_const_mul, (sf_an ..).2]; /-> ⊢ ∫ (x : Cf 0), Φ.f x * (((an σ) f) Ψ).f x = (↑0 + 1) * ∫ (x : Cf 0), Φ.f x * (((an σ) f) Ψ).f x -/ simp
  | succ n ih =>
    --> ih : ∀ (Φ : V n) (Ψ : V (n + 1)), ∫ (x : Cf (n + 1)), (((cr σ) f) Φ).f x * Ψ.f x = (↑n + 1) * ∫ (x : Cf n), Φ.f x * (((an σ) f) Ψ).f x
    --> Φ : V (n + 1);  Ψ : V (n + 1 + 1)
    --> ⊢ ∫ (x : Cf (n + 1 + 1)), (((cr σ) f) Φ).f x * Ψ.f x = (↑(n + 1) + 1) * ∫ (x : Cf (n + 1)), Φ.f x * (((an σ) f) Ψ).f x
    have : ∀ y, ∫ x, (ev y (cr σ f Φ)).f x * (ev y Ψ).f x = (sf σ f y * ∫ x, Φ.f x * Ψ.f (cs y x)) + (n + 1) * ∫ x, (ev y Φ).f x * (ev y (an σ f Ψ)).f x := by
      intro y; rw [ev_cr, ev_an]; simp only [V.sub_f, sub_mul]; rw [integral_sub (V.int ..) (V.int ..), ih]
      --> y : X
      --> ⊢ (∫ (a : Cf (n + 1)), (sf σ f y • Φ).f a * ((ev y) Ψ).f a) - (↑n + 1) * ∫ (x : Cf n), ((ev y) Φ).f x * (((an σ) f) ((ev y) Ψ)).f x = … + (↑n + 1) * ∫ (x : Cf n), ((ev y) Φ).f x * (-((an σ) f) ((ev y) Ψ)).f x
      simp [mul_assoc, integral_const_mul, integral_neg]; /-> ⊢ (sf σ f y * ∫ (a : Cf (n + 1)), Φ.f a * Ψ.f (cs y a)) - (↑n + 1) * ∫ (x : Cf n), Φ.f (cs y x) * (((an σ) f) ((ev y) Ψ)).f x = … + -((↑n + 1) * ∫ (a : Cf n), Φ.f (cs y a) * (((an σ) f) ((ev y) Ψ)).f a) -/ ring
    rw [(ev_int _ _).2]; simp only [this]
    --> ⊢ ∫ (y : X), (sf σ f y * ∫ (x : Cf (n + 1)), Φ.f x * Ψ.f (cs y x)) + (↑n + 1) * ∫ (x : Cf n), ((ev y) Φ).f x * ((ev y) (((an σ) f) Ψ)).f x = …
    rw [integral_add (sf_an ..).1 ((ev_int ..).1.const_mul _), integral_const_mul, (sf_an ..).2, ← (ev_int ..).2]; push_cast; /-> ⊢ (∫ (x : Cf (n + 1)), Φ.f x * (((an σ) f) Ψ).f x) + (↑n + 1) * … = (↑n + 1 + 1) * ∫ (x : Cf (n + 1)), Φ.f x * (((an σ) f) Ψ).f x -/ ring
lemma vi_cr' (σ f) (Φ : V n) (Ψ : V (n + 1)) : vi Ψ (cr σ f Φ) = vi (an σ f Ψ) Φ := by rw [vi_cm, vi_cr, vi_cm]

def b1 (v : Space → ℝ) (Ψ : V (n + 1)) : ℝ := (∫ x, v (x 0).1 * Ψ.f x ^ 2) / n.factorial
def b2 (k : Space × Space → ℝ) (Ψ : V (n + 2)) : ℝ := (∫ x, k ((x 0).1, (x 1).1) * Ψ.f x ^ 2) / n.factorial
lemma sq_int {F : Cf n → ℝ} (m : Measurable F) (h : Integrable fun x => F x * WW x) (Ψ : V n) : Integrable fun x => F x * Ψ.f x ^ 2 := by
  obtain ⟨_, C, hC⟩ := Ψ.dec.mul Ψ.dec
  --> left✝ : Measurable fun x => Ψ.f x * Ψ.f x;  C : ℝ
  --> hC : ∀ (x : Cf n), |(fun x => Ψ.f x * Ψ.f x) x| ≤ C * WW x
  refine (h.abs.const_mul C).mono' (Measurable.aestronglyMeasurable (by fun_prop)) (.of_forall fun x => ?_)
  --> x : Cf n  ⊢ ‖F x * Ψ.f x ^ 2‖ ≤ C * |F x * WW x|
  rw [norm_eq_abs, abs_mul, abs_mul, abs_of_pos (WW_pos x), sq]; /-> ⊢ |F x| * |Ψ.f x * Ψ.f x| ≤ C * (|F x| * WW x) -/ nlinarith [hC x, abs_nonneg (F x)]
@[fun_prop] lemma WW_meas : Measurable (WW (n := n)) := by unfold WW; /-> ⊢ Measurable fun x => ∏ i, wt (x i).1 -/ fun_prop
lemma b1_int {v} (h : Pot v) (Ψ : V (n + 1)) : Integrable fun x => v (x 0).1 * Ψ.f x ^ 2 := by
  have := h.1
  --> this : Measurable v
  refine sq_int (by fun_prop) ((e1_mp.integrable_comp (Measurable.aestronglyMeasurable (by fun_prop))).1 ?_) Ψ
  --> ⊢ Integrable ((fun x => v (x 0).1 * WW x) ∘ fun p => cs (p.1.1, p.2) p.1.2) volume
  simp only [Function.comp_def, WW_cs, cs_zero, ← mul_assoc]; /-> ⊢ Integrable (fun x => v x.1.1 * wt x.1.1 * WW x.1.2) volume -/ exact (h.2.mul_prod WW_int).comp_fst volume
lemma b2_int {k} (h : Ker k) (Ψ : V (n + 2)) : Integrable fun x => k ((x 0).1, (x 1).1) * Ψ.f x ^ 2 := by
  have := h.1
  --> this : Measurable k
  refine sq_int (by fun_prop) (((e1_mp.comp ((e2_mp (n := n)).prod (.id (volume : Measure (Fin 2))))).integrable_comp (Measurable.aestronglyMeasurable (by fun_prop))).1 ?_) Ψ
  --> ⊢ Integrable ((fun x => k ((x 0).1, (x 1).1) * WW x) ∘ (fun p => cs (p.1.1, p.2) p.1.2) ∘ Prod.map (fun p => (p.1.1.1, cs (p.1.1.2, p.2) p.1.2)) id) (volume.prod volume)
  refine (((h.2.mul_prod (WW_int (n := n))).comp_fst (volume : Measure (Fin 2))).comp_fst (volume : Measure (Fin 2))).congr (.of_forall fun p => ?_)
  --> p : (((Space × Space) × Cf n) × Fin 2) × Fin 2
  --> ⊢ (fun x => k x.1.1.1 * (wt x.1.1.1.1 * wt x.1.1.1.2) * WW x.1.1.2) p = … p
  simp [WW_cs, mul_assoc]
lemma prod_sum {Y ι} [MeasureSpace Y] [SFinite (volume : Measure Y)] [Fintype ι] (U : Y → ℝ) (F : ι → Y → ℝ) (κ : ι → V n)
    (h : ∀ i j, Integrable fun y => U y * (F i y * F j y)) : Integrable (fun p : Y × Cf n => U p.1 * (∑ i, F i p.1 * (κ i).f p.2) ^ 2) ∧
    ∫ p : Y × Cf n, U p.1 * (∑ i, F i p.1 * (κ i).f p.2) ^ 2 = n.factorial * ∑ i, ∑ j, (∫ y, U y * (F i y * F j y)) * vi (κ i) (κ j) := by
  have e : ∀ p : Y × Cf n, U p.1 * (∑ i, F i p.1 * (κ i).f p.2) ^ 2 = ∑ i : ι × ι, U p.1 * (F i.1 p.1 * F i.2 p.1) * ((κ i.1).f p.2 * (κ i.2).f p.2) := fun p => by
    --> p : Y × Cf n  ⊢ … = ∑ i, U p.1 * (F i.1 p.1 * F i.2 p.1) * ((κ i.1).f p.2 * (κ i.2).f p.2)
    rw [sq, sum_mul_sum, Fintype.sum_prod_type]; simp only [mul_sum]; sperm 0 0; /-> x✝³ : ι;  x✝² : x✝³ ∈ univ;  x✝¹ : ι;  x✝ : x✝¹ ∈ univ  ⊢ U p.1 * (F x✝³ p.1 * (κ x✝³).f p.2 * (F x✝¹ p.1 * (κ x✝¹).f p.2)) = U p.1 * (F x✝³ p.1 * F x✝¹ p.1) * ((κ x✝³).f p.2 * (κ x✝¹).f p.2) -/ ring
  have i : ∀ i ∈ (univ : Finset (ι × ι)), Integrable fun p : Y × Cf n => _ := fun i _ => (h i.1 i.2).mul_prod ((κ i.1).int (κ i.2))
  --> i : ∀ i ∈ univ, Integrable (fun p => U p.1 * (F i.1 p.1 * F i.2 p.1) * ((κ i.1).f p.2 * (κ i.2).f p.2)) volume
  simp only [e]; refine ⟨integrable_finset_sum _ i, ?_⟩
  --> ⊢ ∫ (p : Y × Cf n), ∑ i, U p.1 * (F i.1 p.1 * F i.2 p.1) * ((κ i.1).f p.2 * (κ i.2).f p.2) = …
  rw [integral_finset_sum _ i, Fintype.sum_prod_type]; simp only [mul_sum]; sperm 0 0
  --> x✝³ : ι;  x✝² : x✝³ ∈ univ;  x✝¹ : ι;  x✝ : x✝¹ ∈ univ
  --> ⊢ ∫ (a : Y × Cf n), U a.1 * (F x✝³ a.1 * F x✝¹ a.1) * ((κ x✝³).f a.2 * (κ x✝¹).f a.2) ∂volume = ↑n.factorial * ((∫ (y : Y), U y * (F x✝³ y * F x✝¹ y)) * (vi (κ x✝³)) (κ x✝¹))
  rw [mul_left_comm, ← vi_int, ← integral_prod_mul]; /-> ⊢ … = ∫ (z : Y × Cf n), U z.1 * (F x✝³ z.1 * F x✝¹ z.1) * ((κ x✝³).f z.2 * (κ x✝¹).f z.2) ∂volume.prod volume -/ rfl
lemma bazley {ι} [Fintype ι] {U : Space × Space → ℝ} (hU : ∀ p, 0 < U p) (hk : Ker fun p => 1 / U p) (F G : ι → H) (κ : Fin 2 → Fin 2 → ι → V n) (Ψ : V (n + 2))
    (h : ∀ i j, Integrable fun y => U y * (F i y.1 * G i y.2 * (F j y.1 * G j y.2))) :
    ∑ σ, ∑ τ, (2 * ∑ i, vi (an τ (G i) (an σ (F i) Ψ)) (κ σ τ i) - ∑ i, ∑ j, (∫ y, U y * (F i y.1 * G i y.2 * (F j y.1 * G j y.2))) * vi (κ σ τ i) (κ σ τ j))
      ≤ b2 (fun p => 1 / U p) Ψ := by
  obtain ⟨a, b⟩ := int2 (b2_int hk Ψ)
  --> a : ∀ (σ τ : Fin 2), Integrable (fun p => 1 / U ((cs (p.1.1, σ) (cs (p.1.2, τ) p.2) 0).1, (cs (p.1.1, σ) (cs (p.1.2, τ) p.2) 1).1) * Ψ.f (cs (p.1.1, σ) (cs (p.1.2, τ) p.2)) ^ 2) volume
  --> b : ∫ (z : Cf (n + 2)), 1 / U ((z 0).1, (z 1).1) * Ψ.f z ^ 2 = ∑ σ, ∑ τ, ∫ (p : (Space × Space) × Cf n), 1 / U ((cs (p.1.1, σ) (cs (p.1.2, τ) p.2) 0).1, (cs (p.1.1, σ) (cs (p.1.2, τ) p.2) 1).1) * Ψ.f (cs (p.1.1, σ) (cs (p.1.2, τ) p.2)) ^ 2
  rw [b2, b]; simp only [sum_div]; refine sum_le_sum fun σ _ => sum_le_sum fun τ _ => ?_
  --> σ : Fin 2;  x✝¹ : σ ∈ univ;  τ : Fin 2;  x✝ : τ ∈ univ
  --> ⊢ … - … ≤ (∫ (p : (Space × Space) × Cf n), 1 / U ((cs (p.1.1, σ) (cs (p.1.2, τ) p.2) 0).1, (cs (p.1.1, σ) (cs (p.1.2, τ) p.2) 1).1) * Ψ.f (cs (p.1.1, σ) (cs (p.1.2, τ) p.2)) ^ 2) / ↑n.factorial
  obtain ⟨c, d⟩ := prod_sum U (fun i y => F i y.1 * G i y.2) (κ σ τ) h
  --> c : Integrable (fun p => U p.1 * (∑ i, (F i) p.1.1 * (G i) p.1.2 * (κ σ τ i).f p.2) ^ 2) volume
  --> d : ∫ (p : (Space × Space) × Cf n), U p.1 * (∑ i, (F i) p.1.1 * (G i) p.1.2 * (κ σ τ i).f p.2) ^ 2 = ↑n.factorial * ∑ i, ∑ j, (∫ (y : Space × Space), U y * ((F i) y.1 * (G i) y.2 * ((F j) y.1 * (G j) y.2))) * (vi (κ σ τ i)) (κ σ τ j)
  have i : ∀ i, Integrable fun p : (Space × Space) × Cf n => Ψ.f (cs (p.1.1, σ) (cs (p.1.2, τ) p.2)) * (F i p.1.1 * G i p.1.2 * (κ σ τ i).f p.2) := fun i => by
    --> i : ι  ⊢ Integrable (fun p => … * ((F i) p.1.1 * (G i) p.1.2 * (κ σ τ i).f p.2)) volume
    obtain ⟨C, hC⟩ := Ψ.dec.2
    --> C : ℝ;  hC : ∀ (x : Cf (n + 2)), |Ψ.f x| ≤ C * WW x
    refine (((F i).integrable.mul_prod (G i).integrable).mul_prod (κ σ τ i).dec.int).bdd_mul (c := |C|) (Measurable.aestronglyMeasurable (by fun_prop)) (.of_forall fun p => (hC _).trans ?_)
    --> p : (Space × Space) × Cf n  ⊢ C * WW (cs (p.1.1, σ) (cs (p.1.2, τ) p.2)) ≤ |C|
    generalize cs _ _ = z
    --> z : Cf (n + 1 + 1)  ⊢ C * WW z ≤ |C|
    nlinarith [WW_pos z, WW_le z, le_abs_self C, abs_nonneg C]
  have e : ∀ j, ∫ p : (Space × Space) × Cf n, Ψ.f (cs (p.1.1, σ) (cs (p.1.2, τ) p.2)) * (F j p.1.1 * G j p.1.2 * (κ σ τ j).f p.2) = n.factorial * vi (an τ (G j) (an σ (F j) Ψ)) (κ σ τ j) := fun j => by
    --> j : ι
    --> ⊢ ∫ (p : (Space × Space) × Cf n), … * ((F j) p.1.1 * (G j) p.1.2 * (κ σ τ j).f p.2) = ↑n.factorial * (vi (((an τ) (G j)) (((an σ) (F j)) Ψ))) (κ σ τ j)
    rw [← vi_int, Measure.volume_eq_prod, integral_prod_symm _ (i j)]; refine integral_congr_ae ?_
    --> ⊢ (fun y => ∫ (x : Space × Space), Ψ.f (cs ((x, y).1.1, σ) (cs ((x, y).1.2, τ) (x, y).2)) * ((F j) (x, y).1.1 * (G j) (x, y).1.2 * (κ σ τ j).f (x, y).2)) =ᵐ[volume] fun x => (((an τ) (G j)) (((an σ) (F j)) Ψ)).f x * (κ σ τ j).f x
    filter_upwards [Integrable.prod_left_ae (i j)] with x hx
    --> x : Cf n
    --> hx : Integrable (fun x_1 => Ψ.f (cs (x_1.1, σ) (cs (x_1.2, τ) x)) * ((F j) x_1.1 * (G j) x_1.2 * (κ σ τ j).f x)) volume
    --> ⊢ ∫ (x_1 : Space × Space), Ψ.f (cs (x_1.1, σ) (cs (x_1.2, τ) x)) * ((F j) x_1.1 * (G j) x_1.2 * (κ σ τ j).f x) = …
    rw [Measure.volume_eq_prod, integral_prod_symm _ hx]; /-> ⊢ ∫ (y : Space) (x_1 : Space), Ψ.f (cs ((x_1, y).1, σ) (cs ((x_1, y).2, τ) x)) * ((F j) (x_1, y).1 * (G j) (x_1, y).2 * (κ σ τ j).f x) = … -/ simp only [an_f, ← mul_assoc, integral_mul_const]
  have i2 := (integrable_finset_sum univ fun j _ => i j).const_mul 2
  --> i2 : Integrable (fun x => 2 * ∑ i, Ψ.f (cs (x.1.1, σ) (cs (x.1.2, τ) x.2)) * ((F i) x.1.1 * (G i) x.1.2 * (κ σ τ i).f x.2)) volume
  have := integral_mono (i2.sub' c) (a σ τ) fun p => by
    --> p : (Space × Space) × Cf n
    --> ⊢ 2 * ∑ i, … * ((F i) p.1.1 * (G i) p.1.2 * (κ σ τ i).f p.2) - U p.1 * (∑ i, (F i) p.1.1 * (G i) p.1.2 * (κ σ τ i).f p.2) ^ 2 ≤ 1 / U ((cs (p.1.1, σ) (cs (p.1.2, τ) p.2) 0).1, (cs (p.1.1, σ) (cs (p.1.2, τ) p.2) 1).1) * Ψ.f (cs (p.1.1, σ) (cs (p.1.2, τ) p.2)) ^ 2
    simp only [← mul_sum, cs_zero, cs_one]; generalize (∑ i : ι, _ : ℝ) = t; generalize Ψ.f _ = s
    --> t s : ℝ  ⊢ 2 * (s * t) - U p.1 * t ^ 2 ≤ 1 / U (p.1.1, p.1.2) * s ^ 2
    rw [one_div, le_inv_mul_iff₀ (hU _)]; /-> ⊢ U (p.1.1, p.1.2) * (2 * (s * t) - U p.1 * t ^ 2) ≤ s ^ 2 -/ nlinarith [sq_nonneg (s - U p.1 * t)]
  --> this : ∫ (x : (Space × Space) × Cf n), 2 * ∑ i, Ψ.f (cs (x.1.1, σ) (cs (x.1.2, τ) x.2)) * ((F i) x.1.1 * (G i) x.1.2 * (κ σ τ i).f x.2) - U x.1 * (∑ i, (F i) x.1.1 * (G i) x.1.2 * (κ σ τ i).f x.2) ^ 2 ∂volume ≤ ∫ (x : (Space × Space) × Cf n), 1 / U ((cs (x.1.1, σ) (cs (x.1.2, τ) x.2) 0).1, (cs (x.1.1, σ) (cs (x.1.2, τ) x.2) 1).1) * Ψ.f (cs (x.1.1, σ) (cs (x.1.2, τ) x.2)) ^ 2 ∂volume
  rw [integral_sub i2 c, d, integral_const_mul, integral_finset_sum _ fun j _ => i j] at this
  --> this : 2 * ∑ i, ∫ (a : (Space × Space) × Cf n), Ψ.f (cs (a.1.1, σ) (cs (a.1.2, τ) a.2)) * ((F i) a.1.1 * (G i) a.1.2 * (κ σ τ i).f a.2) ∂volume - ↑n.factorial * ∑ i, ∑ j, (∫ (y : Space × Space), U y * ((F i) y.1 * (G i) y.2 * ((F j) y.1 * (G j) y.2))) * (vi (κ σ τ i)) (κ σ τ j) ≤ …
  simp only [e, ← mul_sum] at this
  --> this : 2 * (↑n.factorial * ∑ i, (vi (((an τ) (G i)) (((an σ) (F i)) Ψ))) (κ σ τ i)) - … ≤ …
  rw [le_div_iff₀ (by positivity)]; /-> ⊢ (… - …) * ↑n.factorial ≤ ∫ (p : (Space × Space) × Cf n), … -/ linarith
end S
end
noncomputable section
namespace S
open MeasureTheory Real Finset
variable {n : ℕ}
def zp (r : Fin n → Space) (s : Fin n → Fin 2) : Cf n := fun i => (r i, s i)
def cp (Ψ : Cf n → ℝ) (s : Fin n → Fin 2) (r : Fin n → Space) : ℝ := Ψ (zp r s)
def Sm (Ψ : Cf n → ℝ) : Prop := ∀ s, ContDiff ℝ (⊤ : ℕ∞) (cp Ψ s)
def pd (Ψ : Cf n → ℝ) (i : Fin n) (k : Fin 3) (x : Cf n) : ℝ := fderiv ℝ (fun y => Ψ (Function.update x i (y, (x i).2))) (x i).1 (ek k)
lemma pd_cp {Ψ : Cf n → ℝ} (h : Sm Ψ) (s r i k) : fderiv ℝ (cp Ψ s) r (Pi.single i (EuclideanSpace.single k 1)) = pd Ψ i k (zp r s) := by
  have e : (fun y => Ψ (Function.update (zp r s) i (y, s i))) = cp Ψ s ∘ Function.update r i := by
    funext y; simp only [Function.comp, cp]; congr 1; funext j; /-> y : Space;  j : Fin n  ⊢ Function.update (zp r s) i (y, s i) j = zp (Function.update r i y) s j -/ by_cases h : j = i <;> simp [zp, h]
  have := (((h s).differentiable (by simp) _).hasFDerivAt.comp (r i) (hasFDerivAt_update r (i := i) (r i))).fderiv
  --> this : fderiv ℝ (cp Ψ s ∘ Function.update r i) (r i) = fderiv ℝ (cp Ψ s) (Function.update r i (r i)) ∘SL ContinuousLinearMap.pi (Pi.single i (ContinuousLinearMap.id ℝ Space))
  change _ = fderiv ℝ (fun y => Ψ (Function.update (zp r s) i (y, s i))) (r i) (ek k)
  --> ⊢ … = (fderiv ℝ (fun y => Ψ (Function.update (zp r s) i (y, s i))) (r i)) (ek k)
  rw [e, this]; simp only [Function.update_eq_self, ContinuousLinearMap.comp_apply]; congr 1; funext j
  --> j : Fin n
  --> ⊢ Pi.single i (EuclideanSpace.single k 1) j = (ContinuousLinearMap.pi (Pi.single i (ContinuousLinearMap.id ℝ Space))) (ek k) j
  by_cases h : j = i <;> simp [h, ek]
lemma V.perm (Ψ : V n) (σ : Equiv.Perm (Fin n)) : (∀ x, Ψ.f (x ∘ σ) = Ψ.f x) ∨ ∀ x, Ψ.f (x ∘ σ) = -Ψ.f x := by
  induction σ using Equiv.Perm.swap_induction_on with
  --> ⊢ (∀ (x : Fin n → X), Ψ.f (x ∘ ⇑1) = Ψ.f x) ∨ ∀ (x : Fin n → X), Ψ.f (x ∘ ⇑1) = -Ψ.f x
  | one => simp
  --> i j : Fin n;  h : i ≠ j
  --> ih : (∀ (x : Fin n → X), Ψ.f (x ∘ ⇑σ) = Ψ.f x) ∨ ∀ (x : Fin n → X), Ψ.f (x ∘ ⇑σ) = -Ψ.f x
  --> ⊢ (∀ (x : Fin n → X), Ψ.f (x ∘ ⇑(Equiv.swap i j * σ)) = Ψ.f x) ∨ ∀ (x : Fin n → X), Ψ.f (x ∘ ⇑(Equiv.swap i j * σ)) = -Ψ.f x
  | swap_mul σ i j h ih => rcases ih with a | a <;> simp [← Function.comp_assoc, a, Ψ.anti i j h]
lemma V.perm_sq (Ψ : V n) (σ : Equiv.Perm (Fin n)) (x) : Ψ.f (x ∘ σ) ^ 2 = Ψ.f x ^ 2 := by rcases Ψ.perm σ with a | a <;> simp [a]
lemma pd_perm (Ψ : V n) (σ : Equiv.Perm (Fin n)) (i k x) : pd Ψ.f i k (x ∘ σ) ^ 2 = pd Ψ.f (σ i) k x ^ 2 := by
  simp only [pd, ← Function.update_comp_eq_of_injective _ σ.injective]
  --> ⊢ (fderiv ℝ (fun y => Ψ.f (Function.update x (σ i) (y, ((x ∘ ⇑σ) i).2) ∘ ⇑σ)) ((x ∘ ⇑σ) i).1) (ek k) ^ 2 = (fderiv ℝ (fun y => Ψ.f (Function.update x (σ i) (y, (x (σ i)).2))) (x (σ i)).1) (ek k) ^ 2
  rcases Ψ.perm σ with a | a <;> simp only [a] <;> simp
lemma perm_emb {Y} [MeasureSpace Y] [SigmaFinite (volume : Measure Y)] (σ : Equiv.Perm (Fin n)) (F : (Fin n → Y) → ℝ) :
    (Integrable F → Integrable fun x : Fin n → Y => F (x ∘ σ)) ∧ ∫ x : Fin n → Y, F (x ∘ σ) = ∫ x, F x := by
  have h := (volume_measurePreserving_piCongrLeft (fun _ : Fin n => Y) σ).symm
  exact ⟨fun a => h.integrable_comp_of_integrable a, h.integral_comp' F⟩
def HI (F : Cf n → ℝ) (c : ℝ) : Prop := Integrable F ∧ ∫ x, F x = n.factorial * c
lemma HI.add {F G : Cf n → ℝ} {a b} (h : HI F a) (k : HI G b) : HI (fun x => F x + G x) (a + b) :=
  ⟨h.1.add k.1, by rw [integral_add h.1 k.1, h.2, k.2, mul_add]⟩
lemma HI.smul {F : Cf n → ℝ} {a} (h : HI F a) (c) : HI (fun x => c * F x) (c * a) :=
  ⟨h.1.const_mul c, by rw [integral_const_mul, h.2]; /-> ⊢ c * (↑n.factorial * a) = ↑n.factorial * (c * a) -/ ring⟩
lemma HI.zero (Ψ : V n) : HI (fun x => Ψ.f x ^ 2) (vi Ψ Ψ) := by simp only [sq]; /-> ⊢ HI (fun x => Ψ.f x * Ψ.f x) ((vi Ψ) Ψ) -/ exact ⟨Ψ.int Ψ, vi_int ..⟩
lemma HI.one (F : Fin (n + 1) → Cf (n + 1) → ℝ) (h : Integrable (F 0)) (e : ∀ (σ : Equiv.Perm _) x, F 0 (x ∘ σ) = F (σ 0) x) :
    HI (fun x => ∑ i, F i x) ((∫ x, F 0 x) / n.factorial) := by
  have := fun i => perm_emb (Equiv.swap 0 i) (F 0)
  --> this : ∀ (i : Fin (n + 1)), (Integrable (F 0) volume → Integrable (fun x => F 0 (x ∘ ⇑(Equiv.swap 0 i))) volume) ∧ ∫ (x : Fin (n + 1) → X), F 0 (x ∘ ⇑(Equiv.swap 0 i)) = ∫ (x : Fin (n + 1) → X), F 0 x
  simp only [e, Equiv.swap_apply_left] at this
  --> this : ∀ (i : Fin (n + 1)), (Integrable (F 0) volume → Integrable (fun x => F i x) volume) ∧ ∫ (x : Fin (n + 1) → X), F i x = ∫ (x : Fin (n + 1) → X), F 0 x
  refine ⟨integrable_finset_sum _ fun i _ => (this i).1 h, ?_⟩
  --> ⊢ ∫ (x : Cf (n + 1)), (fun x => ∑ i, F i x) x = ↑(n + 1).factorial * …
  rw [integral_finset_sum _ fun i _ => (this i).1 h, sum_congr rfl fun i _ => (this i).2]; simp [Nat.factorial_succ]; /-> ⊢ (↑n + 1) * ∫ (x : Fin (n + 1) → X), F 0 x = (↑n + 1) * ↑n.factorial * … -/ field_simp
lemma HI.pot {v} (h : Pot v) (Ψ : V (n + 1)) : HI (fun x => ∑ i, v (x i).1 * Ψ.f x ^ 2) (b1 v Ψ) :=
  HI.one (fun i x => v (x i).1 * Ψ.f x ^ 2) (b1_int h Ψ) fun σ x => by simp [Ψ.perm_sq]
lemma HI.two {k} (h : Ker k) (Ψ : V (n + 2)) : HI (fun x => ∑ i, ∑ j ∈ univ.erase i, k ((x i).1, (x j).1) * Ψ.f x ^ 2) (b2 k Ψ) := by
  have : ∀ i : Fin (n + 2), ∀ j ∈ univ.erase i, Integrable (fun x => k ((x i).1, (x j).1) * Ψ.f x ^ 2) ∧ ∫ x, k ((x i).1, (x j).1) * Ψ.f x ^ 2 = n.factorial * b2 k Ψ := by
    intro i j hj
    --> i j : Fin (n + 2);  hj : j ∈ univ.erase i
    have := perm_emb (Equiv.swap 0 i * Equiv.swap 1 (Equiv.swap 0 i j)) fun x => k ((x 0).1, (x 1).1) * Ψ.f x ^ 2
    have e : Equiv.swap 1 (Equiv.swap 0 i j) 0 = 0 := Equiv.swap_apply_of_ne_of_ne (by simp) (by
      --> ⊢ 0 ≠ (Equiv.swap 0 i) j
      rw [Ne, eq_comm, Equiv.swap_apply_eq_iff]; /-> ⊢ ¬j = (Equiv.swap 0 i) 0 -/ simpa using hj)
    simp only [Ψ.perm_sq, Function.comp_apply, Equiv.Perm.mul_apply, e, Equiv.swap_apply_left, Equiv.swap_apply_self] at this
    --> this : (Integrable (fun x => k ((x 0).1, (x 1).1) * Ψ.f x ^ 2) volume → Integrable (fun x => k ((x i).1, (x j).1) * Ψ.f x ^ 2) volume) ∧ ∫ (x : Fin (n + 2) → X), k ((x i).1, (x j).1) * Ψ.f x ^ 2 = ∫ (x : Fin (n + 2) → X), k ((x 0).1, (x 1).1) * Ψ.f x ^ 2
    exact ⟨this.1 (b2_int h Ψ), by rw [this.2, b2]; /-> ⊢ ∫ (x : Fin (n + 2) → X), k ((x 0).1, (x 1).1) * Ψ.f x ^ 2 = ↑n.factorial * ((∫ (x : Cf (n + 2)), k ((x 0).1, (x 1).1) * Ψ.f x ^ 2) / ↑n.factorial) -/ field_simp⟩
  have a := fun i => integrable_finset_sum _ fun j h => (this i j h).1
  --> a : ∀ (i : Fin (n + 2)), Integrable (fun a => ∑ i_1 ∈ univ.erase i, k ((a i).1, (a i_1).1) * Ψ.f a ^ 2) volume
  refine ⟨integrable_finset_sum _ fun i _ => a i, ?_⟩
  --> ⊢ ∫ (x : Cf (n + 2)), … x = ↑(n + 2).factorial * b2 k Ψ
  rw [integral_finset_sum _ fun i _ => a i, sum_congr rfl fun i _ => (integral_finset_sum _ fun j h => (this i j h).1).trans (sum_congr rfl fun j h => (this i j h).2)]
  --> ⊢ ∑ i, ∑ j ∈ univ.erase i, ↑n.factorial * b2 k Ψ = ↑(n + 2).factorial * b2 k Ψ
  simp [Nat.factorial_succ]; /-> ⊢ (↑n + 2) * ((↑n + 1) * (↑n.factorial * b2 k Ψ)) = (↑n + 1 + 1) * ((↑n + 1) * ↑n.factorial) * b2 k Ψ -/ ring
lemma Ker.add {V W} (h : Ker V) (k : Ker W) : Ker fun x => V x + W x := ⟨h.1.add k.1, by simp only [add_mul]; /-> ⊢ Integrable (fun p => V p * (wt p.1 * wt p.2) + W p * (wt p.1 * wt p.2)) volume -/ exact h.2.add k.2⟩
lemma Ker.const (c) : Ker fun _ => c := .bdd measurable_const _ fun _ => le_rfl
lemma ae_ne : ∀ᵐ p : Space × Space, 0 < ‖p.1 - p.2‖ :=
  (Measure.ae_prod_iff_ae_ae (measurableSet_lt measurable_const (by fun_prop))).2 (.of_forall fun x => by simpa only [norm_sub_rev x] using ae_pos x)
lemma Ker.mono {k l} (h : Ker l) (m : Measurable k) (e : ∀ p : Space × Space, 0 < ‖p.1 - p.2‖ → |k p| ≤ l p) : Ker k :=
  ⟨m, h.2.mono' (Measurable.aestronglyMeasurable (by fun_prop)) (ae_ne.mono fun p hp =>
    norm_mul_le_of_le (e p hp) (Real.norm_of_nonneg (mul_pos (wt_pos _) (wt_pos _)).le).le)⟩
lemma b2_le {ι} [Fintype ι] {k : ι → Space × Space → ℝ} {w l} (hk : ∀ i, Ker (k i)) (hw : Ker w) (hl : Ker l)
    (e : ∀ p : Space × Space, 0 < ‖p.1 - p.2‖ → w p + ∑ i, k i p ≤ l p) (Ψ : V (n + 2)) : b2 w Ψ + ∑ i, b2 (k i) Ψ ≤ b2 l Ψ := by
  simp only [b2, ← sum_div, ← add_div]; refine div_le_div_of_nonneg_right ?_ (by positivity)
  --> ⊢ (∫ (x : Cf (n + 2)), w ((x 0).1, (x 1).1) * Ψ.f x ^ 2) + ∑ i, ∫ (x : Cf (n + 2)), k i ((x 0).1, (x 1).1) * Ψ.f x ^ 2 ≤ ∫ (x : Cf (n + 2)), l ((x 0).1, (x 1).1) * Ψ.f x ^ 2
  have a := integrable_finset_sum univ fun i _ => b2_int (hk i) Ψ
  --> a : Integrable (fun a => ∑ i, k i ((a 0).1, (a 1).1) * Ψ.f a ^ 2) volume
  rw [← integral_finset_sum _ fun i _ => b2_int (hk i) Ψ, ← integral_add (b2_int hw Ψ) a]
  --> ⊢ ∫ (a : Cf (n + 2)), w ((a 0).1, (a 1).1) * Ψ.f a ^ 2 + ∑ i, k i ((a 0).1, (a 1).1) * Ψ.f a ^ 2 ≤ …
  obtain ⟨a, b⟩ := int2 ((b2_int hw Ψ).fun_add a); obtain ⟨c, d⟩ := int2 (b2_int hl Ψ)
  --> a : ∀ (σ τ : Fin 2), Integrable (fun p => w ((cs (p.1.1, σ) (cs (p.1.2, τ) p.2) 0).1, (cs (p.1.1, σ) (cs (p.1.2, τ) p.2) 1).1) * Ψ.f (cs (p.1.1, σ) (cs (p.1.2, τ) p.2)) ^ 2 + ∑ i, k i ((cs (p.1.1, σ) (cs (p.1.2, τ) p.2) 0).1, (cs (p.1.1, σ) (cs (p.1.2, τ) p.2) 1).1) * Ψ.f (cs (p.1.1, σ) (cs (p.1.2, τ) p.2)) ^ 2) volume
  --> b : ∫ (z : Cf (n + 2)), w ((z 0).1, (z 1).1) * Ψ.f z ^ 2 + ∑ i, k i ((z 0).1, (z 1).1) * Ψ.f z ^ 2 = ∑ σ, ∑ τ, ∫ (p : (Space × Space) × Cf n), w ((cs (p.1.1, σ) (cs (p.1.2, τ) p.2) 0).1, (cs (p.1.1, σ) (cs (p.1.2, τ) p.2) 1).1) * Ψ.f (cs (p.1.1, σ) (cs (p.1.2, τ) p.2)) ^ 2 + ∑ i, k i ((cs (p.1.1, σ) (cs (p.1.2, τ) p.2) 0).1, (cs (p.1.1, σ) (cs (p.1.2, τ) p.2) 1).1) * Ψ.f (cs (p.1.1, σ) (cs (p.1.2, τ) p.2)) ^ 2
  --> c : ∀ (σ τ : Fin 2), Integrable (fun p => l ((cs (p.1.1, σ) (cs (p.1.2, τ) p.2) 0).1, (cs (p.1.1, σ) (cs (p.1.2, τ) p.2) 1).1) * Ψ.f (cs (p.1.1, σ) (cs (p.1.2, τ) p.2)) ^ 2) volume
  --> d : ∫ (z : Cf (n + 2)), l ((z 0).1, (z 1).1) * Ψ.f z ^ 2 = ∑ σ, ∑ τ, ∫ (p : (Space × Space) × Cf n), l ((cs (p.1.1, σ) (cs (p.1.2, τ) p.2) 0).1, (cs (p.1.1, σ) (cs (p.1.2, τ) p.2) 1).1) * Ψ.f (cs (p.1.1, σ) (cs (p.1.2, τ) p.2)) ^ 2
  rw [b, d]; refine sum_le_sum fun σ _ => sum_le_sum fun τ _ => integral_mono_ae (a σ τ) (c σ τ) ?_
  --> σ : Fin 2;  x✝¹ : σ ∈ univ;  τ : Fin 2;  x✝ : τ ∈ univ  ⊢ (long)
  filter_upwards [Measure.quasiMeasurePreserving_fst.ae ae_ne] with p hp
  --> p : (Space × Space) × Cf n;  hp : 0 < ‖p.1.1 - p.1.2‖
  --> ⊢ w ((cs (p.1.1, σ) (cs (p.1.2, τ) p.2) 0).1, (cs (p.1.1, σ) (cs (p.1.2, τ) p.2) 1).1) * Ψ.f (cs (p.1.1, σ) (cs (p.1.2, τ) p.2)) ^ 2 + ∑ i, k i ((cs (p.1.1, σ) (cs (p.1.2, τ) p.2) 0).1, (cs (p.1.1, σ) (cs (p.1.2, τ) p.2) 1).1) * Ψ.f (cs (p.1.1, σ) (cs (p.1.2, τ) p.2)) ^ 2 ≤ l ((cs (p.1.1, σ) (cs (p.1.2, τ) p.2) 0).1, (cs (p.1.1, σ) (cs (p.1.2, τ) p.2) 1).1) * Ψ.f (cs (p.1.1, σ) (cs (p.1.2, τ) p.2)) ^ 2
  rw [← sum_mul, ← add_mul]; /-> ⊢ (… + ∑ i, …) * … ≤ … -/ exact mul_le_mul_of_nonneg_right (e p.1 hp) (sq_nonneg _)

def kd (Ψ : V n) (i : Fin n) (x : Cf n) : ℝ := ∑ k, pd Ψ.f i k x ^ 2 / 2
def KE (Ψ : V (n + 1)) : ℝ := (∫ x, kd Ψ 0 x) / n.factorial
def vn (l : List (ℝ × Space)) (y : Space) : ℝ := -(l.map fun n => n.1 / ‖y - n.2‖).sum
lemma vn_pot (l) : Pot (vn l) := by
  induction l with
  --> ⊢ Pot (vn [])
  | nil => convert Pot.const 0; /-> x✝ : Space  ⊢ vn [] x✝ = 0 -/ simp [vn]
  --> a : ℝ × Space;  ih : Pot (vn l)  ⊢ Pot (vn (a :: l))
  | cons a l ih => convert ih.sub ((Pot.inv a.2).smul a.1) using 2; simp [vn]; /-> x✝ : Space  ⊢ -(List.map (fun n => n.1 / ‖x✝ - n.2‖) l).sum + -(a.1 / ‖x✝ - a.2‖) = -(List.map (fun n => n.1 / ‖x✝ - n.2‖) l).sum - a.1 * ‖x✝ - a.2‖⁻¹ -/ ring
def En (l : List (ℝ × Space)) (Ψ : V (n + 2)) : ℝ := KE Ψ + b1 (vn l) Ψ + 1/2 * b2 kc Ψ
def s0 (up : ℕ) (i : Fin n) : Fin 2 := if i.val < up then 0 else 1
lemma cp_int {F : Cf n → ℝ} (h : Integrable F) : (∀ s, Integrable (cp F s)) ∧ ∫ x, F x = ∑ s, ∫ r, cp F s r := by
  obtain ⟨a, b⟩ := mp_int (volume_measurePreserving_arrowProdEquivProdArrow Space (Fin 2) (Fin n)).symm h
  --> a : Integrable (fun y => F ((MeasurableEquiv.arrowProdEquivProdArrow Space (Fin 2) (Fin n)).symm y)) volume
  --> b : ∫ (y : (Fin n → Space) × (Fin n → Fin 2)), F ((MeasurableEquiv.arrowProdEquivProdArrow Space (Fin 2) (Fin n)).symm y) = ∫ (z : Fin n → Space × Fin 2), F z
  have e : (volume : Measure (Fin n → Fin 2)) = Measure.count := Measure.ext_of_singleton fun s => by
    --> s : Fin n → Fin 2  ⊢ volume {s} = Measure.count {s}
    have : (volume : Measure (Fin 2)) = Measure.count := rfl
    rw [volume_pi, Measure.pi_singleton]; /-> ⊢ ∏ i, volume {s i} = Measure.count {s} -/ simp [this]
  rw [Measure.volume_eq_prod, e] at a b
  --> a : Integrable … (volume.prod Measure.count)
  --> b : ∫ (y : (Fin n → Space) × (Fin n → Fin 2)), … ∂volume.prod Measure.count = ∫ (z : Fin n → Space × Fin 2), F z
  refine ⟨Measure.ae_count_iff.1 (Integrable.prod_left_ae a), ?_⟩
  --> ⊢ ∫ (x : Cf n), F x = ∑ s, ∫ (r : Fin n → Space), cp F s r
  rw [← b, integral_prod_symm _ a]; /-> ⊢ ∫ (y : Fin n → Fin 2), ∫ (x : Fin n → Space), F ((MeasurableEquiv.arrowProdEquivProdArrow Space (Fin 2) (Fin n)).symm (x, y)) ∂Measure.count = … -/ exact integral_count _
lemma pair_sum (r : Fin n → Space) : ∑ i, ∑ j ∈ univ.erase i, kc (r i, r j) = ∑ i, ∑ j, kc (r i, r j) := by simp [kc]
lemma pair_half (r : Fin n → Space) : ∑ i, ∑ j, kc (r i, r j) = 2 * ∑ i, ∑ j ∈ Iio i, 1 / ‖r i - r j‖ := by
  simp only [← filter_gt_eq_Iio, sum_filter, two_mul]
  --> ⊢ ∑ i, ∑ j, kc (r i, r j) = (∑ x, ∑ a, if a < x then 1 / ‖r x - r a‖ else 0) + ∑ x, ∑ a, if a < x then 1 / ‖r x - r a‖ else 0
  conv_rhs => rhs; rw [sum_comm]
  --> ⊢ ∑ i, ∑ j, kc (r i, r j) = … + ∑ y, ∑ x, if y < x then 1 / ‖r x - r y‖ else 0
  simp only [← sum_add_distrib]; refine sum_congr rfl fun i _ => sum_congr rfl fun j _ => ?_
  --> i : Fin n;  x✝¹ : i ∈ univ;  j : Fin n;  x✝ : j ∈ univ
  --> ⊢ kc (r i, r j) = (if j < i then 1 / ‖r i - r j‖ else 0) + if i < j then 1 / ‖r j - r i‖ else 0
  rcases lt_trichotomy i j with h | h | h
  --> h : i < j
  · simp [kc, h, h.not_gt, norm_sub_rev]
  --> h : i = j
  · simp [kc, h]
  --> h : j < i
  · simp [kc, h, h.not_gt]
lemma en_eq (l up) (Ψ : V (n + 2)) (sm : Sm Ψ.f) (ki : Integrable (kd Ψ 0))
    (su : ∀ r s, Ψ.f (zp r s) ≠ 0 → ∃ σ : Equiv.Perm _, s ∘ σ = s0 up) (E : ℝ) {ψ} (hψ : ψ = cp Ψ.f (s0 up)) :
    Integrable (kinetic (fun _ => 1) ψ) ∧ Integrable (fun r => ψ r ^ 2) ∧ Integrable (fun r => (molecule (n + 2) up l).potential r * ψ r ^ 2) ∧
    ∃ m > 0, m * ((molecule (n + 2) up l).energy ψ - E * ∫ r, ψ r ^ 2) = En l Ψ + (nuclearRepulsion l - E) * vi Ψ Ψ := by
  have h1 : HI _ (KE Ψ) := HI.one (kd Ψ) ki fun σ x => by simp only [kd, pd_perm]
  --> h1 : HI (fun x => ∑ i, kd Ψ i x) (KE Ψ)
  let W := fun x : Cf (n + 2) => ∑ i, vn l (x i).1 + 1/2 * ∑ i, ∑ j, kc ((x i).1, (x j).1) + nuclearRepulsion l
  have h2 : HI (fun x => W x * Ψ.f x ^ 2) (b1 (vn l) Ψ + 1/2 * b2 kc Ψ + nuclearRepulsion l * vi Ψ Ψ) := by
    convert ((HI.pot (vn_pot l) Ψ).add ((HI.two Ker.kc Ψ).smul (1/2))).add ((HI.zero Ψ).smul (nuclearRepulsion l)) using 2 with x
    --> x : Cf (n + 2)
    --> ⊢ W x * Ψ.f x ^ 2 = ∑ i, vn l (x i).1 * Ψ.f x ^ 2 + 1 / 2 * ∑ i, ∑ j ∈ univ.erase i, kc ((x i).1, (x j).1) * Ψ.f x ^ 2 + nuclearRepulsion l * Ψ.f x ^ 2
    simp only [← sum_mul, W, pair_sum fun i => (x i).1]; /-> ⊢ (∑ i, vn l (x i).1 + 1 / 2 * ∑ i, ∑ j, kc ((x i).1, (x j).1) + nuclearRepulsion l) * Ψ.f x ^ 2 = (∑ i, vn l (x i).1) * Ψ.f x ^ 2 + 1 / 2 * ((∑ i, ∑ j, kc ((x i).1, (x j).1)) * Ψ.f x ^ 2) + nuclearRepulsion l * Ψ.f x ^ 2 -/ ring
  have e1 : kinetic (fun _ => 1) ψ = cp (fun x => ∑ i, kd Ψ i x) (s0 up) := by
    funext r; simp only [kinetic, hψ, pd_cp sm, mul_one]; /-> r : Fin (n + 2) → Space  ⊢ ∑ x, ∑ x_1, pd Ψ.f x x_1 (zp r (s0 up)) ^ 2 / 2 = cp (fun x => ∑ i, kd Ψ i x) (s0 up) r -/ rfl
  --> e1 : kinetic (fun x => 1) ψ = cp (fun x => ∑ i, kd Ψ i x) (s0 up)
  have e2 : (fun r => (molecule (n + 2) up l).potential r * ψ r ^ 2) = cp (fun x => W x * Ψ.f x ^ 2) (s0 up) := by
    funext r; simp only [hψ, cp]; congr 1
    --> r : Fin (n + 2) → Space  ⊢ (molecule (n + 2) up l).potential r = W (zp r (s0 up))
    simp only [molecule, coulomb, W, zp, pair_half, vn, sum_sub_distrib, sum_neg_distrib]; /-> ⊢ ∑ x, ∑ j < x, 1 / ‖r x - r j‖ - ∑ x, (List.map (fun n => n.1 / ‖r x - n.2‖) l).sum + nuclearRepulsion l = -∑ x, (List.map (fun n => n.1 / ‖r x - n.2‖) l).sum + 1 / 2 * (2 * ∑ x, ∑ j < x, 1 / ‖r x - r j‖) + nuclearRepulsion l -/ ring
  have i1 := (cp_int h1.1).1 (s0 up); have i2 := (cp_int h2.1).1 (s0 up); have i3 := (cp_int (HI.zero Ψ).1).1 (s0 up)
  --> i1 : Integrable (cp (fun x => ∑ i, kd Ψ i x) (s0 up)) volume
  --> i2 : Integrable (cp (fun x => W x * Ψ.f x ^ 2) (s0 up)) volume
  --> i3 : Integrable (cp (fun x => Ψ.f x ^ 2) (s0 up)) volume
  refine ⟨e1 ▸ i1, hψ ▸ i3, e2 ▸ i2, ?_⟩
  --> ⊢ ∃ m > 0, m * ((molecule (n + 2) up l).energy ψ - E * ∫ (r : Fin (n + 2) → Space), ψ r ^ 2) = En l Ψ + (nuclearRepulsion l - E) * (vi Ψ) Ψ
  let F := fun x => ∑ i, kd Ψ i x + W x * Ψ.f x ^ 2 + -E * Ψ.f x ^ 2
  have h : HI F _ := (h1.add h2).add ((HI.zero Ψ).smul (-E))
  --> h : HI F (KE Ψ + (b1 (vn l) Ψ + 1 / 2 * b2 kc Ψ + nuclearRepulsion l * (vi Ψ) Ψ) + -E * (vi Ψ) Ψ)
  have e3 : (molecule (n + 2) up l).energy ψ - E * ∫ r, ψ r ^ 2 = ∫ r, cp F (s0 up) r := by
    refine Eq.trans ?_ (integral_add (i1.fun_add i2) (i3.const_mul (-E))).symm
    --> ⊢ … = ∫ (a : Fin (n + 1 + 1) → Space), cp (fun x => ∑ i, kd Ψ i x) (s0 up) a + cp (fun x => W x * Ψ.f x ^ 2) (s0 up) a ∂volume + ∫ (a : Fin (n + 1 + 1) → Space), -E * cp (fun x => Ψ.f x ^ 2) (s0 up) a ∂volume
    rw [← e1, ← e2, integral_const_mul, neg_mul, hψ]; /-> ⊢ (molecule (n + 2) up l).energy (cp Ψ.f (s0 up)) - E * ∫ (r : Fin (n + 2) → Space), cp Ψ.f (s0 up) r ^ 2 = ∫ (a : Fin (n + 1 + 1) → Space), kinetic (fun x => 1) (cp Ψ.f (s0 up)) a + (fun r => (molecule (n + 2) up l).potential r * cp Ψ.f (s0 up) r ^ 2) a ∂volume + -(E * ∫ (a : Fin (n + 1 + 1) → Space), cp (fun x => Ψ.f x ^ 2) (s0 up) a ∂volume) -/ rfl
  have hF : ∀ (σ : Equiv.Perm (Fin (n + 2))) x, F (x ∘ σ) = F x := fun σ x => by
    --> σ : Equiv.Perm (Fin (n + 2));  x : Fin (n + 2) → X  ⊢ F (x ∘ ⇑σ) = F x
    simp only [F, W, kd, pd_perm, Ψ.perm_sq, Function.comp_apply]
    --> ⊢ ∑ x_1, ∑ x_2, pd Ψ.f (σ x_1) x_2 x ^ 2 / 2 + (∑ x_1, vn l (x (σ x_1)).1 + 1 / 2 * ∑ x_1, ∑ x_2, kc ((x (σ x_1)).1, (x (σ x_2)).1) + nuclearRepulsion l) * Ψ.f x ^ 2 + -E * Ψ.f x ^ 2 = ∑ i, ∑ k, pd Ψ.f i k x ^ 2 / 2 + (∑ i, vn l (x i).1 + 1 / 2 * ∑ i, ∑ j, kc ((x i).1, (x j).1) + nuclearRepulsion l) * Ψ.f x ^ 2 + -E * Ψ.f x ^ 2
    rw [Equiv.sum_comp σ fun i => ∑ k, pd Ψ.f i k x ^ 2 / 2, Equiv.sum_comp σ fun i => vn l (x i).1, Equiv.sum_comp σ fun i => ∑ j, kc ((x i).1, (x (σ j)).1),
      sum_congr rfl fun i _ => Equiv.sum_comp σ fun j => kc ((x i).1, (x j).1)]
  have : ∀ s, ∃ m : ℝ, 0 ≤ m ∧ (s = s0 up → 0 < m) ∧ ∫ r, cp F s r = m * ∫ r, cp F (s0 up) r := by
    intro s; by_cases hs : ∃ σ : Equiv.Perm _, s ∘ σ = s0 up
    --> s : Fin (n + 2) → Fin 2;  hs : ∃ σ, s ∘ ⇑σ = s0 up
    · obtain ⟨σ, hs⟩ := hs
      --> σ : Equiv.Perm (Fin (n + 2));  hs : s ∘ ⇑σ = s0 up
      refine ⟨1, by simp, by simp, ?_⟩
      --> ⊢ ∫ (r : Fin (n + 2) → Space), cp F s r = 1 * ∫ (r : Fin (n + 2) → Space), cp F (s0 up) r
      rw [one_mul, ← (perm_emb σ (cp F (s0 up))).2, ← hs]; /-> ⊢ ∫ (r : Fin (n + 2) → Space), cp F s r = ∫ (x : Fin (n + 2) → Space), cp F (s ∘ ⇑σ) (x ∘ ⇑σ) -/ exact integral_congr_ae (.of_forall fun r => (hF σ (zp r s)).symm)
    --> s : Fin (n + 2) → Fin 2;  hs : ¬∃ σ, s ∘ ⇑σ = s0 up
    · refine ⟨0, le_rfl, fun h => (hs ⟨1, h⟩).elim, ?_⟩
      --> ⊢ ∫ (r : Fin (n + 2) → Space), cp F s r = 0 * ∫ (r : Fin (n + 2) → Space), cp F (s0 up) r
      have z : ∀ r, Ψ.f (zp r s) = 0 := fun r => by_contra fun h => hs (su r s h)
      have z' : cp Ψ.f s = fun _ => 0 := funext z
      --> z' : cp Ψ.f s = fun x => 0
      simp [cp, F, kd, ← pd_cp sm, z, z']
  choose m m0 m1 m2 using this
  --> m : (Fin (n + 2) → Fin 2) → ℝ;  m0 : ∀ (s : Fin (n + 2) → Fin 2), 0 ≤ m s
  --> m1 : ∀ (s : Fin (n + 2) → Fin 2), s = s0 up → 0 < m s
  --> m2 : ∀ (s : Fin (n + 2) → Fin 2), ∫ (r : Fin (n + 2) → Space), cp F s r = m s * ∫ (r : Fin (n + 2) → Space), cp F (s0 up) r
  refine ⟨(∑ s, m s) / (n + 2).factorial, div_pos (sum_pos' (fun s _ => m0 s) ⟨_, mem_univ _, m1 _ rfl⟩) (by positivity), ?_⟩
  --> ⊢ (∑ s, m s) / ↑(n + 2).factorial * … = …
  rw [e3, div_mul_eq_mul_div, sum_mul, ← sum_congr rfl fun s _ => m2 s, ← (cp_int h.1).2, h.2, En]; field_simp; /-> ⊢ KE Ψ * 2 + (b1 (vn l) Ψ * 2 + b2 kc Ψ + 2 * nuclearRepulsion l * (vi Ψ) Ψ) + -(2 * (vi Ψ) Ψ * E) = 2 * (KE Ψ + b1 (vn l) Ψ) + b2 kc Ψ + 2 * (vi Ψ) Ψ * (nuclearRepulsion l - E) -/ ring

def Sl (Ψ : V (n + 1)) (φ : Fin 2 → Cf n → H) : Prop := ∀ σ x y, Ψ.f (cs (y, σ) x) = φ σ x y
lemma Sl.pd {Ψ : V (n + 1)} {φ} (h : Sl Ψ φ) (k σ x y) : pd Ψ.f 0 k (cs (y, σ) x) = dd k (φ σ x) y := by
  have : ∀ z, Function.update (cs (y, σ) x) 0 z = cs z x := fun z => by simp [cs]
  simp only [S.pd, this, cs_zero, h σ x, dd_ap]
def Av (φ : Fin 2 → Cf n → H) (Q : H → ℝ) (c : ℝ) : Prop := (∀ σ, Integrable fun x => Q (φ σ x)) ∧ (∑ σ, ∫ x, Q (φ σ x)) / n.factorial = c
def ga (Ψ : V (n + 1)) : H →ₗ[ℝ] H →ₗ[ℝ] ℝ := ∑ σ, vi.compl₁₂ ((an σ).flip Ψ) ((an σ).flip Ψ)
lemma ga_ap (Ψ : V (n + 1)) (f h) : ga Ψ f h = ∑ σ, vi (an σ f Ψ) (an σ h Ψ) := by simp [ga]
section
variable {φ : Fin 2 → Cf n → H} {Ψ : V (n + 1)}
lemma Av.add {Q R a b} (h : Av φ Q a) (k : Av φ R b) : Av φ (fun f => Q f + R f) (a + b) :=
  ⟨fun σ => (h.1 σ).add (k.1 σ), by simp only [integral_add (h.1 _) (k.1 _), sum_add_distrib, add_div, h.2, k.2]⟩
lemma Av.smul {Q a} (h : Av φ Q a) (c) : Av φ (fun f => c * Q f) (c * a) :=
  ⟨fun σ => (h.1 σ).const_mul c, by simp only [integral_const_mul, ← mul_sum, mul_div_assoc, h.2]⟩
lemma Av.sum {ι} (s : Finset ι) {Q : ι → H → ℝ} {a : ι → ℝ} (h : ∀ i, Av φ (Q i) (a i)) : Av φ (fun f => ∑ i ∈ s, Q i f) (∑ i ∈ s, a i) := by
  classical
  induction s using Finset.induction_on with
  --> ⊢ Av φ (fun f => ∑ i ∈ ∅, Q i f) (∑ i ∈ ∅, a i)
  | empty => simp [Av]
  --> i : ι;  hi : i ∉ s;  ih : Av φ (fun f => ∑ i ∈ s, Q i f) (∑ i ∈ s, a i)
  --> ⊢ Av φ (fun f => ∑ i ∈ insert i s, Q i f) (∑ i ∈ insert i s, a i)
  | insert i s hi ih => simpa only [sum_insert hi] using (h i).add ih
lemma Av.nn {Q a} (h : Av φ Q a) (k : ∀ f, 0 ≤ Q f) : 0 ≤ a :=
  h.2 ▸ div_nonneg (sum_nonneg fun _ _ => integral_nonneg fun _ => k _) (by positivity)
lemma Av.of {F : Cf (n + 1) → ℝ} (h : Integrable F) {Q : H → ℝ} (e : ∀ σ x, Q (φ σ x) = ∫ y, F (cs (y, σ) x)) : Av φ Q ((∫ x, F x) / n.factorial) := by
  obtain ⟨a, b⟩ := int1 h
  --> a : ∀ (σ : Fin 2), Integrable (fun p => F (cs (p.1, σ) p.2)) volume
  --> b : ∫ (z : Cf (n + 1)), F z = ∑ σ, ∫ (p : Space × Cf n), F (cs (p.1, σ) p.2)
  simp only [Av, e, b]
  --> ⊢ (∀ (σ : Fin 2), Integrable (fun x => ∫ (y : Space), F (cs (y, σ) x)) volume) ∧ (∑ x, ∫ (x_1 : Cf n) (y : Space), F (cs (y, x) x_1)) / ↑n.factorial = (∑ σ, ∫ (p : Space × Cf n), F (cs (p.1, σ) p.2)) / ↑n.factorial
  exact ⟨fun σ => Integrable.integral_prod_right (a σ), by congr 1; /-> ⊢ ∑ x, ∫ (x_1 : Cf n) (y : Space), F (cs (y, x) x_1) = ∑ σ, ∫ (p : Space × Cf n), F (cs (p.1, σ) p.2) -/ exact sum_congr rfl fun σ _ => (integral_prod_symm _ (a σ)).symm⟩
lemma Sl.ke (h : Sl Ψ φ) (i : Integrable (kd Ψ 0)) : Av φ (fun f => ke f f) (KE Ψ) := .of i fun σ x => by
  --> ⊢ (S.ke (φ σ x)) (φ σ x) = ∫ (y : Space), kd Ψ 0 (cs (y, σ) x)
  simp only [kd, h.pd, ← sum_div, integral_div, sq, ke_ap, ip_ap]; rw [integral_finset_sum _ fun _ _ => ip_int ..]; /-> ⊢ 1 / 2 * ∑ x_1, ∫ (x_2 : Space), ((dd x_1) (φ σ x)) x_2 * ((dd x_1) (φ σ x)) x_2 = (∑ i, ∫ (a : Space), ((dd i) (φ σ x)) a * ((dd i) (φ σ x)) a) / 2 -/ ring
lemma Sl.pot (h : Sl Ψ φ) {v} (hv : Pot v) : Av φ (fun f => pot v (mul f f)) (b1 v Ψ) := .of (b1_int hv Ψ) fun σ x => by
  --> ⊢ (S.pot v) ((mul (φ σ x)) (φ σ x)) = ∫ (y : Space), v (cs (y, σ) x 0).1 * Ψ.f (cs (y, σ) x) ^ 2
  simp [pot_ap hv, h σ x, sq]
lemma Sl.ga (h : Sl Ψ φ) (a b) : Av φ (fun f => ip f a * ip f b) (ga Ψ a b) := by
  have : ∀ σ x a, ip (φ σ x) a = (an σ a Ψ).f x := fun σ x a => by simp [an_f, h σ x, ip_ap]
  simp only [Av, this, ga_ap, vi_ap, sum_div, V.int]; /-> ⊢ (∀ (σ : Fin 2), True) ∧ True -/ simp
end
lemma dec_of_cp {F : Cf n → ℝ} (c : ∀ s, Continuous (cp F s)) (k : ∀ s, HasCompactSupport (cp F s)) : Dec F := by
  refine ⟨(measurable_from_prod_countable_left (f := fun p : _ × _ => cp F p.2 p.1) fun s => (c s).measurable).comp
    (MeasurableEquiv.arrowProdEquivProdArrow Space (Fin 2) (Fin n)).measurable, ?_⟩
  --> ⊢ ∃ C, ∀ (x : Cf n), |F x| ≤ C * WW x
  have : ∀ s, ∃ C, ∀ r, ‖cp F s r * (WW (zp r s))⁻¹‖ ≤ C := fun s =>
    ((c s).mul (Continuous.inv₀ (f := fun r => WW (zp r s)) (by simp only [WW, zp]; fun_prop) fun r => (WW_pos _).ne')).bounded_above_of_compact_support (k s).mul_right
  choose C hC using this
  --> C : (Fin n → Fin 2) → ℝ
  --> hC : ∀ (s : Fin n → Fin 2) (r : Fin n → Space), ‖cp F s r * (WW (zp r s))⁻¹‖ ≤ C s
  obtain ⟨D, hD⟩ := Finite.exists_le C
  --> D : ℝ;  hD : ∀ (i : Fin n → Fin 2), C i ≤ D
  refine ⟨D, fun x => ?_⟩
  --> x : Cf n  ⊢ |F x| ≤ D * WW x
  have : |F x * (WW x)⁻¹| ≤ D := (hC (fun i => (x i).2) fun i => (x i).1).trans (hD _)
  rwa [abs_mul, abs_inv, abs_of_pos (WW_pos x), mul_inv_le_iff₀ (WW_pos x)] at this
lemma pauli_perm {up ψ} (h : Pauli (N := n) up ψ) (σ : Equiv.Perm (Fin n)) (hs : s0 up ∘ σ = s0 up) (r) : (σ.sign : ℤ) * ψ (r ∘ σ) = ψ r := by
  induction hc : σ.support.card using Nat.strong_induction_on generalizing σ r with
  | _ c ih =>
  --> c : ℕ
  --> ih : ∀ m < c, ∀ (σ : Equiv.Perm (Fin n)), s0 up ∘ ⇑σ = s0 up → ∀ (r : Fin n → Space), #σ.support = m → ↑↑(Equiv.Perm.sign σ) * ψ (r ∘ ⇑σ) = ψ r
  --> hc : #σ.support = c
  by_cases h1 : σ = 1
  --> h1 : σ = 1
  · simp [h1]
  --> h1 : ¬σ = 1
  obtain ⟨i, hi⟩ : ∃ i, σ i ≠ i := by contrapose! h1; /-> h1 : ∀ (i : Fin n), σ i = i  ⊢ σ = 1 -/ exact Equiv.ext h1
  have e : s0 up (σ i) = s0 up i := congrFun hs i
  have e2 : s0 up ∘ Equiv.swap i (σ i) = s0 up := by funext j; simp only [Function.comp, Equiv.swap_apply_def]; /-> j : Fin n  ⊢ s0 up (if j = i then σ i else if j = σ i then i else j) = s0 up j -/ split_ifs <;> simp [*]
  have := ih _ (hc ▸ Equiv.Perm.card_support_swap_mul hi) (Equiv.swap i (σ i) * σ) (by rw [Equiv.Perm.coe_mul, ← Function.comp_assoc, e2, hs]) (r ∘ Equiv.swap i (σ i)) rfl
  --> this : ↑↑(Equiv.Perm.sign (Equiv.swap i (σ i) * σ)) * ψ ((r ∘ ⇑(Equiv.swap i (σ i))) ∘ ⇑(Equiv.swap i (σ i) * σ)) = ψ (r ∘ ⇑(Equiv.swap i (σ i)))
  rw [h i (σ i) hi.symm (by unfold s0 at e; split_ifs at e <;> omega)] at this
  --> this : ↑↑(Equiv.Perm.sign (Equiv.swap i (σ i) * σ)) * ψ ((r ∘ ⇑(Equiv.swap i (σ i))) ∘ ⇑(Equiv.swap i (σ i) * σ)) = -ψ r
  simpa [Function.comp_def, hi.symm] using this
lemma en_smul (S : Particles n) {ψ} (h : Differentiable ℝ ψ) (c : ℝ) : S.energy (fun x => c * ψ x) = c ^ 2 * S.energy ψ := by
  simp only [Particles.energy, ← integral_const_mul, kinetic, fderiv_const_mul (h _), ContinuousLinearMap.smul_apply, smul_eq_mul, mul_pow, mul_div_assoc, ← mul_sum]
  congr 1; ext; ring
lemma lower (l up) (E : ℝ) (H : ∀ (Ψ : V (n + 2)) φ, Sl Ψ φ → Integrable (kd Ψ 0) → 0 ≤ En l Ψ + (nuclearRepulsion l - E) * vi Ψ Ψ)
    {ψ} (h : (molecule (n + 2) up l).IsState ψ) : E ≤ (molecule (n + 2) up l).energy ψ := by
  obtain ⟨h1, h2, h3, h4⟩ := h
  --> h1 : ContDiff ℝ (↑⊤) ψ;  h2 : HasCompactSupport ψ;  h3 : (molecule (n + 2) up l).Allowed ψ
  --> h4 : ∫ (x : Fin (n + 2) → Space), ψ x ^ 2 = 1
  let w := fun (s : Fin (n + 2) → Fin 2) (σ : Equiv.Perm (Fin (n + 2))) => if s ∘ σ = s0 up then (1:ℝ) else 0
  let F := fun x : Cf (n + 2) => ∑ σ, w (Prod.snd ∘ x) σ * ((σ.sign : ℤ) * ψ (Prod.fst ∘ x ∘ σ))
  have e : ∀ s, cp F s = fun r => ∑ σ, w s σ * ((σ.sign : ℤ) * ψ (r ∘ σ)) := fun s => rfl
  have sm : Sm F := fun s => by rw [e]; simp only [Function.comp_def]; /-> s : Fin (n + 2) → Fin 2  ⊢ ContDiff ℝ ↑⊤ fun r => ∑ x, w s x * (↑↑(Equiv.Perm.sign x) * ψ fun x_1 => r (x x_1)) -/ fun_prop
  have k : ∀ s, HasCompactSupport (cp F s) := fun s => by
    --> s : Fin (n + 2) → Fin 2  ⊢ HasCompactSupport (cp F s)
    rw [e, ← Finset.sum_fn]
    --> ⊢ HasCompactSupport (∑ c, fun r => w s c * (↑↑(Equiv.Perm.sign c) * ψ (r ∘ ⇑c)))
    refine Finset.sum_induction _ HasCompactSupport (fun _ _ => .add) .zero fun σ _ => .mul_left (.mul_left ?_)
    --> σ : Equiv.Perm (Fin (n + 2));  x✝ : σ ∈ univ  ⊢ HasCompactSupport fun r => ψ (r ∘ ⇑σ)
    exact h2.comp_homeomorph (Homeomorph.piCongrLeft (Y := fun _ => Space) σ).symm
  let Ψ : V (n + 2) := .mk F (dec_of_cp (fun s => (sm s).continuous) k) fun i j h x => by
    --> i j : Fin (n + 2);  h : i ≠ j;  x : Fin (n + 2) → X  ⊢ F (x ∘ ⇑(Equiv.swap i j)) = -F x
    simp only [F, ← sum_neg_distrib]; refine Fintype.sum_equiv (Equiv.mulLeft (Equiv.swap i j)) _ _ fun σ => ?_
    --> σ : Equiv.Perm (Fin (n + 2))
    --> ⊢ w (Prod.snd ∘ x ∘ ⇑(Equiv.swap i j)) σ * (↑↑(Equiv.Perm.sign σ) * ψ (Prod.fst ∘ (x ∘ ⇑(Equiv.swap i j)) ∘ ⇑σ)) = -(w (Prod.snd ∘ x) ((Equiv.mulLeft (Equiv.swap i j)) σ) * (↑↑(Equiv.Perm.sign ((Equiv.mulLeft (Equiv.swap i j)) σ)) * ψ (Prod.fst ∘ x ∘ ⇑((Equiv.mulLeft (Equiv.swap i j)) σ))))
    rw [← mul_neg]; congr 1; /-> ⊢ ↑↑(Equiv.Perm.sign σ) * … = -… -/ simp [h, Function.comp_def]
  have ki : Integrable (kd Ψ 0) := integrable_finset_sum _ fun j _ => by
    --> j : Fin 3;  x✝ : j ∈ univ  ⊢ Integrable (fun a => pd Ψ.f 0 j a ^ 2 / 2) volume
    have e : ∀ s, cp (pd F 0 j) s = fun r => fderiv ℝ (cp F s) r _ := fun s => funext fun r => (pd_cp sm s r 0 j).symm
    --> e : ∀ (s : Fin (n + 2) → Fin 2), cp (pd F 0 j) s = fun r => (fderiv ℝ (cp F s) r) (Pi.single 0 (EuclideanSpace.single j 1))
    have := dec_of_cp (F := pd F 0 j) (fun s => e s ▸ ((sm s).continuous_fderiv (by simp)).clm_apply continuous_const) fun s => e s ▸ (k s).fderiv_apply ℝ _
    --> this : Dec (pd F 0 j)
    simp only [sq]; /-> ⊢ Integrable (fun a => pd Ψ.f 0 j a * pd Ψ.f 0 j a / 2) volume -/ exact (this.mul this).int.div_const 2
  have : ∀ σ x, ∃ φ : S.H, ∀ y, F (cs (y, σ) x) = φ y := fun σ x => by
    --> σ : Fin 2;  x : Cf (n + 1)  ⊢ ∃ φ, ∀ (y : Space), F (cs (y, σ) x) = φ y
    let z := cs (0, σ) x
    refine ⟨((k (Prod.snd ∘ z)).comp_isClosedEmbedding (isClosedEmbedding_update (Prod.fst ∘ z) 0)).toSchwartzMap ((sm _).comp (contDiff_update _ _ _)), fun y => ?_⟩
    --> y : Space  ⊢ F (cs (y, σ) x) = (⋯.toSchwartzMap ⋯) y
    change F _ = F _; congr 1; funext i; /-> i : Fin (n + 1 + 1)  ⊢ cs (y, σ) x i = zp (Function.update (Prod.fst ∘ z) 0 y) (Prod.snd ∘ z) i -/ refine Fin.cases ?_ ?_ i <;> simp [zp, z]
  choose φ hφ using this
  --> φ : Fin 2 → Cf (n + 1) → S.H
  --> hφ : ∀ (σ : Fin 2) (x : Cf (n + 1)) (y : Space), F (cs (y, σ) x) = (φ σ x) y
  have hc : 0 < ∑ σ, w (s0 up) σ := sum_pos' (fun σ _ => by positivity) ⟨1, mem_univ _, by simp [w]⟩
  obtain ⟨-, -, -, m, hm, e⟩ := en_eq l up Ψ sm ki (fun r s h => by
    --> r : Fin (n + 2) → Space;  s : Fin (n + 2) → Fin 2;  h : Ψ.f (zp r s) ≠ 0  ⊢ ∃ σ, s ∘ ⇑σ = s0 up
    contrapose! h; change cp F s r = 0; simp [e, w, h]) E (ψ := fun r => (∑ σ, w (s0 up) σ) * ψ r) (by
    --> ⊢ (fun r => (∑ σ, w (s0 up) σ) * ψ r) = cp Ψ.f (s0 up)
    change _ = cp F _; rw [e]; funext r; rw [sum_mul]; refine sum_congr rfl fun σ _ => ?_
    --> r : Fin (n + 2) → Space;  σ : Equiv.Perm (Fin (n + 2));  x✝ : σ ∈ univ
    --> ⊢ w (s0 up) σ * ψ r = w (s0 up) σ * (↑↑(Equiv.Perm.sign σ) * ψ (r ∘ ⇑σ))
    simp only [w]; split_ifs with h
    --> h : s0 up ∘ ⇑σ = s0 up  ⊢ 1 * ψ r = 1 * (↑↑(Equiv.Perm.sign σ) * ψ (r ∘ ⇑σ))
    · rw [pauli_perm h3 σ h]
    --> h : ¬s0 up ∘ ⇑σ = s0 up  ⊢ 0 * ψ r = 0 * (↑↑(Equiv.Perm.sign σ) * ψ (r ∘ ⇑σ))
    · simp)
  --> m : ℝ;  hm : m > 0
  --> e : m * (((molecule (n + 2) up l).energy fun r => (∑ σ, w (s0 up) σ) * ψ r) - E * ∫ (r : Fin (n + 2) → Space), ((∑ σ, w (s0 up) σ) * ψ r) ^ 2) = En l Ψ + (nuclearRepulsion l - E) * (vi Ψ) Ψ
  have := H Ψ φ hφ ki
  --> this : 0 ≤ En l Ψ + (nuclearRepulsion l - E) * (vi Ψ) Ψ
  rw [← e, en_smul _ (h1.differentiable (by simp)), mul_nonneg_iff_of_pos_left hm] at this
  --> this : 0 ≤ (∑ σ, w (s0 up) σ) ^ 2 * (molecule (n + 2) up l).energy ψ - E * ∫ (r : Fin (n + 2) → Space), ((∑ σ, w (s0 up) σ) * ψ r) ^ 2
  simp only [mul_pow, integral_const_mul, h4] at this
  --> this : 0 ≤ (∑ σ, w (s0 up) σ) ^ 2 * (molecule (n + 2) up l).energy ψ - E * ((∑ σ, w (s0 up) σ) ^ 2 * 1)
  nlinarith [pow_pos hc 2]

lemma cutoff (l up) (E : ℝ) {ψ} (sm : ContDiff ℝ (⊤ : ℕ∞) ψ) (pa : Pauli up ψ) (i1 : Integrable (kinetic (fun _ => 1) ψ)) (i2 : Integrable fun r => ψ r ^ 2)
    (i3 : Integrable fun r => (molecule n up l).potential r * ψ r ^ 2) (h : (molecule n up l).energy ψ - E * ∫ r, ψ r ^ 2 < 0) :
    ∃ φ, (molecule n up l).IsState φ ∧ (molecule n up l).energy φ < E := by
  let b : ContDiffBump (0 : Space) := ⟨1, 2, one_pos, one_lt_two⟩
  let B := fun x : Fin n → Space => ∏ i, b (x i)
  have B1 : ContDiff ℝ (⊤ : ℕ∞) B := contDiff_prod fun i _ => b.contDiff.comp (contDiff_apply ℝ Space i)
  have B2 : HasCompactSupport B := .intro (isCompact_univ_pi fun _ => b.hasCompactSupport) fun x hx => by
    --> x : Fin n → Space;  hx : x ∉ Set.univ.pi fun x => tsupport ↑b  ⊢ B x = 0
    obtain ⟨i, hi⟩ : ∃ i, x i ∉ tsupport b := by simpa using hx
    exact prod_eq_zero (mem_univ i) (image_eq_zero_of_notMem_tsupport hi)
  have B3 : ∀ x, ‖B x ^ 2‖ ≤ 1 := fun x => by
    --> x : Fin n → Space  ⊢ ‖B x ^ 2‖ ≤ 1
    rw [Real.norm_of_nonneg (sq_nonneg _)]; /-> ⊢ B x ^ 2 ≤ 1 -/ exact pow_le_one₀ (prod_nonneg fun _ _ => b.nonneg) (prod_le_one (fun _ _ => b.nonneg) fun _ _ => b.le_one)
  have B4 : B 0 = 1 := prod_eq_one fun i _ => b.one_of_mem_closedBall (by simp [b])
  have B5 : ∀ (σ : Equiv.Perm (Fin n)) x, B (x ∘ σ) = B x := fun σ x => Equiv.prod_comp σ fun i => b (x i)
  clear_value B
  have c1 := B1.continuous_fderiv (by simp); have c2 := sm.continuous_fderiv (by simp); have c3 := B1.continuous; have c4 := sm.continuous
  --> c1 : Continuous (fderiv ℝ B);  c2 : Continuous (fderiv ℝ ψ);  c3 : Continuous B;  c4 : Continuous ψ
  let v := fun (i : Fin n) (k : Fin 3) => (Pi.single i (EuclideanSpace.single k 1) : Fin n → Space)
  choose C hC using fun i k => (c1.clm_apply (continuous_const (y := v i k))).bounded_above_of_compact_support (B2.fderiv_apply ℝ _)
  --> C : Fin n → Fin 3 → ℝ
  --> hC : ∀ (i : Fin n) (k : Fin 3) (x : Fin n → Space), ‖(fderiv ℝ B x) (v i k)‖ ≤ C i k
  let K := fun (t : ℝ) x => ∑ i, ∑ k, (B (t • x) * fderiv ℝ ψ x (v i k) + ψ x * (t * fderiv ℝ B (t • x) (v i k))) ^ 2 / 2
  have eK : ∀ t x, kinetic (fun _ => 1) (fun x => B (t • x) * ψ x) x = K t x := fun t x => by
    --> t : ℝ;  x : Fin n → Space  ⊢ kinetic (fun x => 1) (fun x => B (t • x) * ψ x) x = K t x
    have := (((B1.differentiable (by simp) _).hasFDerivAt.comp x ((hasFDerivAt_id x).const_smul t)).fun_mul (sm.differentiable (by simp) x).hasFDerivAt).fderiv
    --> this : fderiv ℝ (fun i => (B ∘ (t • id)) i * ψ i) x = (B ∘ (t • id)) x • fderiv ℝ ψ x + ψ x • fderiv ℝ B ((t • id) x) ∘SL (t • ContinuousLinearMap.id ℝ (Fin n → Space))
    simp only [Function.comp, Pi.smul_apply, id] at this; /-> this : fderiv ℝ (fun i => B (t • i) * ψ i) x = B (t • x) • fderiv ℝ ψ x + ψ x • fderiv ℝ B (t • x) ∘SL … -/ simp [kinetic, this, K, v]
  --> eK : ∀ (t : ℝ) (x : Fin n → Space), kinetic (fun x => 1) (fun x => B (t • x) * ψ x) x = K t x
  have bK : ∀ t : ℝ, |t| ≤ 1 → ∀ x, ‖K t x‖ ≤ 2 * kinetic (fun _ => 1) ψ x + (∑ i, ∑ k, C i k ^ 2) * ψ x ^ 2 := fun t ht x => by
    --> t : ℝ;  ht : |t| ≤ 1;  x : Fin n → Space
    --> ⊢ ‖K t x‖ ≤ 2 * kinetic (fun x => 1) ψ x + (∑ i, ∑ k, C i k ^ 2) * ψ x ^ 2
    rw [Real.norm_of_nonneg (by positivity)]; simp only [K, kinetic, mul_sum, sum_mul, ← sum_add_distrib]
    --> ⊢ ∑ i, ∑ k, (B (t • x) * (fderiv ℝ ψ x) (v i k) + ψ x * (t * (fderiv ℝ B (t • x)) (v i k))) ^ 2 / 2 ≤ ∑ x_1, ∑ x_2, (2 * ((fderiv ℝ ψ x) (Pi.single x_1 (EuclideanSpace.single x_2 1)) ^ 2 / (2 * 1)) + C x_1 x_2 ^ 2 * ψ x ^ 2)
    refine sum_le_sum fun i _ => sum_le_sum fun k _ => ?_
    --> i : Fin n;  x✝¹ : i ∈ univ;  k : Fin 3;  x✝ : k ∈ univ
    --> ⊢ … ≤ 2 * ((fderiv ℝ ψ x) (Pi.single i (EuclideanSpace.single k 1)) ^ 2 / (2 * 1)) + C i k ^ 2 * ψ x ^ 2
    have a := pow_le_pow_left₀ (norm_nonneg _) (norm_mul_le_of_le (a₁ := t) ht (hC i k (t • x))) 2
    --> a : ‖t * (fderiv ℝ B (t • x)) (v i k)‖ ^ 2 ≤ (1 * C i k) ^ 2
    rw [norm_eq_abs, sq_abs] at a
    --> a : (t * (fderiv ℝ B (t • x)) (v i k)) ^ 2 ≤ (1 * C i k) ^ 2
    change _ ≤ 2 * (fderiv ℝ ψ x (v i k) ^ 2 / _) + _
    --> ⊢ … ≤ 2 * ((fderiv ℝ ψ x) (v i k) ^ 2 / (2 * 1)) + C i k ^ 2 * ψ x ^ 2
    nlinarith [sq_nonneg (B (t • x) * fderiv ℝ ψ x (v i k) - ψ x * (t * fderiv ℝ B (t • x) (v i k))), mul_le_mul_of_nonneg_right a (sq_nonneg (ψ x)),
      mul_le_mul_of_nonneg_right ((le_abs_self _).trans (B3 (t • x))) (sq_nonneg (fderiv ℝ ψ x (v i k)))]
  --> bK : ∀ (t : ℝ), |t| ≤ 1 → ∀ (x : Fin n → Space), ‖K t x‖ ≤ 2 * kinetic (fun x => 1) ψ x + (∑ i, ∑ k, C i k ^ 2) * ψ x ^ 2
  have iB := (i1.const_mul 2).fun_add (i2.const_mul (∑ i, ∑ k, C i k ^ 2))
  --> iB : Integrable (fun i => 2 * kinetic (fun x => 1) ψ i + (∑ i, ∑ k, C i k ^ 2) * ψ i ^ 2) volume
  have mK : ∀ t, AEStronglyMeasurable (K t) volume := fun t => Continuous.aestronglyMeasurable (by fun_prop)
  have ev : ∀ᶠ t : ℝ in nhds 0, |t| ≤ 1 := by filter_upwards [Metric.closedBall_mem_nhds (0:ℝ) one_pos] with t; /-> t : ℝ  ⊢ t ∈ Metric.closedBall 0 1 → |t| ≤ 1 -/ simp
  have L1 : ContinuousAt (fun t => ∫ x, K t x) 0 := continuousAt_of_dominated (.of_forall mK) (ev.mono fun t h => .of_forall (bK t h)) iB (.of_forall fun x => Continuous.continuousAt (by fun_prop))
  have i : ∀ {f : (Fin n → Space) → ℝ}, Integrable f → ∀ t : ℝ, Integrable fun x => B (t • x) ^ 2 * f x := fun hf t =>
    hf.bdd_mul (Continuous.aestronglyMeasurable (by fun_prop)) (.of_forall fun _ => B3 _)
  have L : ∀ {f : (Fin n → Space) → ℝ}, Integrable f → ContinuousAt (fun t : ℝ => ∫ x, B (t • x) ^ 2 * f x) 0 := fun hf =>
    continuousAt_of_dominated (.of_forall fun t => (i hf t).1) (.of_forall fun t => .of_forall fun x => norm_mul_le_of_le (B3 _) le_rfl) (hf.norm.const_mul 1) (.of_forall fun x => by fun_prop)
  have L2 := ((L1.add (L i3)).sub ((L i2).const_mul E)).tendsto
  have := L2.eventually_lt_const (u := (0:ℝ)) ((by
    --> ⊢ (((fun t => ∫ (x : Fin n → Space), K t x) + fun t => ∫ (x : Fin n → Space), B (t • x) ^ 2 * ((molecule n up l).potential x * ψ x ^ 2)) - fun x => E * ∫ (x_1 : Fin n → Space), B (x • x_1) ^ 2 * ψ x_1 ^ 2) 0 < 0
    simp only [Pi.sub_apply, Pi.add_apply, ← eK, zero_smul, B4, one_pow, one_mul]; rw [← integral_add i1 i3]; /-> ⊢ (∫ (a : Fin n → Space), kinetic (fun x => 1) ψ a + (molecule n up l).potential a * ψ a ^ 2) - E * ∫ (x : Fin n → Space), ψ x ^ 2 < 0 -/ exact h))
  --> this : ∀ᶠ (a : ℝ) in nhds 0, (((fun t => ∫ (x : Fin n → Space), K t x) + fun t => ∫ (x : Fin n → Space), B (t • x) ^ 2 * ((molecule n up l).potential x * ψ x ^ 2)) - fun x => E * ∫ (x_1 : Fin n → Space), B (x • x_1) ^ 2 * ψ x_1 ^ 2) a < 0
  obtain ⟨t, t0, ht, t1⟩ := (this.and ev).exists_gt
  --> t : ℝ;  t0 : 0 < t
  --> ht : (((fun t => ∫ (x : Fin n → Space), K t x) + fun t => ∫ (x : Fin n → Space), B (t • x) ^ 2 * ((molecule n up l).potential x * ψ x ^ 2)) - fun x => E * ∫ (x_1 : Fin n → Space), B (x • x_1) ^ 2 * ψ x_1 ^ 2) t < 0
  --> t1 : |t| ≤ 1
  let φ := fun x => B (t • x) * ψ x
  have s : ContDiff ℝ (⊤ : ℕ∞) φ := by fun_prop
  have e : (molecule n up l).energy φ - E * ∫ x, φ x ^ 2 < 0 := by
    simp only [Pi.sub_apply, Pi.add_apply] at ht; rw [← integral_add (iB.mono' (mK t) (.of_forall (bK t t1))) (i i3 t)] at ht
    --> ht : (∫ (a : Fin n → Space), K t a + B (t • a) ^ 2 * ((molecule n up l).potential a * ψ a ^ 2)) - E * ∫ (x : Fin n → Space), B (t • x) ^ 2 * ψ x ^ 2 < 0
    simp only [← eK, mul_left_comm (B _ ^ 2), ← mul_pow] at ht; /-> ht : (∫ (a : Fin n → Space), kinetic (fun x => 1) (fun x => B (t • x) * ψ x) a + (molecule n up l).potential a * (B (t • a) * ψ a) ^ 2) - E * ∫ (x : Fin n → Space), (B (t • x) * ψ x) ^ 2 < 0 -/ exact ht
  have p : 0 < ∫ x, φ x ^ 2 := by
    obtain ⟨x, hx⟩ : ∃ x, φ x ≠ 0 := by
      by_contra! h; /-> h : ∀ (x : Fin n → Space), φ x = 0  ⊢ False -/ simp [show φ = fun _ => 0 from funext h, Particles.energy, kinetic] at e
    exact integral_pos_of_integrable_nonneg_nonzero (x := x) (by fun_prop) (by simpa only [φ, mul_pow] using i i2 t) (fun _ => sq_nonneg _) (by positivity)
  have q : (√(∫ x, φ x ^ 2))⁻¹ ^ 2 = (∫ x, φ x ^ 2)⁻¹ := by rw [inv_pow, sq_sqrt p.le]
  refine ⟨fun x => (√(∫ x, φ x ^ 2))⁻¹ * φ x, ⟨contDiff_const.mul s, .mul_left (.mul_right (B2.comp_smul t0.ne')), fun i j h k x => ?_, ?_⟩, ?_⟩
  --> i j : Fin n;  h : i ≠ j;  k : ↑i < up ↔ ↑j < up;  x : Fin n → Space
  --> ⊢ (fun x => (√(∫ (x : Fin n → Space), φ x ^ 2))⁻¹ * φ x) (x ∘ ⇑(Equiv.swap i j)) = -(fun x => (√(∫ (x : Fin n → Space), φ x ^ 2))⁻¹ * φ x) x
  · have : φ (x ∘ Equiv.swap i j) = -φ x := by simp only [φ, pa i j h k, ← B5 (Equiv.swap i j) (t • x), mul_neg]; /-> ⊢ -(B (t • x ∘ ⇑(Equiv.swap i j)) * ψ x) = -(B ((t • x) ∘ ⇑(Equiv.swap i j)) * ψ x) -/ rfl
    simp only [this, mul_neg]
  --> ⊢ ∫ (x : Fin n → Space), (fun x => (√(∫ (x : Fin n → Space), φ x ^ 2))⁻¹ * φ x) x ^ 2 = 1
  · simp only [mul_pow _ (φ _), integral_const_mul, q, inv_mul_cancel₀ p.ne']
  --> ⊢ ((molecule n up l).energy fun x => (√(∫ (x : Fin n → Space), φ x ^ 2))⁻¹ * φ x) < E
  · rw [en_smul _ (s.differentiable (by simp)), q, inv_mul_lt_iff₀ p]; /-> ⊢ (molecule n up l).energy φ < (∫ (x : Fin n → Space), φ x ^ 2) * E -/ linarith
lemma sm_cr (σ f) {Ψ : V n} (h : Sm Ψ.f) : Sm (cr σ f Ψ).f := fun s => by
  --> ⊢ ContDiff ℝ (↑⊤) (cp (((cr σ) f) Ψ).f s)
  rw [cr_f]; unfold cp cr0
  --> ⊢ ContDiff ℝ ↑⊤ fun r => ∑ k, (-1) ^ ↑k * (sf σ f (zp r s k) * Ψ.f fun i => zp r s (k.succAbove i))
  exact ContDiff.sum fun k _ => contDiff_const.mul ((contDiff_const (c := if s k = σ then (1:ℝ) else 0)).mul ((f.smooth ⊤).comp (contDiff_apply ℝ Space k)) |>.mul
    ((h fun i => s (k.succAbove i)).comp (f := fun (r : Fin (n + 1) → Space) i => r (k.succAbove i)) (by fun_prop)))
def Su (Ψ : V n) (d : ℕ) : Prop := ∀ x : Cf n, ∑ i, (x i).2.val ≠ d → Ψ.f x = 0
lemma su_cr (σ f) {Ψ : V n} {d} (h : Su Ψ d) : Su (cr σ f Ψ) (d + σ.val) := fun x hx => by
  --> ⊢ (((cr σ) f) Ψ).f x = 0
  rw [cr_f, cr0]; refine sum_eq_zero fun k _ => ?_
  --> k : Fin (n + 1);  x✝ : k ∈ univ  ⊢ (-1) ^ ↑k * (sf σ f (x k) * Ψ.f fun i => x (k.succAbove i)) = 0
  by_cases e : (x k).2 = σ
  --> e : (x k).2 = σ
  · rw [Fin.sum_univ_succAbove _ k, e] at hx; rw [h _ (by omega)]; /-> hx : ↑σ + ∑ i, ↑(x (k.succAbove i)).2 ≠ d + ↑σ  ⊢ (-1) ^ ↑k * (sf σ f (x k) * 0) = 0 -/ simp
  --> e : ¬(x k).2 = σ
  · simp [sf, e]
lemma upper (l up) (E : ℝ) (Ψ : V (n + 2)) (sm : Sm Ψ.f) (ki : Integrable (kd Ψ 0)) (su : Su Ψ (∑ i : Fin (n + 2), (s0 up i).val))
    (h : En l Ψ + (nuclearRepulsion l - E) * vi Ψ Ψ < 0) : ∃ φ, (molecule (n + 2) up l).IsState φ ∧ (molecule (n + 2) up l).energy φ < E := by
  obtain ⟨a, b, c, m, hm, e⟩ := en_eq l up Ψ sm ki (fun r s h => by
    --> r : Fin (n + 2) → Space;  s : Fin (n + 2) → Fin 2;  h : Ψ.f (zp r s) ≠ 0  ⊢ ∃ σ, s ∘ ⇑σ = s0 up
    have e : ∑ i, (s i).val = _ := not_not.1 (mt (su (zp r s)) h)
    --> e : ∑ i, ↑(s i) = ∑ i, ↑(s0 up i)
    have c : ∀ (s : Fin (n + 2) → Fin 2) (σ : Fin 2), (Fintype.card {i // s i = σ} : ℤ) = ∑ i, (1 - σ.val + (2 * σ.val - 1) * (s i).val : ℤ) := fun s σ => by
      --> h : Ψ.f (zp r s✝) ≠ 0;  e : ∑ i, ↑(s✝ i) = ∑ i, ↑(s0 up i);  σ : Fin 2
      --> ⊢ ↑(Fintype.card { i // s i = σ }) = ∑ i, (1 - ↑↑σ + (2 * ↑↑σ - 1) * ↑↑(s i))
      rw [Fintype.card_subtype, ← sum_boole]; refine sum_congr rfl fun i _ => ?_
      --> i : Fin (n + 2);  x✝ : i ∈ univ  ⊢ (if s i = σ then 1 else 0) = 1 - ↑↑σ + (2 * ↑↑σ - 1) * ↑↑(s i)
      generalize s i = τ; /-> τ : Fin 2  ⊢ (if τ = σ then 1 else 0) = 1 - ↑↑σ + (2 * ↑↑σ - 1) * ↑↑τ -/ fin_cases σ <;> fin_cases τ <;> simp
    have q : ∀ σ, {i : Fin (n + 2) // s0 up i = σ} ≃ {i // s i = σ} := fun σ => Fintype.equivOfCardEq (by
      --> σ : Fin 2  ⊢ Fintype.card { i // s0 up i = σ } = Fintype.card { i // s i = σ }
      zify at e ⊢; /-> e : ∑ x, ↑↑(s x) = ∑ x, ↑↑(s0 up x)  ⊢ ↑(Fintype.card { i // s0 up i = σ }) = ↑(Fintype.card { i // s i = σ }) -/ simp only [c, sum_add_distrib, ← mul_sum, e])
    exact ⟨Equiv.ofFiberEquiv q, funext (Equiv.ofFiberEquiv_map q)⟩) E rfl
  --> a : Integrable (kinetic (fun x => 1) (cp Ψ.f (s0 up))) volume
  --> b : Integrable (fun r => cp Ψ.f (s0 up) r ^ 2) volume
  --> c : Integrable (fun r => (molecule (n + 2) up l).potential r * cp Ψ.f (s0 up) r ^ 2) volume;  m : ℝ
  --> hm : m > 0
  --> e : m * ((molecule (n + 2) up l).energy (cp Ψ.f (s0 up)) - E * ∫ (r : Fin (n + 2) → Space), cp Ψ.f (s0 up) r ^ 2) = En l Ψ + (nuclearRepulsion l - E) * (vi Ψ) Ψ
  refine cutoff l up E (sm _) (fun i j h k x => ?_) a b c (by rw [← e] at h; /-> h : m * ((molecule (n + 2) up l).energy (cp Ψ.f (s0 up)) - E * ∫ (r : Fin (n + 2) → Space), cp Ψ.f (s0 up) r ^ 2) < 0  ⊢ (molecule (n + 2) up l).energy (cp Ψ.f (s0 up)) - E * ∫ (r : Fin (n + 2) → Space), cp Ψ.f (s0 up) r ^ 2 < 0 -/ exact neg_of_mul_neg_right h hm.le)
  --> i j : Fin (n + 2);  h : i ≠ j;  k : ↑i < up ↔ ↑j < up;  x : Fin (n + 2) → Space
  --> ⊢ cp Ψ.f (s0 up) (x ∘ ⇑(Equiv.swap i j)) = -cp Ψ.f (s0 up) x
  refine Eq.trans ?_ (Ψ.anti i j h _); unfold cp; congr 1; funext t
  --> t : Fin (n + 2)  ⊢ zp (x ∘ ⇑(Equiv.swap i j)) (s0 up) t = (zp x (s0 up) ∘ ⇑(Equiv.swap i j)) t
  simp only [zp, Function.comp, Prod.mk.injEq, true_and, Equiv.swap_apply_def]; /-> ⊢ s0 up t = s0 up (if t = i then j else if t = j then i else t) -/ split_ifs <;> simp [*, s0]
end S
end
noncomputable section
namespace S
open MeasureTheory Real Finset
syntax "sauto" : tactic
macro_rules | `(tactic| sauto) => `(tactic| first | (sperm 0 <;> sauto) | (sperm 1 <;> sauto) | (sperm 2 <;> sauto) | (sperm 3 <;> sauto) | (sperm 4 <;> sauto) | (sperm 5 <;> sauto) | ring1)
macro "lin" loc:(Lean.Parser.Tactic.location)? : tactic => `(tactic| simp only [map_add, map_sub, map_neg, map_smul, map_sum, map_zero, LinearMap.add_apply, LinearMap.sub_apply, LinearMap.neg_apply, LinearMap.smul_apply, LinearMap.sum_apply, LinearMap.zero_apply, smul_eq_mul] $[$loc]?)
macro "slin" loc:(Lean.Parser.Tactic.location)? : tactic => `(tactic| simp only [map_smul, map_sum, LinearMap.smul_apply, LinearMap.sum_apply, smul_eq_mul, Finset.mul_sum, Finset.sum_mul] $[$loc]?)
section
variable {ι κ : Type} [Fintype ι] [Fintype κ] {M : Type} [AddCommGroup M] [Module ℝ M]
def Gr {α : Type} (A : α → α → ℝ) : Prop := ∃ (m : ℕ) (z : Fin m → α → ℝ), ∀ i j, A i j = ∑ k, z k i * z k j
lemma Gr.comp {α β : Type} {A : α → α → ℝ} (h : Gr A) (f : β → α) : Gr fun i j => A (f i) (f j) :=
  let ⟨m, z, h⟩ := h; ⟨m, fun k i => z k (f i), fun _ _ => h _ _⟩
lemma Gr.symm {α : Type} {A : α → α → ℝ} (h : Gr A) (i j) : A i j = A j i := by obtain ⟨m, z, h⟩ := h; /-> m : ℕ;  z : Fin m → α → ℝ;  h : ∀ (i j : α), A i j = ∑ k, z k i * z k j -/ simp [h, mul_comm]
lemma Gr.of {A : ι → ι → ℝ} (s : ∀ i j, A i j = A j i) (h : ∀ x : ι → ℝ, 0 ≤ ∑ i, ∑ j, x i * A i j * x j) : Gr A := by
  have : (Matrix.of A).PosSemidef := .of_dotProduct_mulVec_nonneg (by ext i j; simp [s i j]) fun x => by
    --> x : ι → ℝ  ⊢ 0 ≤ star x ⬝ᵥ (Matrix.of A).mulVec x
    simpa [dotProduct, Matrix.mulVec, mul_sum, mul_assoc] using h x
  obtain ⟨m, z, e⟩ := Matrix.posSemidef_iff_eq_sum_vecMulVec.1 this
  --> m : ℕ;  z : Fin m → ι → ℝ;  e : Matrix.of A = ∑ i, Matrix.vecMulVec (z i) (star (z i))
  exact ⟨m, z, fun i j => by simpa [Matrix.sum_apply, Matrix.vecMulVec_apply] using congrFun₂ e i j⟩
lemma Gr.dot {A : ι → ι → ℝ} (h : Gr A) (B : M →ₗ[ℝ] M →ₗ[ℝ] ℝ) (p : ∀ v, 0 ≤ B v v) (v : ι → M) : 0 ≤ ∑ i, ∑ j, A i j * B (v i) (v j) := by
  obtain ⟨m, z, h⟩ := h
  --> m : ℕ;  z : Fin m → ι → ℝ;  h : ∀ (i j : ι), A i j = ∑ k, z k i * z k j
  refine (sum_nonneg (s := univ) fun k _ => p (∑ i, z k i • v i)).trans_eq ?_
  --> ⊢ ∑ i, (B (∑ i_1, z i i_1 • v i_1)) (∑ i_1, z i i_1 • v i_1) = ∑ i, ∑ j, A i j * (B (v i)) (v j)
  simp only [h]; slin; sperm 2 1 0; /-> x✝⁵ : ι;  x✝⁴ : x✝⁵ ∈ univ;  x✝³ : ι;  x✝² : x✝³ ∈ univ;  x✝¹ : Fin m;  x✝ : x✝¹ ∈ univ  ⊢ z x✝¹ x✝³ * (z x✝¹ x✝⁵ * (B (v x✝⁵)) (v x✝³)) = z x✝¹ x✝⁵ * z x✝¹ x✝³ * (B (v x✝⁵)) (v x✝³) -/ ring
lemma cs_w (B : M →ₗ[ℝ] M →ₗ[ℝ] ℝ) (p : ∀ v, 0 ≤ B v v) (w : ι → ℝ) (w0 : ∀ i, 0 < w i) (w1 : ∑ i, 1 / w i ≤ 1) (v : ι → M) :
    B (∑ i, v i) (∑ i, v i) ≤ ∑ i, w i * B (v i) (v i) := by
  generalize hs : ∑ i, v i = s
  --> s : M;  hs : ∑ i, v i = s  ⊢ (B s) s ≤ ∑ i, w i * (B (v i)) (v i)
  have := sum_le_sum (s := univ) (f := fun i => B s (v i) + B (v i) s) (g := fun i => w i * B (v i) (v i) + 1 / w i * B s s) fun i _ => by
    --> i : ι;  x✝ : i ∈ univ  ⊢ (B s) (v i) + (B (v i)) s ≤ w i * (B (v i)) (v i) + 1 / w i * (B s) s
    have := p (w i • v i - s); lin at this; have := w0 i; field_simp; /-> this✝ : 0 ≤ w i * (w i * (B (v i)) (v i) - (B s) (v i)) - (w i * (B (v i)) s - (B s) s);  this : 0 < w i  ⊢ ((B s) (v i) + (B (v i)) s) * w i ≤ w i ^ 2 * (B (v i)) (v i) + (B s) s -/ linarith
  --> this : ∑ i, ((B s) (v i) + (B (v i)) s) ≤ ∑ i, (w i * (B (v i)) (v i) + 1 / w i * (B s) s)
  rw [sum_add_distrib, sum_add_distrib, ← map_sum, ← LinearMap.sum_apply, ← map_sum, hs, ← sum_mul] at this
  --> this : (B s) s + (B s) s ≤ ∑ x, w x * (B (v x)) (v x) + (∑ i, 1 / w i) * (B s) s
  nlinarith [p s]
lemma sum2 (B : M →ₗ[ℝ] M →ₗ[ℝ] ℝ) (v : ι → M) (w : κ → M) : B (∑ i, v i) (∑ j, w j) = ∑ i, ∑ j, B (v i) (w j) := by slin; /-> ⊢ ∑ x, ∑ d, (B (v d)) (w x) = ∑ i, ∑ j, (B (v i)) (w j) -/ exact sum_comm
end
variable {n : ℕ} (Ψ : V (n + 4))
def a2 (σ τ : Fin 2) (f h : H) : V (n + 2) := an τ h (an σ f Ψ)
def DD : H →ₗ[ℝ] H →ₗ[ℝ] H →ₗ[ℝ] H →ₗ[ℝ] ℝ :=
  LinearMap.mk₂ ℝ (fun f h => ∑ σ, ∑ τ, ((an τ).flip.comp ((an σ).flip Ψ)).compr₂ (vi (a2 Ψ σ τ f h)))
  (by intros; ext; simp [a2]; ring) (by intros; ext; simp [a2]) (by intros; ext; simp [a2]; ring) (by intros; ext; /-> c✝ : ℝ;  m✝ n✝ x✝ y✝ : H  ⊢ ((∑ σ, ∑ τ, ((an τ).flip ∘ₗ (an σ).flip Ψ).compr₂ (vi (a2 Ψ σ τ m✝ (c✝ • n✝)))) x✝) y✝ = ((c✝ • ∑ σ, ∑ τ, ((an τ).flip ∘ₗ (an σ).flip Ψ).compr₂ (vi (a2 Ψ σ τ m✝ n✝))) x✝) y✝ -/ simp [a2])
lemma DD_ap (p q r s) : DD Ψ p q r s = ∑ σ, ∑ τ, vi (a2 Ψ σ τ p q) (a2 Ψ σ τ r s) := by simp [DD, a2]
lemma DD_sub (p p' : H) : DD Ψ (p - p') = DD Ψ p + (-1 : ℝ) • DD Ψ p' := by rw [← map_smul, ← map_add]; /-> ⊢ (DD Ψ) (p - p') = (DD Ψ) (p + -1 • p') -/ simp [sub_eq_add_neg]
lemma a2_sw (σ τ f h) : a2 Ψ σ τ f h = -a2 Ψ τ σ h f := an_an ..
lemma DD_cm (p q r s) : DD Ψ p q r s = DD Ψ r s p q := by simp only [DD_ap, vi_cm (a2 Ψ _ _ p q)]
lemma DD_sw (p q r s) : DD Ψ p q r s = DD Ψ q p s r := by
  simp only [DD_ap]; sperm 1 0; rw [a2_sw Ψ _ _ p, a2_sw Ψ _ _ r]; /-> x✝³ : Fin 2;  x✝² : x✝³ ∈ univ;  x✝¹ : Fin 2;  x✝ : x✝¹ ∈ univ  ⊢ (vi (-a2 Ψ x✝³ x✝¹ q p)) (-a2 Ψ x✝³ x✝¹ s r) = (vi (a2 Ψ x✝³ x✝¹ q p)) (a2 Ψ x✝³ x✝¹ s r) -/ simp
lemma DD_x (p q r s) : DD Ψ p q r s = -∑ σ, ∑ τ, vi (a2 Ψ σ τ p q) (a2 Ψ τ σ s r) := by
  simp only [DD_ap, ← sum_neg_distrib]; sperm 0 0; rw [a2_sw Ψ _ _ r]; /-> x✝³ : Fin 2;  x✝² : x✝³ ∈ univ;  x✝¹ : Fin 2;  x✝ : x✝¹ ∈ univ  ⊢ (vi (a2 Ψ x✝³ x✝¹ p q)) (-a2 Ψ x✝¹ x✝³ s r) = -(vi (a2 Ψ x✝³ x✝¹ p q)) (a2 Ψ x✝¹ x✝³ s r) -/ simp
lemma ga_cm (p q) : ga Ψ p q = ga Ψ q p := by simp only [ga_ap, vi_cm (an _ p Ψ)]
lemma vi_cc (σ τ f h) (A B : V (n + 1)) : vi (cr σ f A) (cr τ h B) = dl σ τ * ip f h * vi A B - vi (an τ h A) (an σ f B) := by
  rw [vi_cr, an_cr, map_sub, vi_cr', map_smul, smul_eq_mul]
lemma vi_cc2 (σ τ σ' τ' p q p' q') (A B : V (n + 2)) : vi (cr σ' p' (cr τ' q' A)) (cr σ p (cr τ q B)) =
    dl σ' σ * ip p' p * (dl τ' τ * ip q' q * vi A B - vi (an τ q A) (an τ' q' B)) - dl σ τ' * ip q' p * (dl σ' τ * ip p' q * vi A B - vi (an τ q A) (an σ' p' B))
    + dl σ' τ * ip p' q * vi (an σ p A) (an τ' q' B) - dl τ' τ * ip q' q * vi (an σ p A) (an σ' p' B) + vi (an τ q (an σ p A)) (an τ' q' (an σ' p' B)) := by
  rw [vi_cc, an_cr, an_cr]; lin; simp only [vi_cc]; simp only [vi_cr, vi_cr', ip_cm p q']; ring
@[simp] lemma dl00 (σ) : dl σ σ = 1 := by simp [dl]
@[simp] lemma dl01 : dl 0 1 = 0 := by simp [dl]
@[simp] lemma dl10 : dl 1 0 = 0 := by simp [dl]
def EE (σ τ : Fin 2) (p y : H) : V (n + 4) := cr σ p (an τ y Ψ)
def E0 (p y : H) : V (n + 4) := EE Ψ 0 0 p y + EE Ψ 1 1 p y
lemma K0 (p' y' p y) : vi (E0 Ψ p' y') (E0 Ψ p y) = DD Ψ y' p p' y + ip p' p * ga Ψ y' y := by
  simp [E0, EE, vi_cc, DD_x, ga_ap, a2]; ring
lemma K00 (p y) : vi (E0 Ψ p y) Ψ = ga Ψ y p := by simp [E0, EE, vi_cr, ga_ap]
lemma KS (p' y' p y) : ∑ σ, ∑ τ, vi (EE Ψ σ τ p' y') (EE Ψ σ τ p y) = 2 * ip p' p * ga Ψ y' y - DD Ψ y' p y p' := by
  simp [EE, vi_cc, DD_ap, ga_ap, a2]; ring
def E1 (k : Fin 5) (p y : H) : V (n + 4) := ![EE Ψ 0 0 p y - EE Ψ 1 1 p y, EE Ψ 0 1 p y, EE Ψ 0 1 p y, EE Ψ 1 0 p y, EE Ψ 1 0 p y] k
lemma K1 (p' y' p y) : ∑ k, vi (E1 Ψ k p' y') (E1 Ψ k p y) = 3 * (ip p' p * ga Ψ y' y) - 2 * DD Ψ y' p y p' - DD Ψ y' p p' y := by
  rw [DD_ap, DD_x]; simp [Fin.sum_univ_five, E1, EE, vi_cc, ga_ap, a2]; ring
lemma KQ (p' q' p q) : ∑ k : Fin 2 × Fin 2, vi (cr k.1 p' (cr k.2 q' Ψ)) (cr k.1 p (cr k.2 q Ψ)) = DD Ψ p q p' q' +
    ip p' p * (ip q' q * (4 * vi Ψ Ψ) - 2 * ga Ψ q q') - ip q' p * (ip p' q * (2 * vi Ψ Ψ) - ga Ψ q p') + ip p' q * ga Ψ p q' - ip q' q * (2 * ga Ψ p p') := by
  simp only [vi_cc2, Fintype.sum_prod_type, Fin.sum_univ_two, DD_ap, ga_ap, a2, dl00, dl01, dl10]; ring
def Tt (σ : Fin 2) (y p q : H) : V (n + 3) := ∑ τ, cr τ y (a2 Ψ σ τ p q)
def Ts (σ : Fin 2) (y p q : H) : V (n + 5) := cr σ p (E0 Ψ q y)
lemma KT (y' p' q' y p q) : ∑ σ, (vi (Tt Ψ σ y' p' q') (Tt Ψ σ y p q) + vi (Ts Ψ σ y' p' q') (Ts Ψ σ y p q)) = ip y' y * DD Ψ p' q' p q
    + ip p' p * (ip q' q * (2 * ga Ψ y' y) + 2 * DD Ψ y' q q' y) - ip p' q * (ip q' p * ga Ψ y' y + DD Ψ y' p q' y) - ip q' p * DD Ψ y' q p' y - ip q' q * DD Ψ y' p y p' := by
  have : ∀ σ τ τ', vi (cr τ' y' (a2 Ψ σ τ' p' q')) (cr τ y (a2 Ψ σ τ p q)) = dl τ' τ * ip y' y * vi (a2 Ψ σ τ' p' q') (a2 Ψ σ τ p q)
      - vi (an τ q (an σ p (an τ' y' Ψ))) (an τ' q' (an σ p' (an τ y Ψ))) := by
    intro σ τ τ'; rw [vi_cc, vi_cm (an _ _ _)]; simp only [a2]
    --> σ τ τ' : Fin 2
    --> ⊢ dl τ' τ * (ip y') y * (vi (((an τ') q') (((an σ) p') Ψ))) (((an τ) q) (((an σ) p) Ψ)) - (vi (((an τ') y') (((an τ) q) (((an σ) p) Ψ)))) (((an τ) y) (((an τ') q') (((an σ) p') Ψ))) = dl τ' τ * (ip y') y * (vi (((an τ') q') (((an σ) p') Ψ))) (((an τ) q) (((an σ) p) Ψ)) - …
    rw [an_an τ' τ y', an_an τ' σ y', an_an τ τ' y, an_an τ σ y]; /-> ⊢ … - (vi (-((an τ) q) (-((an σ) p) (((an τ') y') Ψ)))) (-((an τ') q') (-((an σ) p') (((an τ) y) Ψ))) = … -/ simp
  simp only [Tt, sum2, this]; rw [DD_ap Ψ p' q' p q, DD_ap Ψ y' p y p']
  --> ⊢ ∑ x, (∑ x_1, ∑ x_2, (dl x_1 x_2 * (ip y') y * (vi (a2 Ψ x x_1 p' q')) (a2 Ψ x x_2 p q) - (vi (((an x_2) q) (((an x) p) (((an x_1) y') Ψ)))) (((an x_1) q') (((an x) p') (((an x_2) y) Ψ)))) + (vi (Ts Ψ x y' p' q')) (Ts Ψ x y p q)) = (ip y') y * ∑ σ, ∑ τ, (vi (a2 Ψ σ τ p' q')) (a2 Ψ σ τ p q) + … - … - (ip q') p * ((((DD Ψ) y') q) p') y - (ip q') q * ∑ σ, ∑ τ, (vi (a2 Ψ σ τ y' p)) (a2 Ψ σ τ y p')
  simp only [Ts, E0, EE, map_add, LinearMap.add_apply, vi_cc2, Fin.sum_univ_two, DD_x, ga_ap, a2, dl00, dl01, dl10]; ring
lemma KTe (e y p q) : ∑ σ, vi (an σ e Ψ) (Tt Ψ σ y p q) = DD Ψ e y p q := by simp only [Tt, map_sum, vi_cr', DD_ap, a2]
lemma KTu (u y p q) : ∑ σ, vi (cr σ u Ψ) (Ts Ψ σ y p q) = 2 * ip u p * ga Ψ y q - ip u q * ga Ψ y p - DD Ψ u y p q := by
  rw [DD_cm, DD_x, ga_cm Ψ y, ga_cm Ψ y]; simp only [Ts, vi_cc]
  --> ⊢ ∑ σ, (dl σ σ * (ip u) p * (vi Ψ) (E0 Ψ q y) - (vi (((an σ) p) Ψ)) (((an σ) u) (E0 Ψ q y))) = 2 * (ip u) p * ((ga Ψ) q) y - (ip u) q * ((ga Ψ) p) y - -∑ σ, ∑ τ, (vi (a2 Ψ σ τ p q)) (a2 Ψ τ σ y u)
  simp [E0, EE, an_cr, vi_cr', ga_ap, a2]; ring
lemma EE_le (σ τ p y) (h : ip p p = 1) : vi (EE Ψ σ τ p y) (EE Ψ σ τ p y) ≤ vi (an τ y Ψ) (an τ y Ψ) := by simp [EE, vi_cc, h, vi_nn]
lemma vi_two {m} (A B : V m) : 2 * |vi A B| ≤ vi A A + vi B B := by
  have a := vi_nn (A - B); have b := vi_nn (A + B); lin at a b; rw [vi_cm B A] at a b
  --> a : 0 ≤ (vi A) A - (vi A) B - ((vi A) B - (vi B) B)
  --> b : 0 ≤ (vi A) A + (vi A) B + ((vi A) B + (vi B) B)
  rcases abs_cases (vi A B) with h | h <;> linarith
lemma E0_le (p y) (h : ip p p = 1) : vi (E0 Ψ p y) (E0 Ψ p y) ≤ 2 * ga Ψ y y := by
  simp only [E0, ga_ap, Fin.sum_univ_two]; lin
  --> ⊢ (vi (EE Ψ 0 0 p y)) (EE Ψ 0 0 p y) + (vi (EE Ψ 1 1 p y)) (EE Ψ 0 0 p y) + ((vi (EE Ψ 0 0 p y)) (EE Ψ 1 1 p y) + (vi (EE Ψ 1 1 p y)) (EE Ψ 1 1 p y)) ≤ 2 * ((vi (((an 0) y) Ψ)) (((an 0) y) Ψ) + (vi (((an 1) y) Ψ)) (((an 1) y) Ψ))
  linarith [EE_le Ψ 0 0 p y h, EE_le Ψ 1 1 p y h, vi_two (EE Ψ 0 0 p y) (EE Ψ 1 1 p y), vi_cm (EE Ψ 0 0 p y) (EE Ψ 1 1 p y), le_abs_self (vi (EE Ψ 0 0 p y) (EE Ψ 1 1 p y))]
lemma an_le (σ) {f} (h : ip f f ≤ 1) (A : V (n + 1)) : vi (an σ f A) (an σ f A) ≤ vi A A := by
  have := vi_nn (cr σ f A); rw [vi_cc, dl00] at this; /-> this : 0 ≤ 1 * (ip f) f * (vi A) A - (vi (((an σ) f) A)) (((an σ) f) A) -/ nlinarith [vi_nn A]
lemma DD_le {p q r s} (a : ip p p ≤ 1) (b : ip q q ≤ 1) (c : ip r r ≤ 1) (d : ip s s ≤ 1) : |DD Ψ p q r s| ≤ 4 * vi Ψ Ψ := by
  have : ∀ σ τ, ‖vi (a2 Ψ σ τ p q) (a2 Ψ σ τ r s)‖ ≤ vi Ψ Ψ := fun σ τ => by
    --> σ τ : Fin 2  ⊢ ‖(vi (a2 Ψ σ τ p q)) (a2 Ψ σ τ r s)‖ ≤ (vi Ψ) Ψ
    have := vi_two (a2 Ψ σ τ p q) (a2 Ψ σ τ r s); simp only [a2, norm_eq_abs] at this ⊢
    --> this : 2 * |(vi (((an τ) q) (((an σ) p) Ψ))) (((an τ) s) (((an σ) r) Ψ))| ≤ (vi (((an τ) q) (((an σ) p) Ψ))) (((an τ) q) (((an σ) p) Ψ)) + (vi (((an τ) s) (((an σ) r) Ψ))) (((an τ) s) (((an σ) r) Ψ))
    --> ⊢ |(vi (((an τ) q) (((an σ) p) Ψ))) (((an τ) s) (((an σ) r) Ψ))| ≤ (vi Ψ) Ψ
    linarith [(an_le τ b _).trans (an_le σ a Ψ), (an_le τ d _).trans (an_le σ c Ψ)]
  rw [DD_ap]; refine (norm_sum_le_of_le _ fun σ _ => norm_sum_le_of_le _ fun τ _ => this σ τ).trans ?_
  --> ⊢ ∑ b, ∑ b, (vi Ψ) Ψ ≤ 4 * (vi Ψ) Ψ
  simp; /-> ⊢ 2 * (2 * (vi Ψ) Ψ) ≤ 4 * (vi Ψ) Ψ -/ linarith

variable {ι : Type} [Fintype ι] [DecidableEq ι] (a : ι → H)
def TP (S T : ι → ι → H) : ℝ := ∑ p, ∑ q, ∑ r, ∑ s, ip (S p q) (T r s) * DD Ψ (a p) (a q) (a r) (a s)
def TR (S T : ι → ι → H) : ℝ := ∑ q, ∑ r, ∑ p, (2 * DD Ψ (S q r) (a p) (a r) (T q p) - DD Ψ (S q r) (a p) (a r) (T p q) - DD Ψ (S r q) (a p) (a r) (T q p) - DD Ψ (S r q) (a p) (T p q) (a r))
def TG (S T : ι → ι → H) : ℝ := ∑ p, ∑ q, (2 * ga Ψ (S p q) (T p q) - ga Ψ (S p q) (T q p))
def TB (w : ι → ι → ℝ) (S T : ι → ι → H) : ℝ := ∑ q, ∑ p, w p q * (2 * ga Ψ (S p q) (T p q) + ga Ψ ((2:ℝ) • S q p - S p q) ((2:ℝ) • T q p - T p q))
def TU (S : ι → ι → H) (u : H) : ℝ := ∑ p, ∑ q, (2 * ip u (a p) * ga Ψ (S p q) (a q) - ip u (a q) * ga Ψ (S p q) (a p))
def TL (e : H) (T : ι → ι → H) : ℝ := ∑ p, ∑ q, DD Ψ e (T p q) (a p) (a q)
def Ort : Prop := ∀ p q, ip (a p) (a q) = if p = q then 1 else 0
variable {a}
lemma TQ (ha : Ort a) (S T : ι → ι → H) : ∑ σ, (vi (∑ p : ι × ι, Tt Ψ σ (S p.1 p.2) (a p.1) (a p.2)) (∑ p : ι × ι, Tt Ψ σ (T p.1 p.2) (a p.1) (a p.2)) +
    vi (∑ p : ι × ι, Ts Ψ σ (S p.1 p.2) (a p.1) (a p.2)) (∑ p : ι × ι, Ts Ψ σ (T p.1 p.2) (a p.1) (a p.2))) = TP Ψ a S T + TR Ψ a S T + TG Ψ S T := by
  simp only [sum2, ← sum_add_distrib]; rw [sum_comm, sum_congr rfl fun _ _ => sum_comm]
  --> ⊢ ∑ x, ∑ y, ∑ x_1, ((vi (Tt Ψ x_1 (S x.1 x.2) (a x.1) (a x.2))) (Tt Ψ x_1 (T y.1 y.2) (a y.1) (a y.2)) + (vi (Ts Ψ x_1 (S x.1 x.2) (a x.1) (a x.2))) (Ts Ψ x_1 (T y.1 y.2) (a y.1) (a y.2))) = TP Ψ a S T + TR Ψ a S T + TG Ψ S T
  simp only [KT, ha _ _]
  simp only [Fintype.sum_prod_type, TP, TR, TG, sum_add_distrib, sum_sub_distrib, ite_mul, one_mul, zero_mul, sum_ite_irrel, sum_const_zero, sum_ite_eq, mem_univ, if_true]
  rw [sum_comm (f := fun r q => ∑ p, DD Ψ (S r q) (a p) (a r) (T q p)), sum_comm (f := fun r q => ∑ p, DD Ψ (S r q) (a p) (T p q) (a r))]; ring
lemma TR_le (ha : Ort a) {w : ι → ι → ℝ} (w0 : ∀ p q, 0 < w p q) (w1 : ∀ q, ∑ p, 1 / w p q ≤ 1) (T : ι → ι → H) : TR Ψ a T T + 2 * TG Ψ T T ≤ TB Ψ w T T := by
  have n1 : ∀ p, ip (a p) (a p) = 1 := fun p => by simp [ha p p]
  have : ∀ q, ∑ r, ∑ p, ((2 * DD Ψ (T q r) (a p) (a r) (T q p) - DD Ψ (T q r) (a p) (a r) (T p q) - DD Ψ (T r q) (a p) (a r) (T q p) - DD Ψ (T r q) (a p) (T p q) (a r))
      + ip (a r) (a p) * ((2 * ga Ψ (T q r) (T q p) - ga Ψ (T q r) (T p q)) + (2 * ga Ψ (T r q) (T p q) - ga Ψ (T r q) (T q p)))) ≤
      ∑ p, w p q * (2 * ga Ψ (T p q) (T p q) + ga Ψ ((2:ℝ) • T q p - T p q) ((2:ℝ) • T q p - T p q)) := by
    intro q
    --> q : ι
    have h1 := sum_le_sum (s := univ) fun σ _ => sum_le_sum (s := univ) fun τ _ => (cs_w vi vi_nn _ (w0 · q) (w1 q) fun p => EE Ψ σ τ (a p) (T p q)).trans
      (sum_le_sum fun p _ => mul_le_mul_of_nonneg_left (EE_le Ψ _ _ _ _ (n1 p)) (w0 p q).le)
    --> h1 : ∑ i, ∑ i_1, (vi (∑ i_2, EE Ψ i i_1 (a i_2) (T i_2 q))) (∑ i_2, EE Ψ i i_1 (a i_2) (T i_2 q)) ≤ ∑ i, ∑ i, ∑ i_1, w i_1 q * (vi (((an i) (T i_1 q)) Ψ)) (((an i) (T i_1 q)) Ψ)
    have h2 := (cs_w vi vi_nn _ (w0 · q) (w1 q) fun p => E0 Ψ (a p) ((2:ℝ) • T q p - T p q)).trans
      (sum_le_sum fun p _ => mul_le_mul_of_nonneg_left (E0_le Ψ _ _ (n1 p)) (w0 p q).le)
    --> h2 : (vi (∑ i, E0 Ψ (a i) (2 • T q i - T i q))) (∑ i, E0 Ψ (a i) (2 • T q i - T i q)) ≤ ∑ i, w i q * (2 * ((ga Ψ) (2 • T q i - T i q)) (2 • T q i - T i q))
    have h3 := vi_nn (∑ p, E0 Ψ (a p) (T p q))
    --> h3 : 0 ≤ (vi (∑ p, E0 Ψ (a p) (T p q))) (∑ p, E0 Ψ (a p) (T p q))
    have := add_le_add h1 (mul_le_mul_of_nonneg_left ((sub_le_self _ h3).trans h2) (by norm_num : (0:ℝ) ≤ 1/2))
    --> this : ∑ i, ∑ i_1, (vi (∑ i_2, EE Ψ i i_1 (a i_2) (T i_2 q))) (∑ i_2, EE Ψ i i_1 (a i_2) (T i_2 q)) + 1 / 2 * ((vi (∑ i, E0 Ψ (a i) (2 • T q i - T i q))) (∑ i, E0 Ψ (a i) (2 • T q i - T i q)) - (vi (∑ p, E0 Ψ (a p) (T p q))) (∑ p, E0 Ψ (a p) (T p q))) ≤ ∑ i, ∑ i, ∑ i_1, w i_1 q * (vi (((an i) (T i_1 q)) Ψ)) (((an i) (T i_1 q)) Ψ) + 1 / 2 * ∑ i, w i q * (2 * ((ga Ψ) (2 • T q i - T i q)) (2 • T q i - T i q))
    simp only [sum2, Fin.sum_univ_two, ← sum_sub_distrib, mul_sum, ← sum_add_distrib] at this
    refine (Eq.trans_le ?_ this).trans_eq ?_
    --> ⊢ … = ∑ x, ∑ x_1, ((vi (EE Ψ 0 0 (a x) (T x q))) (EE Ψ 0 0 (a x_1) (T x_1 q)) + (vi (EE Ψ 0 1 (a x) (T x q))) (EE Ψ 0 1 (a x_1) (T x_1 q)) + ((vi (EE Ψ 1 0 (a x) (T x q))) (EE Ψ 1 0 (a x_1) (T x_1 q)) + (vi (EE Ψ 1 1 (a x) (T x q))) (EE Ψ 1 1 (a x_1) (T x_1 q))) + 1 / 2 * ((vi (E0 Ψ (a x) (2 • T q x - T x q))) (E0 Ψ (a x_1) (2 • T q x_1 - T x_1 q)) - (vi (E0 Ψ (a x) (T x q))) (E0 Ψ (a x_1) (T x_1 q))))
    · refine sum_congr rfl fun r _ => sum_congr rfl fun p _ => ?_
      --> r : ι;  x✝¹ : r ∈ univ;  p : ι;  x✝ : p ∈ univ
      --> ⊢ … + … = (vi (EE Ψ 0 0 (a r) (T r q))) (EE Ψ 0 0 (a p) (T p q)) + (vi (EE Ψ 0 1 (a r) (T r q))) (EE Ψ 0 1 (a p) (T p q)) + ((vi (EE Ψ 1 0 (a r) (T r q))) (EE Ψ 1 0 (a p) (T p q)) + (vi (EE Ψ 1 1 (a r) (T r q))) (EE Ψ 1 1 (a p) (T p q))) + 1 / 2 * ((vi (E0 Ψ (a r) (2 • T q r - T r q))) (E0 Ψ (a p) (2 • T q p - T p q)) - (vi (E0 Ψ (a r) (T r q))) (E0 Ψ (a p) (T p q)))
      have := KS Ψ (a r) (T r q) (a p) (T p q); simp only [Fin.sum_univ_two] at this
      --> this : (vi (EE Ψ 0 0 (a r) (T r q))) (EE Ψ 0 0 (a p) (T p q)) + (vi (EE Ψ 0 1 (a r) (T r q))) (EE Ψ 0 1 (a p) (T p q)) + ((vi (EE Ψ 1 0 (a r) (T r q))) (EE Ψ 1 0 (a p) (T p q)) + (vi (EE Ψ 1 1 (a r) (T r q))) (EE Ψ 1 1 (a p) (T p q))) = 2 * (ip (a r)) (a p) * ((ga Ψ) (T r q)) (T p q) - ((((DD Ψ) (T r q)) (a p)) (T p q)) (a r)
      simp only [K0, this, DD_sub]; lin; ring
    --> ⊢ ∑ x, (w x q * (vi (((an 0) (T x q)) Ψ)) (((an 0) (T x q)) Ψ) + w x q * (vi (((an 1) (T x q)) Ψ)) (((an 1) (T x q)) Ψ) + (w x q * (vi (((an 0) (T x q)) Ψ)) (((an 0) (T x q)) Ψ) + w x q * (vi (((an 1) (T x q)) Ψ)) (((an 1) (T x q)) Ψ)) + 1 / 2 * (w x q * (2 * ((ga Ψ) (2 • T q x - T x q)) (2 • T q x - T x q)))) = …
    · refine sum_congr rfl fun p _ => ?_
      --> p : ι;  x✝ : p ∈ univ
      --> ⊢ w p q * (vi (((an 0) (T p q)) Ψ)) (((an 0) (T p q)) Ψ) + w p q * (vi (((an 1) (T p q)) Ψ)) (((an 1) (T p q)) Ψ) + (w p q * (vi (((an 0) (T p q)) Ψ)) (((an 0) (T p q)) Ψ) + w p q * (vi (((an 1) (T p q)) Ψ)) (((an 1) (T p q)) Ψ)) + 1 / 2 * (w p q * (2 * …)) = w p q * (2 * ((ga Ψ) (T p q)) (T p q) + ((ga Ψ) (2 • T q p - T p q)) (2 • T q p - T p q))
      rw [ga_ap Ψ (T p q), Fin.sum_univ_two]; /-> ⊢ … = w p q * (2 * ((vi (((an 0) (T p q)) Ψ)) (((an 0) (T p q)) Ψ) + (vi (((an 1) (T p q)) Ψ)) (((an 1) (T p q)) Ψ)) + …) -/ ring
  refine Eq.trans_le ?_ (sum_le_sum fun q _ => this q)
  --> ⊢ TR Ψ a T T + 2 * TG Ψ T T = ∑ i, ∑ r, ∑ p, (2 * ((((DD Ψ) (T i r)) (a p)) (a r)) (T i p) - ((((DD Ψ) (T i r)) (a p)) (a r)) (T p i) - ((((DD Ψ) (T r i)) (a p)) (a r)) (T i p) - ((((DD Ψ) (T r i)) (a p)) (T p i)) (a r) + (ip (a r)) (a p) * (2 * ((ga Ψ) (T i r)) (T i p) - ((ga Ψ) (T i r)) (T p i) + (2 * ((ga Ψ) (T r i)) (T p i) - ((ga Ψ) (T r i)) (T i p))))
  simp only [sum_add_distrib, ha _ _, ite_mul, one_mul, zero_mul, sum_ite_eq, mem_univ, if_true]
  --> ⊢ TR Ψ a T T + 2 * TG Ψ T T = ∑ x, ∑ x_1, ∑ x_2, (2 * ((((DD Ψ) (T x x_1)) (a x_2)) (a x_1)) (T x x_2) - ((((DD Ψ) (T x x_1)) (a x_2)) (a x_1)) (T x_2 x) - ((((DD Ψ) (T x_1 x)) (a x_2)) (a x_1)) (T x x_2) - ((((DD Ψ) (T x_1 x)) (a x_2)) (T x_2 x)) (a x_1)) + (∑ x, ∑ x_1, (2 * ((ga Ψ) (T x x_1)) (T x x_1) - ((ga Ψ) (T x x_1)) (T x_1 x)) + ∑ x, ∑ x_1, (2 * ((ga Ψ) (T x_1 x)) (T x_1 x) - ((ga Ψ) (T x_1 x)) (T x x_1)))
  rw [two_mul (TG ..)]; congr 2; /-> ⊢ TG Ψ T T = ∑ x, ∑ x_1, (2 * ((ga Ψ) (T x_1 x)) (T x_1 x) - ((ga Ψ) (T x_1 x)) (T x x_1)) -/ exact sum_comm
abbrev TM (ι : Type) := H × H × (ι → ι → H) × (ι → ι → H)
def TT0 (a : ι → H) (w : ι → ι → ℝ) (x y : TM ι) : ℝ := ga Ψ x.1 y.1 + 2 * ga Ψ x.1 y.2.1 + 2 * TL Ψ a x.1 y.2.2.1 + 2 * TL Ψ a x.1 y.2.2.2
  + (TP Ψ a x.2.2.1 y.2.2.1 + TR Ψ a x.2.2.1 y.2.2.1 + TG Ψ x.2.2.1 y.2.2.1 + 2 * TU Ψ a x.2.2.1 y.2.1 + 2 * ip x.2.1 y.2.1 * vi Ψ Ψ)
  + 2 * (TP Ψ a x.2.2.2 y.2.2.1 + TR Ψ a x.2.2.2 y.2.2.1 + TG Ψ x.2.2.2 y.2.2.1 + TU Ψ a x.2.2.2 y.2.1)
  + (TP Ψ a x.2.2.2 y.2.2.2 + TB Ψ w x.2.2.2 y.2.2.2 - TG Ψ x.2.2.2 y.2.2.2)
lemma TT_nn (ha : Ort a) {w : ι → ι → ℝ} (w0 : ∀ p q, 0 < w p q) (w1 : ∀ q, ∑ p, 1 / w p q ≤ 1) (x) : 0 ≤ TT0 Ψ a w x x := by
  obtain ⟨e, u, A, E⟩ := x
  --> e u : H;  A E : ι → ι → H  ⊢ 0 ≤ TT0 Ψ a w (e, u, A, E) (e, u, A, E)
  let t := fun (T : ι → ι → H) σ => ∑ p : ι × ι, Tt Ψ σ (T p.1 p.2) (a p.1) (a p.2)
  let s := fun (T : ι → ι → H) σ => ∑ p : ι × ι, Ts Ψ σ (T p.1 p.2) (a p.1) (a p.2)
  have h1 : ∀ S T, ∑ σ, (vi (t S σ) (t T σ) + vi (s S σ) (s T σ)) = _ := TQ Ψ ha
  --> h1 : ∀ (S T : ι → ι → H), ∑ σ, ((vi (t S σ)) (t T σ) + (vi (s S σ)) (s T σ)) = TP Ψ a S T + TR Ψ a S T + TG Ψ S T
  have h2 : ∀ e T, ∑ σ, vi (an σ e Ψ) (t T σ) = TL Ψ a e T := fun e T => by
    --> T : ι → ι → H  ⊢ ∑ σ, (vi (((an σ) e) Ψ)) (t T σ) = TL Ψ a e T
    simp only [t, map_sum]; rw [sum_comm]; /-> ⊢ ∑ y, ∑ x, (vi (((an x) e) Ψ)) (Tt Ψ x (T y.1 y.2) (a y.1) (a y.2)) = TL Ψ a e T -/ simp only [KTe, Fintype.sum_prod_type, TL]
  have h3 : ∀ T, ∑ σ, vi (cr σ u Ψ) (s T σ) = TU Ψ a T u - TL Ψ a u T := fun T => by
    --> T : ι → ι → H  ⊢ ∑ σ, (vi (((cr σ) u) Ψ)) (s T σ) = TU Ψ a T u - TL Ψ a u T
    simp only [s, map_sum]; rw [sum_comm]; /-> ⊢ ∑ y, ∑ x, (vi (((cr x) u) Ψ)) (Ts Ψ x (T y.1 y.2) (a y.1) (a y.2)) = TU Ψ a T u - TL Ψ a u T -/ simp only [KTu, Fintype.sum_prod_type, TL, TU, sum_sub_distrib]
  clear_value t s
  have sq : ∀ {m} (A B : V m), vi (A + B) (A + B) = vi A A + 2 * vi A B + vi B B := fun A B => by lin; rw [vi_cm B A]; /-> A B : V m✝  ⊢ (vi A) A + (vi A) B + ((vi A) B + (vi B) B) = (vi A) A + 2 * (vi A) B + (vi B) B -/ ring
  have := sum_nonneg (s := univ) fun σ _ => add_nonneg (vi_nn (an σ e Ψ + (an σ u Ψ + (t E σ + t A σ)))) (vi_nn (cr σ u Ψ + (s E σ + s A σ)))
  --> this : 0 ≤ ∑ i, ((vi (((an i) e) Ψ + (((an i) u) Ψ + (t E i + t A i)))) (((an i) e) Ψ + (((an i) u) Ψ + (t E i + t A i))) + (vi (((cr i) u) Ψ + (s E i + s A i))) (((cr i) u) Ψ + (s E i + s A i)))
  simp only [sq] at this; simp only [map_add, vi_cc, dl00, Fin.sum_univ_two] at this h1 h2 h3
  --> h1 : ∀ (S T : ι → ι → H), (vi (t S 0)) (t T 0) + (vi (s S 0)) (s T 0) + ((vi (t S 1)) (t T 1) + (vi (s S 1)) (s T 1)) = TP Ψ a S T + TR Ψ a S T + TG Ψ S T
  --> h2 : ∀ (e : H) (T : ι → ι → H), (vi (((an 0) e) Ψ)) (t T 0) + (vi (((an 1) e) Ψ)) (t T 1) = TL Ψ a e T
  --> h3 : ∀ (T : ι → ι → H), (vi (((cr 0) u) Ψ)) (s T 0) + (vi (((cr 1) u) Ψ)) (s T 1) = TU Ψ a T u - TL Ψ a u T
  simp only [TT0, ga_ap, Fin.sum_univ_two]
  --> ⊢ 0 ≤ (vi (((an 0) e) Ψ)) (((an 0) e) Ψ) + (vi (((an 1) e) Ψ)) (((an 1) e) Ψ) + 2 * ((vi (((an 0) e) Ψ)) (((an 0) u) Ψ) + (vi (((an 1) e) Ψ)) (((an 1) u) Ψ)) + 2 * TL Ψ a e A + 2 * TL Ψ a e E + (TP Ψ a A A + TR Ψ a A A + TG Ψ A A + 2 * TU Ψ a A u + 2 * (ip u) u * (vi Ψ) Ψ) + 2 * (TP Ψ a E A + TR Ψ a E A + TG Ψ E A + TU Ψ a E u) + (TP Ψ a E E + TB Ψ w E E - TG Ψ E E)
  linarith [h1 A A, h1 E A, h1 E E, h2 e A, h2 e E, h2 u A, h2 u E, h3 A, h3 E, TR_le Ψ ha w0 w1 E]
section
variable (S T U : ι → ι → H) (c : ℝ) (u v : H) (w : ι → ι → ℝ)
macro "blin" : tactic => `(tactic| (simp only [TP, TR, TG, TB, TU, TL, Pi.add_apply, Pi.smul_apply, Finset.mul_sum, ← Finset.sum_add_distrib]; refine ⟨?_, ?_, ?_, ?_⟩ <;> (repeat (refine Finset.sum_congr rfl fun _ _ => ?_)) <;> lin <;> ring))
lemma TP_l : TP Ψ a (S + U) T = TP Ψ a S T + TP Ψ a U T ∧ TP Ψ a (c • S) T = c * TP Ψ a S T ∧ TP Ψ a S (T + U) = TP Ψ a S T + TP Ψ a S U ∧ TP Ψ a S (c • T) = c * TP Ψ a S T := by blin
lemma TR_l : TR Ψ a (S + U) T = TR Ψ a S T + TR Ψ a U T ∧ TR Ψ a (c • S) T = c * TR Ψ a S T ∧ TR Ψ a S (T + U) = TR Ψ a S T + TR Ψ a S U ∧ TR Ψ a S (c • T) = c * TR Ψ a S T := by blin
lemma TG_l : TG Ψ (S + U) T = TG Ψ S T + TG Ψ U T ∧ TG Ψ (c • S) T = c * TG Ψ S T ∧ TG Ψ S (T + U) = TG Ψ S T + TG Ψ S U ∧ TG Ψ S (c • T) = c * TG Ψ S T := by blin
lemma TB_l : TB Ψ w (S + U) T = TB Ψ w S T + TB Ψ w U T ∧ TB Ψ w (c • S) T = c * TB Ψ w S T ∧ TB Ψ w S (T + U) = TB Ψ w S T + TB Ψ w S U ∧ TB Ψ w S (c • T) = c * TB Ψ w S T := by blin
lemma TU_l : TU Ψ a (S + U) u = TU Ψ a S u + TU Ψ a U u ∧ TU Ψ a (c • S) u = c * TU Ψ a S u ∧ TU Ψ a S (u + v) = TU Ψ a S u + TU Ψ a S v ∧ TU Ψ a S (c • u) = c * TU Ψ a S u := by blin
lemma TL_l : TL Ψ a (u + v) T = TL Ψ a u T + TL Ψ a v T ∧ TL Ψ a (c • u) T = c * TL Ψ a u T ∧ TL Ψ a u (T + U) = TL Ψ a u T + TL Ψ a u U ∧ TL Ψ a u (c • T) = c * TL Ψ a u T := by blin
end
def TT (a : ι → H) (w : ι → ι → ℝ) : TM ι →ₗ[ℝ] TM ι →ₗ[ℝ] ℝ := LinearMap.mk₂ ℝ (TT0 Ψ a w)
  (by intros; simp only [TT0, Prod.fst_add, Prod.snd_add, (TP_l Ψ _ _ _ 0).1, (TR_l Ψ _ _ _ 0).1, (TG_l Ψ _ _ _ 0).1, (TB_l Ψ _ _ _ 0 _).1, (TU_l Ψ _ _ 0 _ 0).1, (TL_l Ψ _ 0 0 _ _).1]; lin; /-> m₁✝ m₂✝ n✝ : TM ι  ⊢ (long) -/ ring)
  (by intros; simp only [TT0, Prod.smul_fst, Prod.smul_snd, (TP_l Ψ _ _ 0 _).2.1, (TR_l Ψ _ _ 0 _).2.1, (TG_l Ψ _ _ 0 _).2.1, (TB_l Ψ _ _ 0 _ _).2.1, (TU_l Ψ _ 0 _ _ 0).2.1, (TL_l Ψ _ 0 _ _ 0).2.1]; lin; /-> c✝ : ℝ;  m✝ n✝ : TM ι  ⊢ (long) -/ ring)
  (by intros; simp only [TT0, Prod.fst_add, Prod.snd_add, (TP_l Ψ _ _ _ 0).2.2.1, (TR_l Ψ _ _ _ 0).2.2.1, (TG_l Ψ _ _ _ 0).2.2.1, (TB_l Ψ _ _ _ 0 _).2.2.1, (TU_l Ψ _ 0 0 _ _).2.2.1, (TL_l Ψ _ _ 0 _ 0).2.2.1]; lin; /-> m✝ n₁✝ n₂✝ : TM ι  ⊢ (long) -/ ring)
  (by intros; simp only [TT0, Prod.smul_fst, Prod.smul_snd, (TP_l Ψ _ _ 0 _).2.2.2, (TR_l Ψ _ _ 0 _).2.2.2, (TG_l Ψ _ _ 0 _).2.2.2, (TB_l Ψ _ _ 0 _ _).2.2.2, (TU_l Ψ _ 0 _ _ 0).2.2.2, (TL_l Ψ _ 0 _ _ 0).2.2.2]; lin; ring)
lemma TT_ap (w x y) : TT Ψ a w x y = TT0 Ψ a w x y := rfl
lemma Tz (T : ι → ι → H) (u w) : TP Ψ a 0 T = 0 ∧ TP Ψ a T 0 = 0 ∧ TR Ψ a 0 T = 0 ∧ TR Ψ a T 0 = 0 ∧ TG Ψ 0 T = 0 ∧ TG Ψ T 0 = 0 ∧ TB Ψ w 0 T = 0 ∧ TB Ψ w T 0 = 0 ∧
    TU Ψ a 0 u = 0 ∧ TU Ψ a T 0 = 0 ∧ TL Ψ a 0 T = 0 ∧ TL Ψ a u 0 = 0 := by simp [TP, TR, TG, TB, TU, TL]
variable {φ μ κ : Type} [Fintype φ] [DecidableEq φ] [Fintype μ] [Fintype κ] [DecidableEq κ]
def cpl (ε G : φ → φ → ℝ) (Y Z : φ → κ → ℝ) : φ ⊕ κ ⊕ φ → φ ⊕ κ ⊕ φ → ℝ :=
  Sum.elim (fun f => Sum.elim (ε f) (Sum.elim (Y f) fun g => if f = g then 1 else 0))
    (Sum.elim (fun k => Sum.elim (Y · k) (Sum.elim (fun l => if k = l then 1 else 0) (Z · k))) fun f => Sum.elim (fun g => if f = g then 1 else 0) (Sum.elim (Z f) (G f)))
lemma T2 (ha : Ort a) {w : ι → ι → ℝ} (w0 : ∀ p q, 0 < w p q) (w1 : ∀ q, ∑ p, 1 / w p q ≤ 1) {ε G : φ → φ → ℝ} {Y Z : φ → κ → ℝ}
    (hG : Gr (cpl ε G Y Z)) (F : φ → H) (u : κ → H) (A : κ → ι → ι → H) (E : μ → ι → ι → H) (i : μ → φ) {u0 u' : φ → H} {A0 A' : φ → ι → ι → H}
    (hu0 : ∀ f, u0 f = ∑ k, Y f k • u k) (hA0 : ∀ f, A0 f = ∑ k, Y f k • A k) (hu : ∀ f, u' f = ∑ k, Z f k • u k) (hA : ∀ f, A' f = ∑ k, Z f k • A k) :
    0 ≤ ∑ f, ∑ f', ε f f' * ga Ψ (F f) (F f') + ∑ f, (2 * ga Ψ (F f) (u0 f) + 2 * TL Ψ a (F f) (A0 f)) + ∑ m, 2 * TL Ψ a (F (i m)) (E m)
    + ∑ f, (TP Ψ a (A f) (A f) + TR Ψ a (A f) (A f) + TG Ψ (A f) (A f) + 2 * TU Ψ a (A f) (u f) + 2 * ip (u f) (u f) * vi Ψ Ψ)
    + ∑ m, 2 * (TP Ψ a (E m) (A' (i m)) + TR Ψ a (E m) (A' (i m)) + TG Ψ (E m) (A' (i m)) + TU Ψ a (E m) (u' (i m)))
    + ∑ m, ∑ m', G (i m) (i m') * (TP Ψ a (E m) (E m') + TB Ψ w (E m) (E m') - TG Ψ (E m) (E m')) := by
  have := (hG.comp (Sum.map id (Sum.map id i))).dot (TT Ψ a w) (TT_nn Ψ ha w0 w1)
    (Sum.elim (fun f => (F f, 0, 0, 0)) (Sum.elim (fun f => (0, u f, A f, 0)) fun m => (0, 0, 0, E m)))
  --> this : 0 ≤ ∑ i_1, ∑ j, cpl ε G Y Z (Sum.map id (Sum.map id i) i_1) (Sum.map id (Sum.map id i) j) * ((TT Ψ a w) (Sum.elim (fun f => (F f, 0, 0, 0)) (Sum.elim (fun f => (0, u f, A f, 0)) fun m => (0, 0, 0, E m)) i_1)) (Sum.elim (fun f => (F f, 0, 0, 0)) (Sum.elim (fun f => (0, u f, A f, 0)) fun m => (0, 0, 0, E m)) j)
  have e : ∀ x (z : κ → ℝ), ∑ k, z k * TT Ψ a w x (0, u k, A k, 0) = TT Ψ a w x (0, ∑ k, z k • u k, ∑ k, z k • A k, 0) := fun x z => by
    --> x : TM ι;  z : κ → ℝ
    --> ⊢ ∑ k, z k * ((TT Ψ a w) x) (0, u k, A k, 0) = ((TT Ψ a w) x) (0, ∑ k, z k • u k, ∑ k, z k • A k, 0)
    rw [show ((0, ∑ k, z k • u k, ∑ k, z k • A k, 0) : TM ι) = ∑ k, z k • (0, u k, A k, 0) by simp [Prod.ext_iff, Prod.fst_sum, Prod.snd_sum]]; /-> ⊢ ∑ k, z k * ((TT Ψ a w) x) (0, u k, A k, 0) = ((TT Ψ a w) x) (∑ k, z k • (0, u k, A k, 0)) -/ slin
  simp only [Fintype.sum_sum_type, Sum.map_inl, Sum.map_inr, Sum.elim_inl, Sum.elim_inr, id, cpl, ite_mul, one_mul, zero_mul, sum_ite_eq, mem_univ, if_true, sum_add_distrib] at this
  simp only [e, ← hu0, ← hA0, ← hu, ← hA] at this
  rw [sum_comm (γ := φ) (α := μ)] at this
  have z := Tz Ψ (a := a); simp only [forall_and, forall_const] at z
  simp only [TT_ap, TT0, z, map_zero, LinearMap.zero_apply, mul_zero, zero_mul, add_zero, zero_add, sub_zero, sum_const_zero, sum_ite_eq', mem_univ, if_true] at this
  linarith
end S
end
noncomputable section
namespace S
open MeasureTheory Real Finset
variable {ι φ μ κ : Type} [Fintype ι] [DecidableEq ι] [Fintype φ] [DecidableEq φ] [Fintype μ] [Fintype κ]
attribute [local irreducible] DD ga vi ip
lemma sum_sym {f g : μ → μ → ℝ} (h : ∀ p q, f p q + f q p = g p q + g q p) : ∑ p, ∑ q, f p q = ∑ p, ∑ q, g p q := by
  have := sum_congr (s₁ := univ) rfl fun p _ => sum_congr (s₁ := univ) rfl fun q _ => h p q
  simp only [sum_add_distrib] at this; rw [← sum_comm (f := f), ← sum_comm (f := g)] at this; linarith
def Ps {α : Type} (A : α → α → ℝ) : Prop := Gr fun i j => (A i j + A j i) / 2
lemma Ps.comp {α β : Type} {A : α → α → ℝ} (h : Ps A) (f : β → α) : Ps fun i j => A (f i) (f j) := Gr.comp h f
lemma Ps.gr {α : Type} {A : α → α → ℝ} (h : Ps A) (s : ∀ i j, A i j = A j i) : Gr A := by
  unfold Ps at h; convert h using 3 with i j; rw [s j i]; /-> h : Gr fun i j => (A i j + A j i) / 2;  i j : α  ⊢ A i j = (A i j + A i j) / 2 -/ ring
lemma Ps.dot {M : Type} [AddCommGroup M] [Module ℝ M] {A : μ → μ → ℝ} (h : Ps A) (B : M →ₗ[ℝ] M →ₗ[ℝ] ℝ) (p : ∀ v, 0 ≤ B v v) (s : ∀ v w, B v w = B w v) (v : μ → M) :
    0 ≤ ∑ i, ∑ j, A i j * B (v i) (v j) := (Gr.dot h B p v).trans_eq (sum_sym fun i j => by rw [s (v j)]; /-> ⊢ (A i j + A j i) / 2 * (B (v i)) (v j) + (A j i + A i j) / 2 * (B (v i)) (v j) = A i j * (B (v i)) (v j) + A j i * (B (v i)) (v j) -/ ring)
lemma Ps.vi {m} {A : μ → μ → ℝ} (h : Ps A) (v : κ → μ → V m) : 0 ≤ ∑ i, ∑ j, A i j * ∑ k, vi (v k i) (v k j) :=
  (sum_nonneg (s := univ) fun k _ => h.dot S.vi vi_nn vi_cm (v k)).trans_eq (by slin; /-> ⊢ ∑ i, ∑ i_1, ∑ j, A i_1 j * (S.vi (v i i_1)) (v i j) = ∑ x, ∑ x_1, ∑ i, A x x_1 * (S.vi (v i x)) (v i x_1) -/ sperm 1 1 0)
lemma Ps.nn {A : μ → μ → ℝ} (h : Ps A) (v : μ → ℝ) : 0 ≤ ∑ i, ∑ j, A i j * (v i * v j) := h.dot (LinearMap.mul ℝ ℝ) mul_self_nonneg mul_comm v
variable {n : ℕ} (Ψ : V (n + 4)) {a : ι → H}
lemma ga_nn (f) : 0 ≤ ga Ψ f f := by rw [ga_ap]; /-> ⊢ 0 ≤ ∑ σ, (vi (((an σ) f) Ψ)) (((an σ) f) Ψ) -/ exact sum_nonneg fun _ _ => vi_nn _
lemma DD_smul (c : ℝ) (p q r s : H) : DD Ψ (c • p) q r s = c * DD Ψ p q r s := by rw [DD_cm, DD_cm Ψ p]; /-> ⊢ ((((DD Ψ) r) s) (c • p)) q = c * ((((DD Ψ) r) s) p) q -/ lin
lemma DD_smul2 (c : ℝ) (p q r s : H) : DD Ψ p (c • q) r s = c * DD Ψ p q r s := by rw [DD_cm, DD_cm Ψ p]; /-> ⊢ ((((DD Ψ) r) s) p) (c • q) = c * ((((DD Ψ) r) s) p) q -/ lin
lemma DD_sum (p : μ → H) (q r s : H) : DD Ψ (∑ i, p i) q r s = ∑ i, DD Ψ (p i) q r s := by simp only [DD_cm Ψ _ q r s]; /-> ⊢ ((((DD Ψ) r) s) (∑ i, p i)) q = ∑ x, ((((DD Ψ) r) s) (p x)) q -/ lin
lemma DD_sum2 (q : μ → H) (p r s : H) : DD Ψ p (∑ i, q i) r s = ∑ i, DD Ψ p (q i) r s := by simp only [DD_cm Ψ p _ r s]; /-> ⊢ ((((DD Ψ) r) s) p) (∑ i, q i) = ∑ x, ((((DD Ψ) r) s) p) (q x) -/ lin
def R1 (c : ι → ι → ℝ) (Y : H) : ι → ι → H := fun p q => c p q • Y
def RA (a : ι → H) (t : ι → ι → ι → ℝ) : ι → ι → H := fun p q => ∑ y, t y p q • a y
def XX (c : ι → ι → ℝ) (s : ι → ι → ι → ℝ) (y p q : ι) : ℝ := ∑ k, (c k p * (s q k y + s q k y - s q y k) - c p k * s q k y - c q k * s p y k)
def XG (c : ι → ι → ℝ) (s : ι → ι → ι → ℝ) (y : ι) : ℝ := ∑ p, ∑ q, c p q * (2 * s y p q - s y q p)
def XU (c : ι → ι → ℝ) (u : ι → ℝ) (y : ι) : ℝ := ∑ p, u p * (2 * c p y - c y p)
def WC (w c : ι → ι → ℝ) (p q : ι) : ℝ := (3 * w p q + 4 * w q p - 2) * c p q + (1 - 2 * w p q - 2 * w q p) * c q p
lemma TR_1 (c Y s) : TR Ψ a (R1 c Y) (RA a s) = ∑ y, ∑ p, ∑ q, XX c s y p q * DD Ψ Y (a y) (a p) (a q) := by
  simp only [TR, R1, RA, XX, DD_smul, two_mul]; slin; simp only [sub_mul, mul_sub, add_mul, mul_add, sum_sub_distrib, sum_add_distrib]
  refine congrArg₂ (· - ·) (congrArg₂ (· - ·) (congrArg₂ (· - ·) (congrArg₂ (· + ·) ?_ ?_) ?_) ?_) ?_
  --> ⊢ ∑ x, ∑ x_1, ∑ x_2, ∑ i, c x x_1 * (s i x x_2 * ((((DD Ψ) Y) (a x_2)) (a x_1)) (a i)) = ∑ x, ∑ x_1, ∑ x_2, ∑ x_3, c x_3 x_1 * s x_2 x_3 x * ((((DD Ψ) Y) (a x)) (a x_1)) (a x_2)
  iterate 4 (sperm 2 1 1 0; ring)
  --> ⊢ ∑ x, ∑ x_1, ∑ x_2, ∑ i, c x_1 x * (s i x_2 x * ((((DD Ψ) Y) (a x_2)) (a i)) (a x_1)) = ∑ x, ∑ x_1, ∑ x_2, ∑ x_3, c x_2 x_3 * s x_1 x x_3 * ((((DD Ψ) Y) (a x)) (a x_1)) (a x_2)
  sperm 2 2 1 0; /-> x✝⁷ : ι;  x✝⁶ : x✝⁷ ∈ univ;  x✝⁵ : ι;  x✝⁴ : x✝⁵ ∈ univ;  x✝³ : ι;  x✝² : x✝³ ∈ univ;  x✝¹ : ι;  x✝ : x✝¹ ∈ univ  ⊢ c x✝³ x✝¹ * (s x✝⁵ x✝⁷ x✝¹ * ((((DD Ψ) Y) (a x✝⁷)) (a x✝⁵)) (a x✝³)) = c x✝³ x✝¹ * s x✝⁵ x✝⁷ x✝¹ * ((((DD Ψ) Y) (a x✝⁷)) (a x✝⁵)) (a x✝³) -/ ring
lemma TG_1 (c Y s) : TG Ψ (R1 c Y) (RA a s) = ∑ y, XG c s y * ga Ψ Y (a y) := by
  simp only [TG, R1, RA, XG]; slin; simp only [← sum_sub_distrib]; sperm 2 0 0; /-> x✝⁵ : ι;  x✝⁴ : x✝⁵ ∈ univ;  x✝³ : ι;  x✝² : x✝³ ∈ univ;  x✝¹ : ι;  x✝ : x✝¹ ∈ univ  ⊢ 2 * (s x✝⁵ x✝³ x✝¹ * (c x✝³ x✝¹ * ((ga Ψ) Y) (a x✝⁵))) - s x✝⁵ x✝¹ x✝³ * (c x✝³ x✝¹ * ((ga Ψ) Y) (a x✝⁵)) = c x✝³ x✝¹ * (2 * s x✝⁵ x✝³ x✝¹ - s x✝⁵ x✝¹ x✝³) * ((ga Ψ) Y) (a x✝⁵) -/ ring
lemma Ort.ip (ha : Ort a) (u : ι → ℝ) (p) : ip (∑ y, u y • a y) (a p) = u p := by simp [ha _ _]
lemma TU_1 (ha : Ort a) (c Y) (u : ι → ℝ) : TU Ψ a (R1 c Y) (∑ y, u y • a y) = ∑ y, XU c u y * ga Ψ Y (a y) := by
  simp only [TU, ha.ip, R1, XU]; slin; /-> ⊢ ∑ x, ∑ x_1, (2 * u x * (c x x_1 * ((ga Ψ) Y) (a x_1)) - u x_1 * (c x x_1 * ((ga Ψ) Y) (a x))) = ∑ x, ∑ i, u i * (2 * c i x - c x i) * ((ga Ψ) Y) (a x) -/ exact sum_sym fun p q => by ring
lemma TR_A (t T) : TR Ψ a (RA a t) T = ∑ y, TR Ψ a (R1 (t y) (a y)) T := by
  simp only [TR, RA, R1, DD_sum, mul_sum, ← sum_sub_distrib]; sperm 3
lemma TG_A (t T) : TG Ψ (RA a t) T = ∑ y, TG Ψ (R1 (t y) (a y)) T := by
  simp only [TG, RA, R1, map_sum, LinearMap.sum_apply, mul_sum, ← sum_sub_distrib]; /-> ⊢ ∑ x, ∑ x_1, ∑ x_2, (2 * ((ga Ψ) (t x_2 x x_1 • a x_2)) (T x x_1) - ((ga Ψ) (t x_2 x x_1 • a x_2)) (T x_1 x)) = ∑ y, ∑ p, ∑ q, (2 * ((ga Ψ) (t y p q • a y)) (T p q) - ((ga Ψ) (t y p q • a y)) (T q p)) -/ sperm 2
lemma TU_A (t u) : TU Ψ a (RA a t) u = ∑ y, TU Ψ a (R1 (t y) (a y)) u := by
  simp only [TU, RA, R1, map_sum, LinearMap.sum_apply, mul_sum, ← sum_sub_distrib]; /-> ⊢ ∑ x, ∑ x_1, ∑ x_2, (2 * (ip u) (a x) * ((ga Ψ) (t x_2 x x_1 • a x_2)) (a x_1) - (ip u) (a x_1) * ((ga Ψ) (t x_2 x x_1 • a x_2)) (a x)) = ∑ y, ∑ p, ∑ q, (2 * (ip u) (a p) * ((ga Ψ) (t y p q • a y)) (a q) - (ip u) (a q) * ((ga Ψ) (t y p q • a y)) (a p)) -/ sperm 2
lemma TB_1 (w c c' : ι → ι → ℝ) (Y Y') : TB Ψ w (R1 c Y) (R1 c' Y') - TG Ψ (R1 c Y) (R1 c' Y') = (∑ p, ∑ q, c p q * WC w c' p q) * ga Ψ Y Y' := by
  simp only [TB, TG, R1, sum_mul, ← sum_sub_distrib, WC]; /-> ⊢ ∑ x, ∑ x_1, (w x_1 x * (2 * ((ga Ψ) (c x_1 x • Y)) (c' x_1 x • Y') + ((ga Ψ) (2 • c x x_1 • Y - c x_1 x • Y)) (2 • c' x x_1 • Y' - c' x_1 x • Y')) - (2 * ((ga Ψ) (c x x_1 • Y)) (c' x x_1 • Y') - ((ga Ψ) (c x x_1 • Y)) (c' x_1 x • Y'))) = ∑ x, ∑ i, c x i * ((3 * w x i + 4 * w i x - 2) * c' x i + (1 - 2 * w x i - 2 * w i x) * c' i x) * ((ga Ψ) Y) Y' -/ exact sum_sym fun p q => by lin; /-> p q : ι  ⊢ (long) -/ ring
def D4 (a : ι → H) (W : ι → ι → ι → ι → ℝ) : ℝ := ∑ p, ∑ q, ∑ r, ∑ s, W p q r s * DD Ψ (a p) (a q) (a r) (a s)
def G2 (F : φ → H) (a : μ → H) (W : φ → μ → ℝ) : ℝ := ∑ p, ∑ q, W p q * ga Ψ (F p) (a q)
macro "dsm" : tactic => `(tactic| simp only [Fintype.sum_prod_type, mul_add, mul_sub, add_mul, sub_mul, Finset.sum_add_distrib, Finset.sum_sub_distrib, ite_mul, mul_ite, one_mul, zero_mul, mul_zero, Finset.sum_ite_irrel, Finset.sum_const_zero, Finset.sum_ite_eq, Finset.mem_univ, if_true, Finset.sum_mul])
lemma condP {W : ι → ι → ι → ι → ℝ} (h : Ps fun x y : ι × ι => W x.1 x.2 y.1 y.2 + W x.2 x.1 y.2 y.1) : 0 ≤ D4 Ψ a W := by
  have := h.vi fun (k : Fin 2 × Fin 2) x => a2 Ψ k.1 k.2 (a x.1) (a x.2)
  --> this : 0 ≤ ∑ i, ∑ j, (W i.1 i.2 j.1 j.2 + W i.2 i.1 j.2 j.1) * ∑ k, (vi (a2 Ψ k.1 k.2 (a i.1) (a i.2))) (a2 Ψ k.1 k.2 (a j.1) (a j.2))
  have e : D4 Ψ a (fun p q r s => W q p s r) = D4 Ψ a W := by unfold D4; sperm 1 0 1 0; /-> x✝⁷ : ι;  x✝⁶ : x✝⁷ ∈ univ;  x✝⁵ : ι;  x✝⁴ : x✝⁵ ∈ univ;  x✝³ : ι;  x✝² : x✝³ ∈ univ;  x✝¹ : ι;  x✝ : x✝¹ ∈ univ  ⊢ (fun p q r s => W q p s r) x✝⁵ x✝⁷ x✝¹ x✝³ * ((((DD Ψ) (a x✝⁵)) (a x✝⁷)) (a x✝¹)) (a x✝³) = W x✝⁷ x✝⁵ x✝³ x✝¹ * ((((DD Ψ) (a x✝⁷)) (a x✝⁵)) (a x✝³)) (a x✝¹) -/ rw [DD_sw]
  simp only [Fintype.sum_prod_type, ← DD_ap, add_mul, sum_add_distrib, D4] at this e ⊢; linarith
lemma condQ (ha : Ort a) {Q : ι × ι → ι × ι → ℝ} (h : Ps Q) : 0 ≤ D4 Ψ a (fun p q r s => Q (r, s) (p, q)) +
    G2 Ψ a a (fun x z => ∑ p, (Q (z, p) (p, x) + Q (p, z) (x, p) - 2 * Q (p, z) (p, x) - 2 * Q (z, p) (x, p))) + (∑ p, ∑ q, (4 * Q (p, q) (p, q) - 2 * Q (p, q) (q, p))) * vi Ψ Ψ := by
  refine (h.vi fun (k : Fin 2 × Fin 2) x => cr k.1 (a x.1) (cr k.2 (a x.2) Ψ)).trans_eq ?_
  --> ⊢ ∑ i, ∑ j, Q i j * ∑ k, (vi (((cr k.1) (a i.1)) (((cr k.2) (a i.2)) Ψ))) (((cr k.1) (a j.1)) (((cr k.2) (a j.2)) Ψ)) = …
  simp only [KQ, ha _ _, D4, G2]; dsm
  have : ∀ a b c d e f g a' b' c' d' e' f' g' : ℝ, a = a' → b = b' → c = c' → d = d' → e = e' → f = f' → g = g' → a + (b - c) - (d - e) + f - g = a' + (e' + f' - c' - g') + (b' - d') := by intros; /-> a✝⁷ b✝ c✝ d✝ e✝ f✝ g✝ a'✝ b'✝ c'✝ d'✝ e'✝ f'✝ g'✝ : ℝ;  a✝⁶ : a✝⁷ = a'✝;  a✝⁵ : b✝ = b'✝;  a✝⁴ : c✝ = c'✝;  a✝³ : d✝ = d'✝;  a✝² : e✝ = e'✝;  a✝¹ : f✝ = f'✝;  a✝ : g✝ = g'✝  ⊢ a✝⁷ + (b✝ - c✝) - (d✝ - e✝) + f✝ - g✝ = a'✝ + (e'✝ + f'✝ - c'✝ - g'✝) + (b'✝ - d'✝) -/ linarith
  apply this
  --> ⊢ ∑ x, ∑ x_1, ∑ x_2, ∑ x_3, Q (x, x_1) (x_2, x_3) * ((((DD Ψ) (a x_2)) (a x_3)) (a x)) (a x_1) = ∑ x, ∑ x_1, ∑ x_2, ∑ x_3, Q (x_2, x_3) (x, x_1) * ((((DD Ψ) (a x)) (a x_1)) (a x_2)) (a x_3)
  · sperm 2 2 0 0
  --> ⊢ ∑ x, ∑ x_1, Q (x, x_1) (x, x_1) * (4 * (vi Ψ) Ψ) = ∑ x, ∑ i, 4 * Q (x, i) (x, i) * (vi Ψ) Ψ
  all_goals sauto
lemma condG1 (ha : Ort a) {Q : ι × ι → ι × ι → ℝ} (h : Ps Q) : 0 ≤ G2 Ψ a a (fun x z => ∑ p, 3 * Q (p, x) (p, z)) - D4 Ψ a (fun p q r s => 2 * Q (s, p) (q, r) + Q (r, p) (q, s)) := by
  refine (h.vi fun k x => E1 Ψ k (a x.1) (a x.2)).trans_eq ?_
  --> ⊢ ∑ i, ∑ j, Q i j * ∑ k, (vi (E1 Ψ k (a i.1) (a i.2))) (E1 Ψ k (a j.1) (a j.2)) = …
  simp only [K1, ha _ _, D4, G2]; dsm; rw [sub_sub]
  refine congrArg₂ (· - ·) ?_ (congrArg₂ (· + ·) ?_ ?_)
  --> ⊢ ∑ x, ∑ x_1, ∑ x_2, Q (x, x_1) (x, x_2) * (3 * ((ga Ψ) (a x_1)) (a x_2)) = ∑ x, ∑ x_1, ∑ i, 3 * Q (i, x) (i, x_1) * ((ga Ψ) (a x)) (a x_1)
  · sauto
  --> ⊢ ∑ x, ∑ x_1, ∑ x_2, ∑ x_3, Q (x, x_1) (x_2, x_3) * (2 * ((((DD Ψ) (a x_1)) (a x_2)) (a x_3)) (a x)) = ∑ x, ∑ x_1, ∑ x_2, ∑ x_3, 2 * Q (x_3, x) (x_1, x_2) * ((((DD Ψ) (a x)) (a x_1)) (a x_2)) (a x_3)
  · sperm 1 1 1 0; /-> x✝⁷ : ι;  x✝⁶ : x✝⁷ ∈ univ;  x✝⁵ : ι;  x✝⁴ : x✝⁵ ∈ univ;  x✝³ : ι;  x✝² : x✝³ ∈ univ;  x✝¹ : ι;  x✝ : x✝¹ ∈ univ  ⊢ Q (x✝¹, x✝⁷) (x✝⁵, x✝³) * (2 * ((((DD Ψ) (a x✝⁷)) (a x✝⁵)) (a x✝³)) (a x✝¹)) = 2 * Q (x✝¹, x✝⁷) (x✝⁵, x✝³) * ((((DD Ψ) (a x✝⁷)) (a x✝⁵)) (a x✝³)) (a x✝¹) -/ ring
  --> ⊢ ∑ x, ∑ x_1, ∑ x_2, ∑ x_3, Q (x, x_1) (x_2, x_3) * ((((DD Ψ) (a x_1)) (a x_2)) (a x)) (a x_3) = ∑ x, ∑ x_1, ∑ x_2, ∑ x_3, Q (x_2, x) (x_1, x_3) * ((((DD Ψ) (a x)) (a x_1)) (a x_2)) (a x_3)
  · sperm 1 1 0 0
lemma condG0 (ha : Ort a) {Q : Option (ι × ι) → Option (ι × ι) → ℝ} (h : Ps Q) : 0 ≤ Q none none * vi Ψ Ψ +
    G2 Ψ a a (fun x z => Q none (some (z, x)) + Q (some (z, x)) none + ∑ p, Q (some (p, x)) (some (p, z))) + D4 Ψ a (fun p q r s => Q (some (r, p)) (some (q, s))) := by
  refine (h.dot vi vi_nn vi_cm fun x => x.elim Ψ fun x => E0 Ψ (a x.1) (a x.2)).trans_eq ?_
  --> ⊢ ∑ i, ∑ j, Q i j * (vi (i.elim Ψ fun x => E0 Ψ (a x.1) (a x.2))) (j.elim Ψ fun x => E0 Ψ (a x.1) (a x.2)) = …
  simp only [Fintype.sum_option, Option.elim, K0, vi_cm Ψ (E0 ..), K00, ha _ _, D4, G2]; dsm
  have : ∀ a b c d e b' c' d' e' : ℝ, b = b' → c = c' → d = d' → e = e' → a + b + (c + (d + e)) = a + (b' + c' + e') + d' := by intros; /-> a✝⁴ b✝ c✝ d✝ e✝ b'✝ c'✝ d'✝ e'✝ : ℝ;  a✝³ : b✝ = b'✝;  a✝² : c✝ = c'✝;  a✝¹ : d✝ = d'✝;  a✝ : e✝ = e'✝  ⊢ a✝⁴ + b✝ + (c✝ + (d✝ + e✝)) = a✝⁴ + (b'✝ + c'✝ + e'✝) + d'✝ -/ linarith
  apply this <;> sauto
lemma ridge [DecidableEq μ] (a : ι → H) (C : μ × Fin 2 → ι → ι → ℝ) (hC : ∀ m p q, C (m, 1) p q = C (m, 0) q p) (Kt K : μ → μ → Fin 2 → ℝ) (δ : ℝ)
    (h : ∀ m k b, |Kt m k b - (if m = k ∧ b = 0 then 2 * Fintype.card μ * δ else 0) - K m k b| ≤ δ) :
    ∑ m, ∑ k, ∑ b, K m k b * D4 Ψ a (fun p q r s => C (m, 0) p q * C (k, b) r s) ≤ ∑ m, ∑ k, ∑ b, Kt m k b * D4 Ψ a (fun p q r s => C (m, 0) p q * C (k, b) r s) := by
  obtain ⟨D, hD⟩ : ∃ D : μ × Fin 2 → μ × Fin 2 → ℝ, ∀ m k, D4 Ψ a (fun p q r s => C m p q * C k r s) = D m k := ⟨_, fun _ _ => rfl⟩
  have e : ∀ m k, D m k = ∑ σ, ∑ τ, vi (∑ p, ∑ q, C m p q • a2 Ψ σ τ (a p) (a q)) (∑ p, ∑ q, C k p q • a2 Ψ σ τ (a p) (a q)) := fun m k => by
    --> m k : μ × Fin 2
    --> ⊢ D m k = ∑ σ, ∑ τ, (vi (∑ p, ∑ q, C m p q • a2 Ψ σ τ (a p) (a q))) (∑ p, ∑ q, C k p q • a2 Ψ σ τ (a p) (a q))
    simp only [← hD, D4, DD_ap]; slin; sperm 4 4 2 2 0 0; /-> x✝¹¹ : Fin 2;  x✝¹⁰ : x✝¹¹ ∈ univ;  x✝⁹ : Fin 2;  x✝⁸ : x✝⁹ ∈ univ;  x✝⁷ : ι;  x✝⁶ : x✝⁷ ∈ univ;  x✝⁵ : ι;  x✝⁴ : x✝⁵ ∈ univ;  x✝³ : ι;  x✝² : x✝³ ∈ univ;  x✝¹ : ι;  x✝ : x✝¹ ∈ univ  ⊢ C m x✝³ x✝¹ * C k x✝⁷ x✝⁵ * (vi (a2 Ψ x✝¹¹ x✝⁹ (a x✝³) (a x✝¹))) (a2 Ψ x✝¹¹ x✝⁹ (a x✝⁷) (a x✝⁵)) = C k x✝⁷ x✝⁵ * (C m x✝³ x✝¹ * (vi (a2 Ψ x✝¹¹ x✝⁹ (a x✝³) (a x✝¹))) (a2 Ψ x✝¹¹ x✝⁹ (a x✝⁷) (a x✝⁵))) -/ ring
  have b : ∀ m k, 2 * |D m k| ≤ D m m + D k k := fun m k => by
    --> m k : μ × Fin 2  ⊢ 2 * |D m k| ≤ D m m + D k k
    simp only [e, ← sum_add_distrib]; grw [abs_sum_le_sum_abs, mul_sum]; refine sum_le_sum fun _ _ => ?_
    --> x✝¹ : Fin 2;  x✝ : x✝¹ ∈ univ
    --> ⊢ 2 * |∑ τ, (vi (∑ p, ∑ q, C m p q • a2 Ψ x✝¹ τ (a p) (a q))) (∑ p, ∑ q, C k p q • a2 Ψ x✝¹ τ (a p) (a q))| ≤ ∑ x, ((vi (∑ p, ∑ q, C m p q • a2 Ψ x✝¹ x (a p) (a q))) (∑ p, ∑ q, C m p q • a2 Ψ x✝¹ x (a p) (a q)) + (vi (∑ p, ∑ q, C k p q • a2 Ψ x✝¹ x (a p) (a q))) (∑ p, ∑ q, C k p q • a2 Ψ x✝¹ x (a p) (a q)))
    grw [abs_sum_le_sum_abs, mul_sum]; /-> ⊢ ∑ i, 2 * |(vi (∑ p, ∑ q, C m p q • a2 Ψ x✝¹ i (a p) (a q))) (∑ p, ∑ q, C k p q • a2 Ψ x✝¹ i (a p) (a q))| ≤ … -/ exact sum_le_sum fun _ _ => vi_two _ _
  have s : ∀ k b, D (k, b) (k, b) = D (k, 0) (k, 0) := fun k => Fin.forall_fin_two.2 ⟨rfl, by simp only [← hD, D4, hC]; sperm 1 0 1 0; /-> k : μ;  x✝⁷ : ι;  x✝⁶ : x✝⁷ ∈ univ;  x✝⁵ : ι;  x✝⁴ : x✝⁵ ∈ univ;  x✝³ : ι;  x✝² : x✝³ ∈ univ;  x✝¹ : ι;  x✝ : x✝¹ ∈ univ  ⊢ C (k, 0) x✝⁷ x✝⁵ * C (k, 0) x✝³ x✝¹ * ((((DD Ψ) (a x✝⁵)) (a x✝⁷)) (a x✝¹)) (a x✝³) = C (k, 0) x✝⁷ x✝⁵ * C (k, 0) x✝³ x✝¹ * ((((DD Ψ) (a x✝⁷)) (a x✝⁵)) (a x✝³)) (a x✝¹) -/ rw [DD_sw]⟩
  simp only [hD]
  --> ⊢ ∑ x, ∑ x_1, ∑ x_2, K x x_1 x_2 * D (x, 0) (x_1, x_2) ≤ ∑ x, ∑ x_1, ∑ x_2, Kt x x_1 x_2 * D (x, 0) (x_1, x_2)
  calc _ = ∑ m, ∑ k, ∑ b, (K m k b * D (m, 0) (k, b) + (if m = k ∧ b = 0 then 2 * Fintype.card μ * δ else 0) * D (m, 0) (k, b) - δ / 2 * (D (m, 0) (m, 0) + D (k, 0) (k, 0))) := by
        simp [sum_add_distrib, ← mul_sum, ite_and]; /-> ⊢ ∑ x, ∑ x_1, K x x_1 0 * D (x, 0) (x_1, 0) + ∑ x, ∑ x_1, K x x_1 1 * D (x, 0) (x_1, 1) = ∑ x, ∑ x_1, K x x_1 0 * D (x, 0) (x_1, 0) + ∑ x, ∑ x_1, K x x_1 1 * D (x, 0) (x_1, 1) + 2 * ↑(Fintype.card μ) * δ * ∑ x, D (x, 0) (x, 0) - 2 * (δ / 2 * (↑(Fintype.card μ) * ∑ x, D (x, 0) (x, 0) + ↑(Fintype.card μ) * ∑ x, D (x, 0) (x, 0))) -/ ring
    _ ≤ _ := sum_le_sum fun m _ => sum_le_sum fun k _ => sum_le_sum fun c _ => by
        --> m : μ;  x✝² : m ∈ univ;  k : μ;  x✝¹ : k ∈ univ;  c : Fin 2;  x✝ : c ∈ univ
        --> ⊢ K m k c * D (m, 0) (k, c) + (if m = k ∧ c = 0 then 2 * ↑(Fintype.card μ) * δ else 0) * D (m, 0) (k, c) - δ / 2 * (D (m, 0) (m, 0) + D (k, 0) (k, 0)) ≤ Kt m k c * D (m, 0) (k, c)
        have x := b (m, 0) (k, c); rw [s k c, ← le_div_iff₀' two_pos] at x
        --> x : |D (m, 0) (k, c)| ≤ (D (m, 0) (m, 0) + D (k, 0) (k, 0)) / 2
        have := (abs_le.1 (norm_mul_le_of_le (α := ℝ) (h m k c) x)).1; /-> this : -(δ * ((D (m, 0) (m, 0) + D (k, 0) (k, 0)) / 2)) ≤ ((Kt m k c - if m = k ∧ c = 0 then 2 * ↑(Fintype.card μ) * δ else 0) - K m k c) * D (m, 0) (k, c) -/ linarith
def gat (j : μ → φ) (X : μ → ℝ) (f : φ) : ℝ := ∑ m, if j m = f then X m else 0
lemma gat_sum (j : μ → φ) (X : μ → ℝ) (Y : φ → ℝ) : ∑ f, gat j X f * Y f = ∑ m, X m * Y (j m) := by
  simp only [gat, sum_mul]; rw [sum_comm]; /-> ⊢ ∑ y, ∑ x, (if j y = x then X y else 0) * Y x = ∑ m, X m * Y (j m) -/ simp

structure Cert (ι φ μ κ : Type) [Fintype ι] [DecidableEq ι] [Fintype φ] [DecidableEq φ] [Fintype μ] [DecidableEq μ] [Fintype κ] [DecidableEq κ] (i j : μ × Fin 2 → φ) (O : φ → ι → ℝ) (St : φ → φ → ℝ)
    (UU : φ → φ → φ → φ → ℝ) (L : φ → φ ⊕ ι → ℝ) (h : ι → ι → ℝ) (cst : ℝ) where
  (lam : μ × Fin 2 → ℝ) (C : μ × Fin 2 → ι → ι → ℝ) (w : ι → ι → ℝ) (ε G Rm tf : φ → φ → ℝ) (tm : μ → μ → ℝ) (t s : φ → ι → ι → ι → ℝ) (u su uu : φ → ι → ℝ)
  (Q G1 : ι × ι → ι × ι → ℝ) (G0 : Option (ι × ι) → Option (ι × ι) → ℝ) (W : ι → ι → ι → ι → ℝ) (KC : μ → ι → ι → ℝ) (h1 : ι → ι → ℝ)
  (Y Z : φ → κ → ℝ) (th : κ → ι → ι → ι → ℝ) (uh : κ → ι → ℝ) (Cn : μ × Fin 2 → ι → ι → ℝ) (sC : μ → ℝ) (δ : ℝ) (Kt : μ → μ → Fin 2 → ℝ)
  hC : ∀ m p q, C m p q = sC m.1 * Cn m p q
  hj : ∀ m, j (m, 0) = i (m, 1) ∧ j (m, 1) = i (m, 0) ∧ lam (m, 1) = 1 - lam (m, 0) ∧ ∀ p q, Cn (m, 1) p q = Cn (m, 0) q p
  w0 : ∀ p q, 0 < w p q
  w1 : ∀ q, ∑ p, 1 / w p q ≤ 1
  hG : Gr (cpl ε G Y Z)
  hS : ∀ f, St f f ≤ 1
  htf : ∀ f g, tf f g + tf g f = 2
  htm : ∀ f g, tm f g + tm g f = 2
  hs : ∀ f y p q, s f y p q = ∑ g, Z f g * th g y p q
  hsu : ∀ f p, su f p = ∑ g, Z f g * uh g p
  ht : ∀ f y p q, t f y p q = ∑ g, Y f g * th g y p q
  hu : ∀ f p, u f p = ∑ g, Y f g * uh g p
  hKC : ∀ m r s, KC m r s = ∑ k, ∑ b, Kt m k b * Cn (k, b) r s
  hK : ∀ m k b, |Kt m k b - (if m = k ∧ b = 0 then 2 * Fintype.card μ * δ else 0) - tm m k * sC m * sC k * (UU (i (m, 0)) (j (m, 0)) (i (k, b)) (j (k, b)) + lam (m, 0) * lam (k, b) * G (i (m, 0)) (i (k, b)) * St (j (m, 0)) (j (k, b))
    + (1 - lam (m, 0)) * (1 - lam (k, b)) * G (j (m, 0)) (j (k, b)) * St (i (m, 0)) (i (k, b)))| ≤ δ
  hRm : ∀ f g, Rm f g = tf f g * gat j (fun m => gat j (fun k => G (i m) (i k) * lam m * lam k * ∑ p, ∑ q, C m p q * WC w (C k) p q) g) f
  huu : ∀ f y, uu f y = u f y + gat j (fun m => lam m * (XG (C m) (s (i m)) y + XU (C m) (su (i m)) y)) f
  hW : ∀ p q r v, W p q r v = ∑ m, O (i m) p * O (j m) q * C m r v - ∑ m, Cn (m, 0) p q * KC m r v - ∑ f, (∑ y, th f y p q * th f y r v + XX (th f p) (th f) q r v)
    - Q (r, v) (p, q) - G0 (some (r, p)) (some (q, v)) + (2 * G1 (v, p) (q, r) + G1 (r, p) (q, v))
  hh : ∀ x z, h1 x z = ∑ f, (XG (th f x) (th f) z + 2 * XU (th f x) (uh f) z) + ∑ p, (Q (z, p) (p, x) + Q (p, z) (x, p) - 2 * Q (p, z) (p, x) - 2 * Q (z, p) (x, p))
    + ∑ p, 3 * G1 (p, x) (p, z) + (G0 none (some (z, x)) + G0 (some (z, x)) none + ∑ p, G0 (some (p, x)) (some (p, z)))
  hc : cst = 2 * ∑ f, ∑ p, uh f p * uh f p + G0 none none + ∑ p, ∑ q, (4 * Q (p, q) (p, q) - 2 * Q (p, q) (q, p))
    + 8 * ∑ f, ∑ y, ∑ p, ∑ q, |t f y p q + gat j (fun m => lam m * XX (C m) (s (i m)) y p q - O (i m) y * C m q p) f|
  pQ : Ps Q
  pG0 : Ps G0
  pG1 : Ps G1
  pW : Ps fun x y : ι × ι => W x.1 x.2 y.1 y.2 + W x.2 x.1 y.2 y.1
  pL : Ps fun x y => ∑ k, L k x * L k y - Matrix.fromBlocks (.of fun f g => ε f g + Rm f g) (.of fun f p => 2 * uu f p) 0 (.of fun p q => h1 p q + h p q) x y

set_option maxHeartbeats 1000000 in
theorem cluster [DecidableEq μ] [DecidableEq κ] {i j O St UU L h cst} (c : Cert ι φ μ κ i j O St UU L h cst) (ha : Ort a) (F : φ → H) (hO : ∀ f y, O f y = ip (F f) (a y))
    (hSt : ∀ f g, St f g = ip (F f) (F g) - ∑ y, O f y * O g y) {U : Space × Space → ℝ} (hU : ∀ p, 0 < U p) (hk : Ker fun p => 1 / U p) (sU : ∀ p, U p.swap = U p)
    (hUU : ∀ p q r s, Integrable (fun y => U y * (F p y.1 * F q y.2 * (F r y.1 * F s y.2))) ∧ ∫ y, U y * (F p y.1 * F q y.2 * (F r y.1 * F s y.2)) = UU p q r s)
    {l : φ → H} (hl : ∀ k, l k = ∑ f, L k (.inl f) • (F f - ∑ y, O f y • a y) + ∑ y, L k (.inr y) • a y) :
    G2 Ψ a a h - ∑ k, ga Ψ (l k) (l k) - cst * vi Ψ Ψ ≤ 1/2 * b2 (fun p => 1 / U p) Ψ := by
  obtain ⟨lam, C, w, ε, G, Rm, tf, tm, t, s, u, su, uu, Q, G1, G0, W, KC, h1, Y, Z, th, uh, Cn, sC, δ, Kt, hC, hj, w0, w1, hG, hS, htf, htm, hs, hsu, ht, hu, hKC, hK, hRm, huu, hW, hh, hc, pQ, pG0, pG1, pW, pL⟩ := c
  --> lam : μ × Fin 2 → ℝ;  C : μ × Fin 2 → ι → ι → ℝ;  w : ι → ι → ℝ;  ε G Rm tf : φ → φ → ℝ
  --> tm : μ → μ → ℝ;  t s : φ → ι → ι → ι → ℝ;  u su uu : φ → ι → ℝ;  Q G1 : ι × ι → ι × ι → ℝ
  --> G0 : Option (ι × ι) → Option (ι × ι) → ℝ;  W : ι → ι → ι → ι → ℝ;  KC : μ → ι → ι → ℝ;  h1 : ι → ι → ℝ
  --> Y Z : φ → κ → ℝ;  th : κ → ι → ι → ι → ℝ;  uh : κ → ι → ℝ;  Cn : μ × Fin 2 → ι → ι → ℝ;  sC : μ → ℝ
  --> δ : ℝ;  Kt : μ → μ → Fin 2 → ℝ;  hC : ∀ (m : μ × Fin 2) (p q : ι), C m p q = sC m.1 * Cn m p q
  --> hj : ∀ (m : μ), j (m, 0) = i (m, 1) ∧ j (m, 1) = i (m, 0) ∧ lam (m, 1) = 1 - lam (m, 0) ∧ ∀ (p q : ι), Cn (m, 1) p q = Cn (m, 0) q p
  --> w0 : ∀ (p q : ι), 0 < w p q;  w1 : ∀ (q : ι), ∑ p, 1 / w p q ≤ 1;  hG : Gr (cpl ε G Y Z)
  --> hS : ∀ (f : φ), St f f ≤ 1;  htf : ∀ (f g : φ), tf f g + tf g f = 2
  --> htm : ∀ (f g : μ), tm f g + tm g f = 2
  --> hs : ∀ (f : φ) (y p q : ι), s f y p q = ∑ g, Z f g * th g y p q
  --> hsu : ∀ (f : φ) (p : ι), su f p = ∑ g, Z f g * uh g p
  --> ht : ∀ (f : φ) (y p q : ι), t f y p q = ∑ g, Y f g * th g y p q
  --> hu : ∀ (f : φ) (p : ι), u f p = ∑ g, Y f g * uh g p
  --> hKC : ∀ (m : μ) (r s : ι), KC m r s = ∑ k, ∑ b, Kt m k b * Cn (k, b) r s
  --> hK : ∀ (m k : μ) (b : Fin 2), |(Kt m k b - if m = k ∧ b = 0 then 2 * ↑(Fintype.card μ) * δ else 0) - tm m k * sC m * sC k * (UU (i (m, 0)) (j (m, 0)) (i (k, b)) (j (k, b)) + lam (m, 0) * lam (k, b) * G (i (m, 0)) (i (k, b)) * St (j (m, 0)) (j (k, b)) + (1 - lam (m, 0)) * (1 - lam (k, b)) * G (j (m, 0)) (j (k, b)) * St (i (m, 0)) (i (k, b)))| ≤ δ
  --> hRm : ∀ (f g : φ), Rm f g = tf f g * gat j (fun m => gat j (fun k => G (i m) (i k) * lam m * lam k * ∑ p, ∑ q, C m p q * WC w (C k) p q) g) f
  --> huu : ∀ (f : φ) (y : ι), uu f y = u f y + gat j (fun m => lam m * (XG (C m) (s (i m)) y + XU (C m) (su (i m)) y)) f
  --> hW : ∀ (p q r v : ι), W p q r v = ∑ m, O (i m) p * O (j m) q * C m r v - ∑ m, Cn (m, 0) p q * KC m r v - ∑ f, (∑ y, th f y p q * th f y r v + XX (th f p) (th f) q r v) - Q (r, v) (p, q) - G0 (some (r, p)) (some (q, v)) + (2 * G1 (v, p) (q, r) + G1 (r, p) (q, v))
  --> hh : ∀ (x z : ι), h1 x z = ∑ f, (XG (th f x) (th f) z + 2 * XU (th f x) (uh f) z) + ∑ p, (Q (z, p) (p, x) + Q (p, z) (x, p) - 2 * Q (p, z) (p, x) - 2 * Q (z, p) (x, p)) + ∑ p, 3 * G1 (p, x) (p, z) + (G0 none (some (z, x)) + G0 (some (z, x)) none + ∑ p, G0 (some (p, x)) (some (p, z)))
  --> hc : cst = 2 * ∑ f, ∑ p, uh f p * uh f p + G0 none none + ∑ p, ∑ q, (4 * Q (p, q) (p, q) - 2 * Q (p, q) (q, p)) + 8 * ∑ f, ∑ y, ∑ p, ∑ q, |t f y p q + gat j (fun m => lam m * XX (C m) (s (i m)) y p q - O (i m) y * C m q p) f|
  --> pQ : Ps Q;  pG0 : Ps G0;  pG1 : Ps G1;  pW : Ps fun x y => W x.1 x.2 y.1 y.2 + W x.2 x.1 y.2 y.1
  --> pL : Ps fun x y => ∑ k, L k x * L k y - Matrix.fromBlocks (Matrix.of fun f g => ε f g + Rm f g) (Matrix.of fun f p => 2 * uu f p) 0 (Matrix.of fun p q => h1 p q + h p q) x y
  obtain ⟨P, hP⟩ : ∃ P : φ → H, ∀ f, P f = ∑ y, O f y • a y := ⟨_, fun _ => rfl⟩
  obtain ⟨T, hT⟩ : ∃ T : φ → H, ∀ f, T f = F f - P f := ⟨_, fun _ => rfl⟩
  have o1 : ∀ f y, ip (T f) (a y) = 0 := fun f y => by rw [hT, map_sub, LinearMap.sub_apply, hP, ha.ip, hO, sub_self]
  have o2 : ∀ f g, ip (T f) (T g) = St f g := fun f g => by
    --> f g : φ  ⊢ (ip (T f)) (T g) = St f g
    rw [hT g, hP]; lin; simp only [o1, mul_zero, sum_const_zero, sub_zero]; rw [hT, hP, hSt]; lin; /-> ⊢ (ip (F f)) (F g) - ∑ x, O f x * (ip (a x)) (F g) = (ip (F f)) (F g) - ∑ y, O f y * O g y -/ simp only [hO g, ip_cm (F g)]
  have sG : ∀ f g, G f g = G g f := fun f g => hG.symm (.inr (.inr f)) (.inr (.inr g))
  let LL := fun m f h => ∑ p, ∑ q, C m p q * DD Ψ f h (a p) (a q)
  let CD := fun m k => ∑ p, ∑ q, C m p q * LL k (a p) (a q)
  have L1 : ∀ m f h, LL (m, 1) f h = LL (m, 0) h f := fun m f h => by simp only [LL]; sperm 1 0; /-> pL : Ps fun x y => ∑ k, L k x * L k y - Matrix.fromBlocks … (Matrix.of fun f p => 2 * uu f p) 0 (Matrix.of fun p q => h1 p q + h✝ p q) x y;  m : μ;  f h : H;  x✝³ : ι;  x✝² : x✝³ ∈ univ;  x✝¹ : ι;  x✝ : x✝¹ ∈ univ  ⊢ C (m, 1) x✝¹ x✝³ * ((((DD Ψ) f) h) (a x✝¹)) (a x✝³) = C (m, 0) x✝³ x✝¹ * ((((DD Ψ) h) f) (a x✝³)) (a x✝¹) -/ rw [DD_sw, hC, hC, (hj m).2.2.2]
  have C0 : ∀ m k, CD m k = CD k m := fun m k => by simp only [CD, LL]; slin; sperm 2 2 0 0; rw [DD_cm]; /-> m k : μ × Fin 2;  x✝⁷ : ι;  x✝⁶ : x✝⁷ ∈ univ;  x✝⁵ : ι;  x✝⁴ : x✝⁵ ∈ univ;  x✝³ : ι;  x✝² : x✝³ ∈ univ;  x✝¹ : ι;  x✝ : x✝¹ ∈ univ  ⊢ C m x✝³ x✝¹ * (C k x✝⁷ x✝⁵ * ((((DD Ψ) (a x✝⁷)) (a x✝⁵)) (a x✝³)) (a x✝¹)) = C k x✝⁷ x✝⁵ * (C m x✝³ x✝¹ * ((((DD Ψ) (a x✝⁷)) (a x✝⁵)) (a x✝³)) (a x✝¹)) -/ ring
  have C1 : ∀ m k, CD (m, 1) (k, 1) = CD (m, 0) (k, 0) := fun m k => by simp only [CD, L1]; sperm 1 0; /-> m k : μ;  x✝³ : ι;  x✝² : x✝³ ∈ univ;  x✝¹ : ι;  x✝ : x✝¹ ∈ univ  ⊢ C (m, 1) x✝¹ x✝³ * LL (k, 0) (a x✝³) (a x✝¹) = C (m, 0) x✝³ x✝¹ * LL (k, 0) (a x✝³) (a x✝¹) -/ rw [hC, hC, (hj m).2.2.2]
  have C2 : ∀ m k, CD (m, 1) (k, 0) = CD (m, 0) (k, 1) := fun m k => by simp only [CD, L1]; sperm 1 0; /-> m k : μ;  x✝³ : ι;  x✝² : x✝³ ∈ univ;  x✝¹ : ι;  x✝ : x✝¹ ∈ univ  ⊢ C (m, 1) x✝¹ x✝³ * LL (k, 0) (a x✝¹) (a x✝³) = C (m, 0) x✝³ x✝¹ * LL (k, 0) (a x✝¹) (a x✝³) -/ rw [hC, hC, (hj m).2.2.2]
  have U0 : ∀ p q r s, UU p q r s = UU r s p q := fun p q r s => by simp only [← (hUU _ _ _ _).2]; congr 1; ext; ring
  have U1 : ∀ p q r s, UU p q r s = UU q p s r := fun p q r s => by
    --> hs : ∀ (f : φ) (y p q : ι), s✝ f y p q = ∑ g, Z f g * th g y p q
    --> huu : ∀ (f : φ) (y : ι), uu f y = u f y + gat j (fun m => lam m * (XG (C m) (s✝ (i m)) y + XU (C m) (su (i m)) y)) f
    --> hc : cst = … + 8 * ∑ f, ∑ y, ∑ p, ∑ q, |t f y p q + gat j (fun m => lam m * XX (C m) (s✝ (i m)) y p q - O (i m) y * C m q p) f|
    --> p q r s : φ  ⊢ UU p q r s = UU q p s r
    simp only [← (hUU _ _ _ _).2]; rw [Measure.volume_eq_prod, ← integral_prod_swap]; congr 1; ext; simp only [sU, Prod.fst_swap, Prod.snd_swap]; /-> x✝ : Space × Space  ⊢ U x✝ * ((F p) x✝.2 * (F q) x✝.1 * ((F r) x✝.2 * (F s) x✝.1)) = U x✝ * ((F q) x✝.1 * (F p) x✝.2 * ((F s) x✝.1 * (F r) x✝.2)) -/ ring
  have B : 2 * ∑ m, LL m (F (i m)) (F (j m)) - ∑ m, ∑ k, UU (i m) (j m) (i k) (j k) * CD m k ≤ b2 (fun p => 1 / U p) Ψ := by
    refine Eq.trans_le (Eq.symm ?_) (bazley hU hk (fun m => F (i m)) (fun m => F (j m)) (fun σ τ m => ∑ p, ∑ q, C m p q • a2 Ψ σ τ (a p) (a q)) Ψ fun _ _ => (hUU ..).1)
    --> ⊢ ∑ σ, ∑ τ, (2 * ∑ i_1, (vi (((an τ) (F (j i_1))) (((an σ) (F (i i_1))) Ψ))) (∑ p, ∑ q, C i_1 p q • a2 Ψ σ τ (a p) (a q)) - ∑ i_1, ∑ j_1, (∫ (y : Space × Space), U y * ((F (i i_1)) y.1 * (F (j i_1)) y.2 * ((F (i j_1)) y.1 * (F (j j_1)) y.2))) * (vi (∑ p, ∑ q, C i_1 p q • a2 Ψ σ τ (a p) (a q))) (∑ p, ∑ q, C j_1 p q • a2 Ψ σ τ (a p) (a q))) = …
    simp only [(hUU _ _ _ _).2, sum_sub_distrib, CD, LL, DD_ap, a2]; slin; congr 1
    --> ⊢ ∑ x, ∑ x_1, ∑ x_2, ∑ x_3, ∑ i_1, 2 * (C x_2 x_3 i_1 * (vi (((an x_1) (F (j x_2))) (((an x) (F (i x_2))) Ψ))) (((an x_1) (a i_1)) (((an x) (a x_3)) Ψ))) = ∑ x, ∑ x_1, ∑ x_2, ∑ x_3, ∑ i_1, 2 * (C x x_1 x_2 * (vi (((an i_1) (F (j x))) (((an x_3) (F (i x))) Ψ))) (((an i_1) (a x_2)) (((an x_3) (a x_1)) Ψ)))
    · sperm 2 2 2 0 0
    · sperm 2 2 4 4 2 2 0 0; ring
  have e1 : ∑ m, LL m (F (i m)) (F (j m)) = ∑ m, (LL m (P (i m)) (P (j m)) + 2 * LL m (P (i m)) (T (j m)) + 2 * TL Ψ a (T (i m)) (R1 (C m) (lam m • T (j m)))) := by
    have x : ∀ m f h, TL Ψ a f (R1 (C m) (lam m • h)) = lam m * LL m f h := fun m f h => by simp only [TL, R1, DD_smul2, LL, mul_sum]; sperm 0 0; /-> pL : Ps fun x y => ∑ k, L k x * L k y - Matrix.fromBlocks … (Matrix.of fun f p => 2 * uu f p) 0 (Matrix.of fun p q => h1 p q + h✝ p q) x y;  m : μ × Fin 2;  f h : H;  x✝³ : ι;  x✝² : x✝³ ∈ univ;  x✝¹ : ι;  x✝ : x✝¹ ∈ univ  ⊢ C m x✝³ x✝¹ * (lam m * ((((DD Ψ) f) h) (a x✝³)) (a x✝¹)) = lam m * (C m x✝³ x✝¹ * ((((DD Ψ) f) h) (a x✝³)) (a x✝¹)) -/ ring
    have y : ∀ m f h, LL m (F f) (F h) = LL m (P f) (P h) + LL m (P f) (T h) + LL m (T f) (P h) + LL m (T f) (T h) := fun m f h => by
      --> pL : Ps fun x y => ∑ k, L k x * L k y - Matrix.fromBlocks … (Matrix.of fun f p => 2 * uu f p) 0 (Matrix.of fun p q => h1 p q + h✝ p q) x y
      --> m : μ × Fin 2;  f h : φ
      --> ⊢ LL m (F f) (F h) = LL m (P f) (P h) + LL m (P f) (T h) + LL m (T f) (P h) + LL m (T f) (T h)
      simp only [LL, ← sum_add_distrib]; refine sum_congr rfl fun p _ => sum_congr rfl fun q _ => ?_
      --> p : ι;  x✝¹ : p ∈ univ;  q : ι;  x✝ : q ∈ univ
      --> ⊢ C m p q * ((((DD Ψ) (F f)) (F h)) (a p)) (a q) = C m p q * ((((DD Ψ) (P f)) (P h)) (a p)) (a q) + C m p q * ((((DD Ψ) (P f)) (T h)) (a p)) (a q) + C m p q * ((((DD Ψ) (T f)) (P h)) (a p)) (a q) + C m p q * ((((DD Ψ) (T f)) (T h)) (a p)) (a q)
      rw [DD_cm Ψ (F f), DD_cm Ψ (P f), DD_cm Ψ (P f), DD_cm Ψ (T f), DD_cm Ψ (T f), hT, hT]; lin; ring
    simp only [x, y, Fintype.sum_prod_type, Fin.sum_univ_two, L1, hj]; sperm 0; /-> x✝¹ : μ;  x✝ : x✝¹ ∈ univ  ⊢ (long) -/ ring
  have e2 : ∑ m, LL m (P (i m)) (P (j m)) = D4 Ψ a fun p q r v => ∑ m, O (i m) p * O (j m) q * C m r v := by
    simp only [LL, hP, DD_sum]; simp only [DD_sum2, DD_smul, DD_smul2, D4]; slin; sperm 3 3 1 1 0; /-> x✝⁹ : ι;  x✝⁸ : x✝⁹ ∈ univ;  x✝⁷ : ι;  x✝⁶ : x✝⁷ ∈ univ;  x✝⁵ : ι;  x✝⁴ : x✝⁵ ∈ univ;  x✝³ : ι;  x✝² : x✝³ ∈ univ;  x✝¹ : μ × Fin 2;  x✝ : x✝¹ ∈ univ  ⊢ C x✝¹ x✝⁵ x✝³ * (O (j x✝¹) x✝⁷ * (O (i x✝¹) x✝⁹ * ((((DD Ψ) (a x✝⁹)) (a x✝⁷)) (a x✝⁵)) (a x✝³))) = O (i x✝¹) x✝⁹ * O (j x✝¹) x✝⁷ * C x✝¹ x✝⁵ x✝³ * ((((DD Ψ) (a x✝⁹)) (a x✝⁷)) (a x✝⁵)) (a x✝³) -/ ring
  have t2 := T2 Ψ ha w0 w1 hG T (fun f => ∑ y, uh f y • a y) (fun f => RA a (th f)) (fun m => R1 (C m) (lam m • T (j m))) i (u0 := fun f => ∑ y, u f y • a y) (A0 := fun f => RA a (t f)) (u' := fun f => ∑ y, su f y • a y) (A' := fun f => RA a (s f))
    (fun f => by simp only [hu, sum_smul, smul_sum, smul_smul]; /-> f : φ  ⊢ ∑ x, ∑ i, (Y f i * uh i x) • a x = ∑ x, ∑ x_1, (Y f x * uh x x_1) • a x_1 -/ exact sum_comm)
    (fun f => by funext p q; simp only [Finset.sum_apply, Pi.smul_apply, RA, ht, sum_smul, smul_sum, smul_smul]; /-> f : φ;  p q : ι  ⊢ ∑ x, ∑ i, (Y f i * th i x p q) • a x = ∑ c, ∑ x, (Y f c * th c x p q) • a x -/ exact sum_comm)
    (fun f => by simp only [hsu, sum_smul, smul_sum, smul_smul]; /-> f : φ  ⊢ ∑ x, ∑ i, (Z f i * uh i x) • a x = ∑ x, ∑ x_1, (Z f x * uh x x_1) • a x_1 -/ exact sum_comm)
    (fun f => by funext p q; simp only [Finset.sum_apply, Pi.smul_apply, RA, hs, sum_smul, smul_sum, smul_smul]; /-> f : φ;  p q : ι  ⊢ ∑ x, ∑ i, (Z f i * th i x p q) • a x = ∑ c, ∑ x, (Z f c * th c x p q) • a x -/ exact sum_comm)
  have e3 : ∑ f, (TP Ψ a (RA a (th f)) (RA a (th f)) + TR Ψ a (RA a (th f)) (RA a (th f))) = D4 Ψ a fun p q r v => ∑ f, (∑ y, th f y p q * th f y r v + XX (th f p) (th f) q r v) := by
    have : ∀ f p q r v, ip (RA a (th f) p q) (RA a (th f) r v) = ∑ y, th f y p q * th f y r v := by intros; /-> f✝ : κ;  p✝ q✝ r✝ v✝ : ι  ⊢ (ip (RA a (th f✝) p✝ q✝)) (RA a (th f✝) r✝ v✝) = ∑ y, th f✝ y p✝ q✝ * th f✝ y r✝ v✝ -/ simp [RA, ha _ _, mul_comm]
    simp only [TR_A, TR_1, TP, this, D4, ← sum_add_distrib, ← add_mul]; simp only [sum_mul]; /-> ⊢ ∑ x, ∑ x_1, ∑ x_2, ∑ x_3, ∑ x_4, (∑ y, th x y x_1 x_2 * th x y x_3 x_4 + XX (th x x_1) (th x) x_2 x_3 x_4) * ((((DD Ψ) (a x_1)) (a x_2)) (a x_3)) (a x_4) = ∑ x, ∑ x_1, ∑ x_2, ∑ x_3, ∑ i, (∑ y, th i y x x_1 * th i y x_2 x_3 + XX (th i x) (th i) x_1 x_2 x_3) * ((((DD Ψ) (a x)) (a x_1)) (a x_2)) (a x_3) -/ sperm 1 1 1 1 0
  have e4 : ∑ f, (TG Ψ (RA a (th f)) (RA a (th f)) + 2 * TU Ψ a (RA a (th f)) (∑ y, uh f y • a y)) = G2 Ψ a a fun x z => ∑ f, (XG (th f x) (th f) z + 2 * XU (th f x) (uh f) z) := by
    simp only [TG_A, TU_A, TG_1, TU_1 Ψ ha, G2, mul_sum, sum_mul, ← sum_add_distrib]; sperm 1 1 0; /-> x✝⁵ : ι;  x✝⁴ : x✝⁵ ∈ univ;  x✝³ : ι;  x✝² : x✝³ ∈ univ;  x✝¹ : κ;  x✝ : x✝¹ ∈ univ  ⊢ XG (th x✝¹ x✝⁵) (th x✝¹) x✝³ * ((ga Ψ) (a x✝⁵)) (a x✝³) + 2 * (XU (th x✝¹ x✝⁵) (uh x✝¹) x✝³ * ((ga Ψ) (a x✝⁵)) (a x✝³)) = (XG (th x✝¹ x✝⁵) (th x✝¹) x✝³ + 2 * XU (th x✝¹ x✝⁵) (uh x✝¹) x✝³) * ((ga Ψ) (a x✝⁵)) (a x✝³) -/ ring
  have e5 : ∑ f, 2 * ip (∑ y, uh f y • a y) (∑ y, uh f y • a y) * vi Ψ Ψ = 2 * (∑ f, ∑ p, uh f p * uh f p) * vi Ψ Ψ := by
    rw [← sum_mul, ← mul_sum]; congr 2; /-> ⊢ ∑ i, (ip (∑ y, uh i y • a y)) (∑ y, uh i y • a y) = ∑ f, ∑ p, uh f p * uh f p -/ simp [ha _ _, mul_comm]
  have e6 : ∀ m t, TP Ψ a (R1 (C m) (lam m • T (j m))) (RA a t) = 0 := fun m t => by simp [TP, R1, RA, o1]
  have e7 : G2 Ψ T a uu = ∑ f, ga Ψ (T f) (∑ y, u f y • a y) + ∑ m, (TG Ψ (R1 (C m) (lam m • T (j m))) (RA a (s (i m))) + TU Ψ a (R1 (C m) (lam m • T (j m))) (∑ y, su (i m) y • a y)) := by
    conv_lhs => simp only [G2, huu, add_mul, sum_add_distrib]
    --> ⊢ ∑ x, ∑ x_1, u x x_1 * ((ga Ψ) (T x)) (a x_1) + ∑ x, ∑ x_1, gat j (fun m => lam m * (XG (C m) (s (i m)) x_1 + XU (C m) (su (i m)) x_1)) x * ((ga Ψ) (T x)) (a x_1) = …
    congr 1
    --> ⊢ ∑ x, ∑ x_1, u x x_1 * ((ga Ψ) (T x)) (a x_1) = ∑ f, ((ga Ψ) (T f)) (∑ y, u f y • a y)
    · slin
    --> ⊢ ∑ x, ∑ x_1, gat j (fun m => lam m * (XG (C m) (s (i m)) x_1 + XU (C m) (su (i m)) x_1)) x * ((ga Ψ) (T x)) (a x_1) = ∑ m, (TG Ψ (R1 (C m) (lam m • T (j m))) (RA a (s (i m))) + TU Ψ a (R1 (C m) (lam m • T (j m))) (∑ y, su (i m) y • a y))
    · rw [sum_comm]; simp only [gat_sum, TG_1, TU_1 Ψ ha, ← sum_add_distrib]; sperm 1 0; lin; /-> x✝³ : μ × Fin 2;  x✝² : x✝³ ∈ univ;  x✝¹ : ι;  x✝ : x✝¹ ∈ univ  ⊢ lam x✝³ * (XG (C x✝³) (s (i x✝³)) x✝¹ + XU (C x✝³) (su (i x✝³)) x✝¹) * ((ga Ψ) (T (j x✝³))) (a x✝¹) = XG (C x✝³) (s (i x✝³)) x✝¹ * (lam x✝³ * ((ga Ψ) (T (j x✝³))) (a x✝¹)) + XU (C x✝³) (su (i x✝³)) x✝¹ * (lam x✝³ * ((ga Ψ) (T (j x✝³))) (a x✝¹)) -/ ring
  let rs := fun f y p q => t f y p q + gat j (fun m => lam m * XX (C m) (s (i m)) y p q - O (i m) y * C m q p) f
  have e8 : ∑ f, TL Ψ a (T f) (RA a (t f)) + (∑ m, TR Ψ a (R1 (C m) (lam m • T (j m))) (RA a (s (i m))) - ∑ m, LL m (P (i m)) (T (j m))) ≤
      (∑ f, ∑ y, ∑ p, ∑ q, |rs f y p q|) * (4 * vi Ψ Ψ) := by
    have n1 : ∀ p, ip (a p) (a p) ≤ 1 := fun p => by simp [ha p p]
    calc _ = ∑ y, ∑ p, ∑ q, ∑ f, rs f y p q * DD Ψ (T f) (a y) (a p) (a q) := by
          simp only [rs, add_mul, sum_add_distrib, gat_sum, sub_mul, sum_sub_distrib]
          --> ⊢ … = ∑ x, ∑ x_1, ∑ x_2, ∑ x_3, t x_3 x x_1 x_2 * ((((DD Ψ) (T x_3)) (a x)) (a x_1)) (a x_2) + (∑ x, ∑ x_1, ∑ x_2, ∑ x_3, lam x_3 * XX (C x_3) (s (i x_3)) x x_1 x_2 * ((((DD Ψ) (T (j x_3))) (a x)) (a x_1)) (a x_2) - ∑ x, ∑ x_1, ∑ x_2, ∑ x_3, O (i x_3) x * C x_3 x_2 x_1 * ((((DD Ψ) (T (j x_3))) (a x)) (a x_1)) (a x_2))
          refine congrArg₂ (· + ·) ?_ (congrArg₂ (· - ·) ?_ ?_)
          --> ⊢ ∑ f, TL Ψ a (T f) (RA a (t f)) = …
          · simp only [TL, RA, DD_sum2, DD_smul2]; /-> ⊢ ∑ f, ∑ x, ∑ q, ∑ x_1, t f x_1 x q * ((((DD Ψ) (T f)) (a x_1)) (a x)) (a q) = … -/ sperm 3 1 1 0
          --> ⊢ ∑ m, TR Ψ a (R1 (C m) (lam m • T (j m))) (RA a (s (i m))) = ∑ x, ∑ x_1, ∑ x_2, ∑ x_3, lam x_3 * XX (C x_3) (s (i x_3)) x x_1 x_2 * ((((DD Ψ) (T (j x_3))) (a x)) (a x_1)) (a x_2)
          · simp only [TR_1, DD_smul]; sperm 1 1 1 0; /-> x✝⁷ : ι;  x✝⁶ : x✝⁷ ∈ univ;  x✝⁵ : ι;  x✝⁴ : x✝⁵ ∈ univ;  x✝³ : ι;  x✝² : x✝³ ∈ univ;  x✝¹ : μ × Fin 2;  x✝ : x✝¹ ∈ univ  ⊢ XX (C x✝¹) (s (i x✝¹)) x✝⁷ x✝⁵ x✝³ * (lam x✝¹ * ((((DD Ψ) (T (j x✝¹))) (a x✝⁷)) (a x✝⁵)) (a x✝³)) = lam x✝¹ * XX (C x✝¹) (s (i x✝¹)) x✝⁷ x✝⁵ x✝³ * ((((DD Ψ) (T (j x✝¹))) (a x✝⁷)) (a x✝⁵)) (a x✝³) -/ ring
          --> ⊢ ∑ m, LL m (P (i m)) (T (j m)) = …
          · simp only [LL, hP, DD_sum, DD_smul, mul_sum]; sperm 3 2 1 0; rw [DD_sw]; /-> x✝⁷ : ι;  x✝⁶ : x✝⁷ ∈ univ;  x✝⁵ : ι;  x✝⁴ : x✝⁵ ∈ univ;  x✝³ : ι;  x✝² : x✝³ ∈ univ;  x✝¹ : μ × Fin 2;  x✝ : x✝¹ ∈ univ  ⊢ C x✝¹ x✝³ x✝⁵ * (O (i x✝¹) x✝⁷ * ((((DD Ψ) (T (j x✝¹))) (a x✝⁷)) (a x✝⁵)) (a x✝³)) = O (i x✝¹) x✝⁷ * C x✝¹ x✝³ x✝⁵ * ((((DD Ψ) (T (j x✝¹))) (a x✝⁷)) (a x✝⁵)) (a x✝³) -/ ring
      _ = ∑ f, ∑ y, ∑ p, ∑ q, rs f y p q * DD Ψ (T f) (a y) (a p) (a q) := by sperm 3
      _ ≤ _ := by
          simp only [sum_mul]; iterate 4 refine sum_le_sum fun _ _ => ?_
          --> x✝⁷ : φ;  x✝⁶ : x✝⁷ ∈ univ;  x✝⁵ : ι;  x✝⁴ : x✝⁵ ∈ univ;  x✝³ : ι;  x✝² : x✝³ ∈ univ;  x✝¹ : ι
          --> x✝ : x✝¹ ∈ univ
          --> ⊢ rs x✝⁷ x✝⁵ x✝³ x✝¹ * ((((DD Ψ) (T x✝⁷)) (a x✝⁵)) (a x✝³)) (a x✝¹) ≤ |rs x✝⁷ x✝⁵ x✝³ x✝¹| * (4 * (vi Ψ) Ψ)
          exact (le_abs_self _).trans (norm_mul_le_of_le (α := ℝ) le_rfl (DD_le Ψ ((o2 _ _).trans_le (hS _)) (n1 _) (n1 _) (n1 _)))
  have e9 : G2 Ψ T T Rm = ∑ m, ∑ k, G (i m) (i k) * (TB Ψ w (R1 (C m) (lam m • T (j m))) (R1 (C k) (lam k • T (j k))) - TG Ψ (R1 (C m) (lam m • T (j m))) (R1 (C k) (lam k • T (j k)))) := by
    let Z := fun m k => G (i m) (i k) * lam m * lam k * ∑ p, ∑ q, C m p q * WC w (C k) p q
    have z : ∀ m k, Z m k = Z k m := fun m k => congrArg₂ (· * ·) (by rw [sG]; ring) (sum_sym fun p q => by simp only [WC]; /-> m k : μ × Fin 2;  p q : ι  ⊢ C m p q * ((3 * w p q + 4 * w q p - 2) * C k p q + (1 - 2 * w p q - 2 * w q p) * C k q p) + C m q p * ((3 * w q p + 4 * w p q - 2) * C k q p + (1 - 2 * w q p - 2 * w p q) * C k p q) = C k p q * ((3 * w p q + 4 * w q p - 2) * C m p q + (1 - 2 * w p q - 2 * w q p) * C m q p) + C k q p * ((3 * w q p + 4 * w p q - 2) * C m q p + (1 - 2 * w q p - 2 * w p q) * C m p q) -/ ring)
    have y : ∀ f g, gat j (fun m => gat j (Z m) g) f = gat j (fun m => gat j (Z m) f) g := fun f g => by
      --> f g : φ  ⊢ gat j (fun m => gat j (Z m) g) f = gat j (fun m => gat j (Z m) f) g
      simp only [gat, ← sum_filter]; sperm 1 0; /-> x✝³ : μ × Fin 2;  x✝² : x✝³ ∈ {a | j a = g};  x✝¹ : μ × Fin 2;  x✝ : x✝¹ ∈ {a | j a = f}  ⊢ Z x✝¹ x✝³ = Z x✝³ x✝¹ -/ apply z
    trans ∑ g, ∑ f, gat j (fun m => gat j (Z m) g) f * ga Ψ (T f) (T g)
    --> ⊢ G2 Ψ T T Rm = ∑ g, ∑ f, gat j (fun m => gat j (Z m) g) f * ((ga Ψ) (T f)) (T g)
    · refine sum_sym fun f g => ?_
      --> f g : φ
      --> ⊢ Rm f g * ((ga Ψ) (T f)) (T g) + Rm g f * ((ga Ψ) (T g)) (T f) = gat j (fun m => gat j (Z m) f) g * ((ga Ψ) (T g)) (T f) + …
      rw [hRm, hRm]; change tf f g * gat j (fun m => gat j (Z m) g) f * _ + tf g f * gat j (fun m => gat j (Z m) f) g * _ = _
      --> ⊢ tf f g * gat j (fun m => gat j (Z m) g) f * ((ga Ψ) (T f)) (T g) + tf g f * gat j (fun m => gat j (Z m) f) g * ((ga Ψ) (T g)) (T f) = …
      rw [y g f, ga_cm Ψ (T g), ← add_mul, ← add_mul, htf]; /-> ⊢ 2 * gat j (fun m => gat j (Z m) g) f * ((ga Ψ) (T f)) (T g) = … + gat j (fun m => gat j (Z m) g) f * ((ga Ψ) (T f)) (T g) -/ ring
    --> ⊢ ∑ g, ∑ f, gat j (fun m => gat j (Z m) g) f * ((ga Ψ) (T f)) (T g) = …
    simp only [gat_sum]; rw [sum_comm]; simp only [gat_sum, TB_1, Z]; sperm 0 0; lin; /-> x✝³ : μ × Fin 2;  x✝² : x✝³ ∈ univ;  x✝¹ : μ × Fin 2;  x✝ : x✝¹ ∈ univ  ⊢ (G (i x✝³) (i x✝¹) * lam x✝³ * lam x✝¹ * ∑ p, ∑ q, C x✝³ p q * WC w (C x✝¹) p q) * ((ga Ψ) (T (j x✝³))) (T (j x✝¹)) = G (i x✝³) (i x✝¹) * ((∑ p, ∑ q, C x✝³ p q * WC w (C x✝¹) p q) * (lam x✝¹ * (lam x✝³ * ((ga Ψ) (T (j x✝³))) (T (j x✝¹))))) -/ ring
  let KK := fun m k b => UU (i (m, 0)) (j (m, 0)) (i (k, b)) (j (k, b)) + lam (m, 0) * lam (k, b) * G (i (m, 0)) (i (k, b)) * St (j (m, 0)) (j (k, b))
      + (1 - lam (m, 0)) * (1 - lam (k, b)) * G (j (m, 0)) (j (k, b)) * St (i (m, 0)) (i (k, b))
  have e12 : ∑ m, ∑ k, tm m k * ∑ b, KK m k b * CD (m, 0) (k, b) ≤ D4 Ψ a fun p q r v => ∑ m, Cn (m, 0) p q * KC m r v := by
    refine (Eq.trans_le ?_ (ridge Ψ a Cn (fun m => (hj m).2.2.2) Kt (fun m k b => tm m k * sC m * sC k * KK m k b) δ hK)).trans_eq ?_
    --> ⊢ … = ∑ m, ∑ k, ∑ b, tm m k * sC m * sC k * KK m k b * D4 Ψ a fun p q r s => Cn (m, 0) p q * Cn (k, b) r s
    · simp only [CD, LL, hC, D4, mul_sum]; sperm 0 0 0 0 0 0 0; ring
    --> ⊢ (∑ m, ∑ k, ∑ b, Kt m k b * D4 Ψ a fun p q r s => Cn (m, 0) p q * Cn (k, b) r s) = …
    · simp only [D4, hKC, mul_sum, sum_mul]; sperm 3 3 3 3 0 0 0; ring
  have e10 : ∑ m, ∑ k, tm m k * ∑ b, KK m k b * CD (m, 0) (k, b) = ∑ m, ∑ k, (1/2 * (UU (i m) (j m) (i k) (j k) * CD m k) + G (i m) (i k) * TP Ψ a (R1 (C m) (lam m • T (j m))) (R1 (C k) (lam k • T (j k)))) := by
    let Z := fun m k => (1/2 * UU (i m) (j m) (i k) (j k) + lam m * lam k * G (i m) (i k) * St (j m) (j k)) * CD m k
    have z : ∀ m k, Z m k = Z k m := fun m k => by simp only [Z, ← o2]; rw [U0, sG, C0, ip_cm]; /-> m k : μ × Fin 2  ⊢ (1 / 2 * UU (i k) (j k) (i m) (j m) + lam m * lam k * G (i k) (i m) * (ip (T (j k))) (T (j m))) * CD k m = (1 / 2 * UU (i k) (j k) (i m) (j m) + lam k * lam m * G (i k) (i m) * (ip (T (j k))) (T (j m))) * CD k m -/ ring
    trans ∑ m, ∑ k, tm m k * ∑ b, ∑ b', Z (m, b) (k, b')
    --> ⊢ ∑ m, ∑ k, tm m k * ∑ b, KK m k b * CD (m, 0) (k, b) = ∑ m, ∑ k, tm m k * ∑ b, ∑ b', Z (m, b) (k, b')
    · refine sum_congr rfl fun m _ => sum_congr rfl fun k _ => ?_
      --> m : μ;  x✝¹ : m ∈ univ;  k : μ;  x✝ : k ∈ univ
      --> ⊢ tm m k * ∑ b, KK m k b * CD (m, 0) (k, b) = tm m k * ∑ b, ∑ b', Z (m, b) (k, b')
      simp only [Z, KK, Fin.sum_univ_two, hj, C1, C2, U1 (i (m, 1))]; ring
    --> ⊢ ∑ m, ∑ k, tm m k * ∑ b, ∑ b', Z (m, b) (k, b') = …
    trans ∑ m, ∑ k, ∑ b, ∑ b', Z (m, b) (k, b')
    --> ⊢ ∑ m, ∑ k, tm m k * ∑ b, ∑ b', Z (m, b) (k, b') = ∑ m, ∑ k, ∑ b, ∑ b', Z (m, b) (k, b')
    · refine sum_sym fun m k => ?_
      --> m k : μ
      --> ⊢ … + tm k m * ∑ b, ∑ b', Z (k, b) (m, b') = ∑ b, ∑ b', Z (m, b) (k, b') + ∑ b, ∑ b', Z (k, b) (m, b')
      simp only [Fin.sum_univ_two, z (k, _) (m, _), eq_sub_of_add_eq (htm m k)]; /-> ⊢ (2 - tm k m) * (Z (m, 0) (k, 0) + Z (m, 0) (k, 1) + (Z (m, 1) (k, 0) + Z (m, 1) (k, 1))) + tm k m * (Z (m, 0) (k, 0) + Z (m, 1) (k, 0) + (Z (m, 0) (k, 1) + Z (m, 1) (k, 1))) = Z (m, 0) (k, 0) + Z (m, 0) (k, 1) + (Z (m, 1) (k, 0) + Z (m, 1) (k, 1)) + (Z (m, 0) (k, 0) + Z (m, 1) (k, 0) + (Z (m, 0) (k, 1) + Z (m, 1) (k, 1))) -/ ring
    --> ⊢ ∑ m, ∑ k, ∑ b, ∑ b', Z (m, b) (k, b') = …
    have : ∀ m k x y, TP Ψ a (R1 (C m) x) (R1 (C k) y) = ip x y * CD m k := fun m k x y => by simp only [TP, R1, CD, LL]; slin; sperm 0 0 0 0; /-> m k : μ × Fin 2;  x y : H;  x✝⁷ : ι;  x✝⁶ : x✝⁷ ∈ univ;  x✝⁵ : ι;  x✝⁴ : x✝⁵ ∈ univ;  x✝³ : ι;  x✝² : x✝³ ∈ univ;  x✝¹ : ι;  x✝ : x✝¹ ∈ univ  ⊢ C k x✝³ x✝¹ * (C m x✝⁷ x✝⁵ * (ip x) y) * ((((DD Ψ) (a x✝⁷)) (a x✝⁵)) (a x✝³)) (a x✝¹) = (ip x) y * (C m x✝⁷ x✝⁵ * (C k x✝³ x✝¹ * ((((DD Ψ) (a x✝⁷)) (a x✝⁵)) (a x✝³)) (a x✝¹))) -/ ring
    simp only [this, Fintype.sum_prod_type]; sperm 0 1 0 0; lin; simp only [Z, o2]; /-> x✝⁷ : μ;  x✝⁶ : x✝⁷ ∈ univ;  x✝⁵ : Fin 2;  x✝⁴ : x✝⁵ ∈ univ;  x✝³ : μ;  x✝² : x✝³ ∈ univ;  x✝¹ : Fin 2;  x✝ : x✝¹ ∈ univ  ⊢ (long) -/ ring
  have e11 : G2 Ψ T T ε + G2 Ψ T T Rm + 2 * G2 Ψ T a uu + G2 Ψ a a h1 + G2 Ψ a a h ≤ ∑ k, ga Ψ (l k) (l k) := by
    have := pL.dot (ga Ψ) (ga_nn Ψ) (ga_cm Ψ) (Sum.elim T a)
    --> this : 0 ≤ ∑ i, ∑ j, (∑ k, L k i * L k j - Matrix.fromBlocks (Matrix.of fun f g => ε f g + Rm f g) (Matrix.of fun f p => 2 * uu f p) 0 (Matrix.of fun p q => h1 p q + h p q) i j) * ((ga Ψ) (Sum.elim T a i)) (Sum.elim T a j)
    have x : ∀ k, l k = ∑ x, L k x • Sum.elim T a x := fun k => by simp [hl, hT, hP]
    simp only [sub_mul, sum_sub_distrib, sub_nonneg] at this
    --> this : ∑ x, ∑ x_1, Matrix.fromBlocks … (Matrix.of fun f p => 2 * uu f p) 0 … x x_1 * ((ga Ψ) (Sum.elim T a x)) (Sum.elim T a x_1) ≤ ∑ x, ∑ x_1, (∑ k, L k x * L k x_1) * ((ga Ψ) (Sum.elim T a x)) (Sum.elim T a x_1)
    refine (Eq.trans_le ?_ this).trans_eq ?_
    --> ⊢ … = ∑ x, ∑ x_1, Matrix.fromBlocks (Matrix.of fun f g => ε f g + Rm f g) (Matrix.of fun f p => 2 * uu f p) 0 (Matrix.of fun p q => h1 p q + h p q) x x_1 * ((ga Ψ) (Sum.elim T a x)) (Sum.elim T a x_1)
    · simp [G2, add_mul, sum_add_distrib, mul_assoc, ← mul_sum]; ring
    --> ⊢ ∑ x, ∑ x_1, (∑ k, L k x * L k x_1) * ((ga Ψ) (Sum.elim T a x)) (Sum.elim T a x_1) = ∑ k, ((ga Ψ) (l k)) (l k)
    · simp only [x]; slin; sperm 2 1 0; /-> x✝⁵ : φ;  x✝⁴ : x✝⁵ ∈ univ;  x✝³ : φ ⊕ ι;  x✝² : x✝³ ∈ univ;  x✝¹ : φ ⊕ ι;  x✝ : x✝¹ ∈ univ  ⊢ L x✝⁵ x✝¹ * L x✝⁵ x✝³ * ((ga Ψ) (Sum.elim T a x✝¹)) (Sum.elim T a x✝³) = L x✝⁵ x✝³ * (L x✝⁵ x✝¹ * ((ga Ψ) (Sum.elim T a x✝¹)) (Sum.elim T a x✝³)) -/ ring
  have p1 := condP Ψ (a := a) pW; have p2 := condQ Ψ ha pQ; have p3 := condG0 Ψ ha pG0; have p4 := condG1 Ψ ha pG1
  --> p1 : 0 ≤ D4 Ψ a W
  --> p2 : 0 ≤ ((D4 Ψ a fun p q r s => Q (r, s) (p, q)) + G2 Ψ a a fun x z => ∑ p, (Q (z, p) (p, x) + Q (p, z) (x, p) - 2 * Q (p, z) (p, x) - 2 * Q (z, p) (x, p))) + (∑ p, ∑ q, (4 * Q (p, q) (p, q) - 2 * Q (p, q) (q, p))) * (vi Ψ) Ψ
  --> p3 : 0 ≤ (G0 none none * (vi Ψ) Ψ + G2 Ψ a a fun x z => G0 none (some (z, x)) + G0 (some (z, x)) none + ∑ p, G0 (some (p, x)) (some (p, z))) + D4 Ψ a fun p q r s => G0 (some (r, p)) (some (q, s))
  --> p4 : 0 ≤ (G2 Ψ a a fun x z => ∑ p, 3 * G1 (p, x) (p, z)) - D4 Ψ a fun p q r s => 2 * G1 (s, p) (q, r) + G1 (r, p) (q, s)
  have d1 : ∀ A B : ι → ι → ι → ι → ℝ, D4 Ψ a (fun p q r s => A p q r s + B p q r s) = D4 Ψ a A + D4 Ψ a B := by intros; /-> ⊢ (D4 Ψ a fun p q r s => A✝ p q r s + B✝ p q r s) = D4 Ψ a A✝ + D4 Ψ a B✝ -/ simp only [D4, add_mul, sum_add_distrib]
  have d2 : ∀ A B : ι → ι → ι → ι → ℝ, D4 Ψ a (fun p q r s => A p q r s - B p q r s) = D4 Ψ a A - D4 Ψ a B := by intros; /-> ⊢ (D4 Ψ a fun p q r s => A✝ p q r s - B✝ p q r s) = D4 Ψ a A✝ - D4 Ψ a B✝ -/ simp only [D4, sub_mul, sum_sub_distrib]
  have d3 : ∀ A B : ι → ι → ℝ, G2 Ψ a a (fun p q => A p q + B p q) = G2 Ψ a a A + G2 Ψ a a B := by intros; /-> ⊢ (G2 Ψ a a fun p q => A✝ p q + B✝ p q) = G2 Ψ a a A✝ + G2 Ψ a a B✝ -/ simp only [G2, add_mul, sum_add_distrib]
  rw [show W = _ from funext fun p => funext fun q => funext₂ (hW p q), d1, d2, d2, d2, d2] at p1
  --> p1 : 0 ≤ (((((D4 Ψ a fun p q a b => ∑ m, O (i m) p * O (j m) q * C m a b) - D4 Ψ a fun p q a b => ∑ m, Cn (m, 0) p q * KC m a b) - D4 Ψ a fun p q a b => ∑ f, (∑ y, th f y p q * th f y a b + XX (th f p) (th f) q a b)) - D4 Ψ a fun p q a b => Q (a, b) (p, q)) - D4 Ψ a fun p q a b => G0 (some (a, p)) (some (q, b))) + D4 Ψ a fun p q a b => 2 * G1 (b, p) (q, a) + G1 (a, p) (q, b)
  rw [show h1 = _ from funext₂ hh, d3, d3, d3, G2] at e11
  rw [hc]; simp only [rs] at e8
  --> e8 : … ≤ (∑ x, ∑ x_1, ∑ x_2, ∑ x_3, |t x x_1 x_2 x_3 + gat j (fun m => lam m * XX (C m) (s (i m)) x_1 x_2 x_3 - O (i m) x_1 * C m x_3 x_2) x|) * (4 * (vi Ψ) Ψ)
  --> ⊢ … - (2 * ∑ f, ∑ p, uh f p * uh f p + G0 none none + ∑ p, ∑ q, (4 * Q (p, q) (p, q) - 2 * Q (p, q) (q, p)) + 8 * ∑ f, ∑ y, ∑ p, ∑ q, |t f y p q + gat j (fun m => lam m * XX (C m) (s (i m)) y p q - O (i m) y * C m q p) f|) * (vi Ψ) Ψ ≤ 1 / 2 * b2 (fun p => 1 / U p) Ψ
  simp only [e6, zero_add, mul_add, mul_sub, sum_add_distrib, sum_sub_distrib, ← mul_sum] at t2 e9 e10 e1
  --> e9 : G2 Ψ T T Rm = ∑ x, ∑ x_1, G (i x) (i x_1) * TB Ψ w (R1 (C x) (lam x • T (j x))) (R1 (C x_1) (lam x_1 • T (j x_1))) - ∑ x, ∑ x_1, G (i x) (i x_1) * TG Ψ (R1 (C x) (lam x • T (j x))) (R1 (C x_1) (lam x_1 • T (j x_1)))
  --> e10 : … = 1 / 2 * ∑ i_1, ∑ i_2, UU (i i_1) (j i_1) (i i_2) (j i_2) * CD i_1 i_2 + ∑ x, ∑ x_1, G (i x) (i x_1) * TP Ψ a (R1 (C x) (lam x • T (j x))) (R1 (C x_1) (lam x_1 • T (j x_1)))
  --> e1 : ∑ m, LL m (F (i m)) (F (j m)) = ∑ x, LL x (P (i x)) (P (j x)) + 2 * ∑ i_1, LL i_1 (P (i i_1)) (T (j i_1)) + 2 * ∑ i_1, TL Ψ a (T (i i_1)) (R1 (C i_1) (lam i_1 • T (j i_1)))
  rw [sum_add_distrib] at e3 e4 e7; rw [← mul_sum] at e4
  --> e3 : ∑ x, TP Ψ a (RA a (th x)) (RA a (th x)) + ∑ x, TR Ψ a (RA a (th x)) (RA a (th x)) = …
  --> e4 : ∑ x, TG Ψ (RA a (th x)) (RA a (th x)) + 2 * ∑ i, TU Ψ a (RA a (th i)) (∑ y, uh i y • a y) = …
  --> e7 : G2 Ψ T a uu = … + (∑ x, TG Ψ (R1 (C x) (lam x • T (j x))) (RA a (s (i x))) + ∑ x, TU Ψ a (R1 (C x) (lam x • T (j x))) (∑ y, su (i x) y • a y))
  linear_combination (1/2) * B - e1 - e2 + t2 + e3 + e4 + e5 - 2 * e7 + 2 * e8 - e9 - e10 + e11 + e12 + p1 + p2 + p3 + p4
end S
end
noncomputable section
namespace S
open MeasureTheory Real Finset
lemma exp_tan (a t : ℝ) : exp (-a) * (1 + a - t) ≤ exp (-t) := by
  rw [show -t = -a + (a - t) by ring, exp_add]; gcongr; /-> ⊢ 1 + a - t ≤ rexp (a - t) -/ linarith [add_one_le_exp (a - t)]
lemma exp_sec {s : ℝ} (h0 : 0 ≤ s) (h1 : s ≤ 1) (a b : ℝ) : exp (-(a + s * (b - a))) ≤ (1 - s) * exp (-a) + s * exp (-b) := by
  have := convexOn_exp.2 (Set.mem_univ (-a)) (Set.mem_univ (-b)) (sub_nonneg.2 h1) h0 (by ring)
  --> this : rexp ((1 - s) • -a + s • -b) ≤ (1 - s) • rexp (-a) + s • rexp (-b)
  simp only [smul_eq_mul] at this; refine Eq.trans_le ?_ this; congr 1; /-> this : rexp ((1 - s) * -a + s * -b) ≤ (1 - s) * rexp (-a) + s * rexp (-b)  ⊢ -(a + s * (b - a)) = (1 - s) * -a + s * -b -/ ring
lemma seg {a b t : ℝ} (h : a ≤ t) (k : t ≤ b) : ∃ s, 0 ≤ s ∧ s ≤ 1 ∧ t = a + s * (b - a) := by
  rcases (h.trans k).eq_or_lt with e | e
  · exact ⟨0, le_rfl, by simp, by linarith⟩
  have : 0 < b - a := by linarith
  exact ⟨(t - a) / (b - a), div_nonneg (by linarith) this.le, by rw [div_le_one this]; linarith, by field_simp; ring⟩
lemma grid (x : ℕ → ℝ) {r : ℝ} (h : x 0 ≤ r) (N : ℕ) : (∃ i < N, x i ≤ r ∧ r ≤ x (i + 1)) ∨ x N ≤ r := by
  induction N with
  | zero => exact .inr h
  | succ N ih => rcases ih with ⟨i, a, b⟩ | a; exacts [.inl ⟨i, by omega, b⟩, (le_total r _).imp (fun b => ⟨N, by omega, a, b⟩) id]
def US (n : ℕ) (d σ : ℕ → ℝ) (ρ : ℝ) : ℝ := ∑ m ∈ range n, d m * exp (-(σ m * ρ))
lemma US_ge (n d σ) {a b ρ : ℝ} (h : a ≤ ρ) (k : ρ ≤ b) :
    min (US n d σ a) (∑ m ∈ range n, min (d m * exp (-(σ m * b))) (d m * exp (-(σ m * a)) * (1 - σ m * (b - a)))) ≤ US n d σ ρ := by
  obtain ⟨s, s0, s1, rfl⟩ := seg h k
  --> s : ℝ;  s0 : 0 ≤ s;  s1 : s ≤ 1;  h : a ≤ a + s * (b - a);  k : a + s * (b - a) ≤ b
  --> ⊢ … ≤ US n d σ (a + s * (b - a))
  have : ∀ x y : ℝ, min x y ≤ (1 - s) * x + s * y := fun x y => by nlinarith [min_le_left x y, min_le_right x y]
  refine (this _ _).trans ?_
  --> ⊢ (1 - s) * US n d σ a + s * ∑ m ∈ range n, … ≤ US n d σ (a + s * (b - a))
  simp only [US, mul_sum, ← sum_add_distrib]; refine sum_le_sum fun m _ => ?_
  --> m : ℕ;  x✝ : m ∈ range n
  --> ⊢ (1 - s) * (d m * rexp (-(σ m * a))) + s * … ≤ d m * rexp (-(σ m * (a + s * (b - a))))
  rcases le_total 0 (d m) with e | e
  --> e : 0 ≤ d m
  · grw [min_le_right]; /-> ⊢ (1 - s) * (d m * rexp (-(σ m * a))) + s * … ≤ … -/ linarith [mul_le_mul_of_nonneg_left (exp_tan (σ m * a) (σ m * (a + s * (b - a)))) e]
  --> e : d m ≤ 0
  · grw [min_le_left]; rw [show σ m * (a + s * (b - a)) = σ m * a + s * (σ m * b - σ m * a) by ring]
    --> ⊢ (1 - s) * (d m * rexp (-(σ m * a))) + s * (d m * rexp (-(σ m * b))) ≤ d m * rexp (-(σ m * a + s * (σ m * b - σ m * a)))
    linarith [mul_le_mul_of_nonpos_left (exp_sec s0 s1 (σ m * a) (σ m * b)) e]
lemma US_far (n) (d σ : ℕ → ℝ) {a ρ c : ℝ} (h : a ≤ ρ) (s0 : σ 0 ≤ 0) (s : ∀ m < n, σ 0 ≤ σ m) (c0 : 0 ≤ c)
    (k : c ≤ ∑ m ∈ range n, (if m = 0 then d m else min (d m) 0) * exp (-(σ m * a))) : c ≤ US n d σ ρ := by
  refine (k.trans (le_mul_of_one_le_right (c0.trans k) (one_le_exp (x := -σ 0 * (ρ - a)) (by nlinarith)))).trans ?_
  --> ⊢ (∑ m ∈ range n, (if m = 0 then d m else min (d m) 0) * rexp (-(σ m * a))) * rexp (-σ 0 * (ρ - a)) ≤ US n d σ ρ
  rw [sum_mul]; refine sum_le_sum fun m hm => ?_
  --> m : ℕ;  hm : m ∈ range n
  --> ⊢ (if m = 0 then d m else min (d m) 0) * rexp (-(σ m * a)) * rexp (-σ 0 * (ρ - a)) ≤ d m * rexp (-(σ m * ρ))
  rw [mul_assoc, ← exp_add]; split_ifs with e
  --> e : m = 0  ⊢ d m * rexp (-(σ m * a) + -σ 0 * (ρ - a)) ≤ d m * rexp (-(σ m * ρ))
  · rw [e]; apply le_of_eq; congr 2; /-> ⊢ -(σ 0 * a) + -σ 0 * (ρ - a) = -(σ 0 * ρ) -/ ring
  --> e : ¬m = 0  ⊢ min (d m) 0 * rexp (-(σ m * a) + -σ 0 * (ρ - a)) ≤ d m * rexp (-(σ m * ρ))
  · exact (mul_le_mul_of_nonpos_left (exp_le_exp.2 (by nlinarith [s m (mem_range.1 hm)])) (min_le_right _ _)).trans (mul_le_mul_of_nonneg_right (min_le_left _ _) (exp_pos _).le)

def P3 (a b c : ℝ) : Space := !₂[a, b, c]
@[simp] lemma P3_0 (a b c) : P3 a b c 0 = a := rfl
@[simp] lemma P3_1 (a b c) : P3 a b c 1 = b := rfl
@[simp] lemma P3_2 (a b c) : P3 a b c 2 = c := rfl
lemma ctr_P3 (u v a b c d e f) : ctr u v (P3 a b c) (P3 d e f) = P3 ((v * a + u * d) / (u + v)) ((v * b + u * e) / (u + v)) ((v * c + u * f) / (u + v)) := by
  ext i; /-> i : Fin 3  ⊢ (ctr u v (P3 a b c) (P3 d e f)).ofLp i = (P3 ((v * a + u * d) / (u + v)) ((v * b + u * e) / (u + v)) ((v * c + u * f) / (u + v))).ofLp i -/ fin_cases i <;> simp [ctr] <;> ring
def dot3 (l x : Space) : ℝ := l 0 * x 0 + l 1 * x 1 + l 2 * x 2
lemma g_shift {u} (hu : 0 < u) (l P x) : exp (dot3 l x) * g u P x = exp (dot3 l P + ‖l‖ ^ 2 * u / 4) * g u (P + (u / 2) • l) x := by
  simp only [g_ap hu, gb, ← mul_div_assoc, ← exp_add]; congr 2; simp [nsq, dot3]; field_simp; ring
lemma g_quad {u σ : ℝ} (hu : 0 < u) (h : 0 < 1 + σ * u) (P y : Space) :
    ∫ x, exp (-(σ * ‖x - y‖ ^ 2)) * g u P x = exp (-(σ / (1 + σ * u) * ‖y - P‖ ^ 2)) / ((1 + σ * u) * √(1 + σ * u)) := by
  have hw : 0 < u / (1 + σ * u) := by positivity
  rw [← mul_one (_ / _), ← ig_g hw ((1 + σ * u)⁻¹ • (P + (σ * u) • y)), ig_ap, ← integral_const_mul, ← ig_ap, ig_g hw]
  --> ⊢ … = ∫ (a : Space), … * (g (u / (1 + σ * u)) ((1 + σ * u)⁻¹ • (P + (σ * u) • y))) a
  obtain ⟨q, e⟩ : ∃ q, 1 + σ * u = q := ⟨_, rfl⟩
  rw [e] at h hw ⊢; obtain rfl : σ = (q - 1) / u := by field_simp; /-> hw : 0 < u / q;  h : 0 < q  ⊢ σ * u = q - 1 -/ linarith
  --> hw : 0 < u / q;  h : 0 < q
  --> ⊢ ∫ (x : Space), rexp (-((q - 1) / u * ‖x - y‖ ^ 2)) * (g u P) x = ∫ (a : Space), rexp (-((q - 1) / u / q * ‖y - P‖ ^ 2)) / (q * √q) * (g (u / q) (q⁻¹ • (P + ((q - 1) / u * u) • y))) a
  congr 1; ext x; simp only [g_ap hu, g_ap hw, gb]; rw [div_mul_div_comm, ← mul_div_assoc, ← exp_add, ← exp_add]; congr 1
  --> x : Space
  --> ⊢ rexp (-((q - 1) / u * ‖x - y‖ ^ 2) + -‖x - P‖ ^ 2 / u) = rexp (-((q - 1) / u / q * ‖y - P‖ ^ 2) + -‖x - q⁻¹ • (P + ((q - 1) / u * u) • y)‖ ^ 2 / (u / q))
  · congr 1; simp [nsq]; field_simp; ring
  --> x : Space  ⊢ π * u * √(π * u) = q * √q * (π * (u / q) * √(π * (u / q)))
  · rw [← mul_div_assoc π, sqrt_div (by positivity)]; /-> ⊢ π * u * √(π * u) = q * √q * (π * u / q * (√(π * u) / √q)) -/ field_simp
lemma g_two {u v σ : ℝ} (hu : 0 < u) (hv : 0 < v) (h : 0 < 1 + σ * (u + v)) (l P Q : Space) (d : ℝ) {F : Space × Space → ℝ}
    (hF : F = fun p => exp (dot3 l p.1 + dot3 l p.2 + d) * exp (-(σ * ‖p.1 - p.2‖ ^ 2)) * (g u P p.1 * g v Q p.2)) : Integrable F ∧
    ∫ p, F p = exp (dot3 l P + dot3 l Q + d + ‖l‖ ^ 2 * (u + v) / 4) * (exp (-(σ / (1 + σ * (u + v)) * ‖P - Q + ((u - v) / 2) • l‖ ^ 2)) / ((1 + σ * (u + v)) * √(1 + σ * (u + v)))) := by
  refine (and_iff_right_of_imp fun e => Integrable.of_integral_ne_zero (by rw [e]; positivity)).2 ?_
  --> ⊢ ∫ (p : Space × Space), F p = rexp (dot3 l P + dot3 l Q + d + ‖l‖ ^ 2 * (u + v) / 4) * (rexp (-(σ / (1 + σ * (u + v)) * ‖P - Q + ((u - v) / 2) • l‖ ^ 2)) / ((1 + σ * (u + v)) * √(1 + σ * (u + v))))
  have h1 : 0 < 1 + σ * u := by rcases le_total 0 σ with a | a <;> nlinarith
  have e2 : 1 + σ / (1 + σ * u) * v = (1 + σ * (u + v)) / (1 + σ * u) := by field_simp; /-> ⊢ 1 + σ * u + σ * v = 1 + σ * (u + v) -/ ring
  have h2 : 0 < 1 + σ / (1 + σ * u) * v := by rw [e2]; /-> ⊢ 0 < (1 + σ * (u + v)) / (1 + σ * u) -/ positivity
  set c := exp (dot3 l P + dot3 l Q + d + ‖l‖ ^ 2 * (u + v) / 4) with hc
  --> ⊢ ∫ (p : Space × Space), F p = c * …
  have c0 : 0 < c := exp_pos _
  have e : ∀ x y, F (x, y) = c * (exp (-(σ * ‖x - y‖ ^ 2)) * g u (P + (u / 2) • l) x * g v (Q + (v / 2) • l) y) := fun x y => by
    --> x y : Space
    --> ⊢ F (x, y) = c * (rexp (-(σ * ‖x - y‖ ^ 2)) * (g u (P + (u / 2) • l)) x * (g v (Q + (v / 2) • l)) y)
    rw [hF, hc, show dot3 l P + dot3 l Q + d + ‖l‖ ^ 2 * (u + v) / 4 = (dot3 l P + ‖l‖ ^ 2 * u / 4) + (dot3 l Q + ‖l‖ ^ 2 * v / 4) + d by ring]
    --> ⊢ (fun p => rexp (dot3 l p.1 + dot3 l p.2 + d) * rexp (-(σ * ‖p.1 - p.2‖ ^ 2)) * ((g u P) p.1 * (g v Q) p.2)) (x, y) = rexp (dot3 l P + ‖l‖ ^ 2 * u / 4 + (dot3 l Q + ‖l‖ ^ 2 * v / 4) + d) * …
    have := congrArg₂ (· * ·) (g_shift hu l P x) (g_shift hv l Q y)
    --> this : rexp (dot3 l x) * (g u P) x * (rexp (dot3 l y) * (g v Q) y) = rexp (dot3 l P + ‖l‖ ^ 2 * u / 4) * (g u (P + (u / 2) • l)) x * (rexp (dot3 l Q + ‖l‖ ^ 2 * v / 4) * (g v (Q + (v / 2) • l)) y)
    simp only [exp_add] at this ⊢; /-> this : … = rexp (dot3 l P) * rexp (‖l‖ ^ 2 * u / 4) * (g u (P + (u / 2) • l)) x * (rexp (dot3 l Q) * rexp (‖l‖ ^ 2 * v / 4) * (g v (Q + (v / 2) • l)) y)  ⊢ rexp (dot3 l x) * rexp (dot3 l y) * rexp d * rexp (-(σ * ‖x - y‖ ^ 2)) * ((g u P) x * (g v Q) y) = rexp (dot3 l P) * rexp (‖l‖ ^ 2 * u / 4) * (rexp (dot3 l Q) * rexp (‖l‖ ^ 2 * v / 4)) * rexp d * … -/ linear_combination exp d * exp (-(σ * ‖x - y‖ ^ 2)) * this
  have i1 : ∀ y, ∫ x, F (x, y) = c * (exp (-(σ / (1 + σ * u) * ‖y - (P + (u / 2) • l)‖ ^ 2)) * g v (Q + (v / 2) • l) y / ((1 + σ * u) * √(1 + σ * u))) := fun y => by
    --> y : Space
    --> ⊢ ∫ (x : Space), F (x, y) = c * (rexp (-(σ / (1 + σ * u) * ‖y - (P + (u / 2) • l)‖ ^ 2)) * (g v (Q + (v / 2) • l)) y / ((1 + σ * u) * √(1 + σ * u)))
    simp only [e, integral_const_mul, integral_mul_const, g_quad hu h1]; /-> ⊢ c * (… / ((1 + σ * u) * √(1 + σ * u)) * (g v (Q + (v / 2) • l)) y) = c * (rexp (-(σ / (1 + σ * u) * ‖y - (P + (u / 2) • l)‖ ^ 2)) * (g v (Q + (v / 2) • l)) y / ((1 + σ * u) * √(1 + σ * u))) -/ ring
  have i2 : ∫ y, ∫ x, F (x, y) = c * (exp (-(σ / (1 + σ * (u + v)) * ‖P - Q + ((u - v) / 2) • l‖ ^ 2)) / ((1 + σ * (u + v)) * √(1 + σ * (u + v)))) := by
    simp only [i1, integral_const_mul, integral_div, g_quad hv h2]
    --> ⊢ c * (rexp (-(σ / (1 + σ * u) / (1 + σ / (1 + σ * u) * v) * ‖P + (u / 2) • l - (Q + (v / 2) • l)‖ ^ 2)) / ((1 + σ / (1 + σ * u) * v) * √(1 + σ / (1 + σ * u) * v)) / ((1 + σ * u) * √(1 + σ * u))) = …
    rw [e2, div_div_div_cancel_right₀ h1.ne', sqrt_div h.le, div_div, show P + (u / 2) • l - (Q + (v / 2) • l) = P - Q + ((u - v) / 2) • l by module]
    --> ⊢ c * (… / ((1 + σ * (u + v)) / (1 + σ * u) * (√(1 + σ * (u + v)) / √(1 + σ * u)) * ((1 + σ * u) * √(1 + σ * u)))) = c * (rexp (-(σ / (1 + σ * (u + v)) * ‖P - Q + ((u - v) / 2) • l‖ ^ 2)) / …)
    congr 2; /-> ⊢ … * ((1 + σ * u) * √(1 + σ * u)) = (1 + σ * (u + v)) * √(1 + σ * (u + v)) -/ field_simp
  have nn : ∀ x y, ‖F (x, y)‖ = F (x, y) := fun x y => by
    --> x y : Space  ⊢ ‖F (x, y)‖ = F (x, y)
    have := g_pos hu P x; have := g_pos hv Q y; rw [hF]; /-> this✝ : 0 < (g u P) x;  this : 0 < (g v Q) y  ⊢ ‖(fun p => rexp (dot3 l p.1 + dot3 l p.2 + d) * rexp (-(σ * ‖p.1 - p.2‖ ^ 2)) * ((g u P) p.1 * (g v Q) p.2)) (x, y)‖ = (fun p => rexp (dot3 l p.1 + dot3 l p.2 + d) * rexp (-(σ * ‖p.1 - p.2‖ ^ 2)) * ((g u P) p.1 * (g v Q) p.2)) (x, y) -/ exact Real.norm_of_nonneg (by positivity)
  rw [← i2]; refine integral_prod_symm _ ((integrable_prod_iff' (Continuous.aestronglyMeasurable (by rw [hF]; unfold dot3; fun_prop))).2 ⟨.of_forall fun y => ?_, ?_⟩)
  --> y : Space  ⊢ Integrable (fun x => F (x, y)) volume
  · have := g_pos hv (Q + (v / 2) • l) y; /-> this : 0 < (g v (Q + (v / 2) • l)) y -/ exact .of_integral_ne_zero (by rw [i1]; /-> ⊢ c * (rexp (-(σ / (1 + σ * u) * ‖y - (P + (u / 2) • l)‖ ^ 2)) * (g v (Q + (v / 2) • l)) y / ((1 + σ * u) * √(1 + σ * u))) ≠ 0 -/ positivity)
  --> ⊢ Integrable (fun y => ∫ (x : Space), ‖F (x, y)‖) volume
  · simp only [nn]; /-> ⊢ Integrable (fun y => ∫ (x : Space), F (x, y)) volume -/ exact .of_integral_ne_zero (by rw [i2]; /-> ⊢ c * (rexp (-(σ / (1 + σ * (u + v)) * ‖P - Q + ((u - v) / 2) • l‖ ^ 2)) / ((1 + σ * (u + v)) * √(1 + σ * (u + v)))) ≠ 0 -/ positivity)

lemma pot_nn {v} (hv : Pot v) (f h : H) (e : ∀ x, 0 ≤ v x * f x + h x) : 0 ≤ pot v f + ig h := by
  rw [pot_ap hv, ig_ap, ← integral_add (hv.int f) h.integrable]; /-> ⊢ 0 ≤ ∫ (a : Space), v a * f a + h a -/ exact integral_nonneg e
lemma ob_pot {v} (hv : Pot v) (T : Finset ℕ) (G : ℕ → H) (nu : ℕ → ℝ) (D1 W : H) {δ κ c : ℝ} (hδ : 0 < δ) (nn : ∀ t ∈ T, ∀ y, 0 ≤ nu t * G t y)
    (h : ∀ y (a b : ℝ), (v y - D1 y - c) * a ^ 2 - 2 * (∑ t ∈ T, nu t * G t y) * a * b - (κ + W y - δ * ∑ t ∈ T, nu t * G t y) * b ^ 2 ≤ v y * (a + b) ^ 2)
    (x r : H) (d : ℕ → H) : pot v (mul x x) - ip D1 (mul x x) - c * ip x x - ∑ t ∈ T, nu t / δ * ip (G t) (mul (d t) (d t)) - 2 * ip r (∑ t ∈ T, nu t • mul (G t) (x - d t))
      - κ * ip r r - ip W (mul r r) ≤ pot v (mul (x + r) (x + r)) := by
  have := pot_nn hv (mul (x + r) (x + r) - mul x x) (mul D1 (mul x x) + c • mul x x + ∑ t ∈ T, (nu t / δ) • mul (G t) (mul (d t) (d t)) + (2:ℝ) • mul r (∑ t ∈ T, nu t • mul (G t) (x - d t))
    + κ • mul r r + mul W (mul r r)) fun y => by
    --> y : Space
    --> ⊢ 0 ≤ v y * ((mul (x + r)) (x + r) - (mul x) x) y + ((mul D1) ((mul x) x) + c • (mul x) x + ∑ t ∈ T, (nu t / δ) • (mul (G t)) ((mul (d t)) (d t)) + 2 • (mul r) … + κ • (mul r) r + (mul W) ((mul r) r)) y
    simp only [SchwartzMap.add_apply, SchwartzMap.sub_apply, SchwartzMap.smul_apply, H_sum, mul_ap, smul_eq_mul]
    --> ⊢ 0 ≤ v y * ((x y + r y) * (x y + r y) - x y * x y) + (D1 y * (x y * x y) + c * (x y * x y) + ∑ i ∈ T, nu i / δ * ((G i) y * ((d i) y * (d i) y)) + 2 * (r y * ∑ x_1 ∈ T, nu x_1 * ((G x_1) y * (x y - (d x_1) y))) + κ * (r y * r y) + W y * (r y * r y))
    have : (∑ t ∈ T, nu t * G t y) * (2 * x y * r y - δ * r y ^ 2) ≤ ∑ t ∈ T, nu t / δ * (G t y * (d t y * d t y)) + 2 * (r y * ∑ t ∈ T, nu t * (G t y * (x y - d t y))) := by
      simp only [sum_mul, mul_sum, ← sum_add_distrib]; refine sum_le_sum fun t ht => ?_
      --> t : ℕ;  ht : t ∈ T
      --> ⊢ nu t * (G t) y * (2 * x y * r y - δ * r y ^ 2) ≤ … + 2 * (r y * (nu t * ((G t) y * (x y - (d t) y))))
      have := mul_nonneg (nn t ht y) (sq_nonneg (d t y - δ * r y)); field_simp; /-> this : 0 ≤ nu t * (G t) y * ((d t) y - δ * r y) ^ 2  ⊢ nu t * (G t) y * r y * δ * (2 * x y - r y * δ) ≤ nu t * (G t) y * ((d t) y ^ 2 + 2 * r y * δ * (x y - (d t) y)) -/ linarith
    linarith [h y (x y) (r y)]
  --> this : 0 ≤ (pot v) ((mul (x + r)) (x + r) - (mul x) x) + ig ((mul D1) ((mul x) x) + c • (mul x) x + ∑ t ∈ T, (nu t / δ) • (mul (G t)) ((mul (d t)) (d t)) + 2 • (mul r) (∑ t ∈ T, nu t • (mul (G t)) (x - d t)) + κ • (mul r) r + (mul W) ((mul r) r))
  simp only [ig.map_add, (pot v).map_sub, ig.map_smul, map_sum ig, ← ip_ig, smul_eq_mul] at this; /-> this : 0 ≤ (pot v) ((mul (x + r)) (x + r)) - (pot v) ((mul x) x) + ((ip D1) ((mul x) x) + c * (ip x) x + ∑ x ∈ T, nu x / δ * (ip (G x)) ((mul (d x)) (d x)) + 2 * (ip r) … + κ * (ip r) r + (ip W) ((mul r) r)) -/ linarith
lemma ob_poin (T : Finset ℕ) (u w : ℕ → ℝ) (A : ℕ → Space) (hu : ∀ t ∈ T, 0 < u t) {η} (h : ∀ y, ∑ t ∈ T, w t ^ 2 * u t * g (u t) (A t) y ≤ η) (r : H) :
    ip (∑ t ∈ T, w t ^ 2 • g (u t) (A t)) (mul r r) ≤ ∑ t ∈ T, ip r (w t • g (u t) (A t)) ^ 2 + η * ke r r := by
  let K := (1/2 : ℝ) • ∑ k, mul (dd k r) (dd k r)
  have a : ip (∑ t ∈ T, (w t ^ 2 * u t) • g (u t) (A t)) K ≤ η * ig K := by
    rw [ip_ap, ig_ap, ← integral_const_mul]
    --> ⊢ ∫ (x : Space), (∑ t ∈ T, (w t ^ 2 * u t) • g (u t) (A t)) x * K x ≤ ∫ (a : Space), η * K a
    refine integral_mono (ip_int ..) (K.integrable.const_mul _) fun y => mul_le_mul_of_nonneg_right (by simpa using h y) ?_
    --> y : Space  ⊢ 0 ≤ K y
    simp only [K, SchwartzMap.smul_apply, H_sum, mul_ap, ← sq]; /-> ⊢ 0 ≤ (1 / 2) • ∑ i, ((dd i) r) y ^ 2 -/ positivity
  rw [show ig K = ke r r by simp [K, ke_ap, ip_ig]] at a
  --> a : (ip (∑ t ∈ T, (w t ^ 2 * u t) • g (u t) (A t))) K ≤ η * (ke r) r
  grw [← a]; lin; rw [← sum_add_distrib]; refine sum_le_sum fun t ht => ?_
  --> t : ℕ;  ht : t ∈ T
  --> ⊢ w t ^ 2 * (ip (g (u t) (A t))) ((mul r) r) ≤ (w t * (ip r) (g (u t) (A t))) ^ 2 + w t ^ 2 * u t * (ip (g (u t) (A t))) K
  simp only [K]; lin; rw [ip_cm r]; /-> ⊢ … ≤ (w t * (ip (g (u t) (A t))) r) ^ 2 + w t ^ 2 * u t * (1 / 2 * ∑ x, (ip (g (u t) (A t))) ((mul ((dd x) r)) ((dd x) r))) -/ linarith [mul_le_mul_of_nonneg_left (poincare (hu t ht) (A t) r) (sq_nonneg (w t))]
lemma ob_dual {γ k τ : ℝ} (hγ : 0 < γ) (hk : k = 1 / (2 * π * γ)) (r x : H) {b e : H} (hb : b ∈ GS) (he : e ∈ GS) :
    2 * τ * ip x b - γ * τ ^ 2 * ke x x - k * cf b b + 2 * (ip r e + τ * ip x e - k * cf b e) - k * cf e e ≤ γ * ke r r + 2 * γ * τ * ke x r - 2 * ip r b := by
  have := dual (GS.smul_mem (2 / γ) (GS.add_mem hb he)) (r + τ • x)
  --> this : (ip (r + τ • x)) ((2 / γ) • (b + e)) ≤ (ke (r + τ • x)) (r + τ • x) + (cf ((2 / γ) • (b + e))) ((2 / γ) • (b + e)) / (8 * π)
  have := mul_le_mul_of_nonneg_left this hγ.le
  --> this : γ * … ≤ γ * ((ke (r + τ • x)) (r + τ • x) + …)
  lin at this; rw [cf_cm e b, ke_cm r x] at this
  --> this : γ * (2 / γ * ((ip r) b + τ * (ip x) b + ((ip r) e + τ * (ip x) e))) ≤ γ * ((ke r) r + τ * (ke x) r + τ * ((ke x) r + τ * (ke x) x) + 2 / γ * (2 / γ * ((cf b) b + (cf b) e) + 2 / γ * ((cf b) e + (cf e) e)) / (8 * π))
  rw [← sub_nonneg] at this ⊢; refine this.trans_eq ?_
  --> this : 0 ≤ … - γ * (2 / γ * ((ip r) b + τ * (ip x) b + ((ip r) e + τ * (ip x) e)))
  --> ⊢ γ * ((ke r) r + τ * (ke x) r + τ * ((ke x) r + τ * (ke x) x) + 2 / γ * (2 / γ * ((cf b) b + (cf b) e) + 2 / γ * ((cf b) e + (cf e) e)) / (8 * π)) - γ * (2 / γ * ((ip r) b + τ * (ip x) b + ((ip r) e + τ * (ip x) e))) = … - (2 * τ * (ip x) b - γ * τ ^ 2 * (ke x) x - k * (cf b) b + 2 * ((ip r) e + τ * (ip x) e - k * (cf b) e) - k * (cf e) e)
  rw [hk]; field_simp; /-> ⊢ 2 * (γ ^ 2 * ((ke r) r + τ * (ke x) r + τ * ((ke x) r + τ * (ke x) x)) * 8 * π + 2 ^ 2 * ((cf b) b + (cf b) e + ((cf b) e + (cf e) e)) - γ * 2 * 8 * π * …) = 8 * (γ * 2 * π * (γ * ((ke r) r + τ * (ke x) r * 2) - 2 * (ip r) b) - (γ * τ * 2 * π * (2 * (ip x) b - γ * τ * (ke x) x) - (cf b) b + 2 * (γ * 2 * π * ((ip r) e + τ * (ip x) e) - (cf b) e) - (cf e) e)) -/ ring
lemma tip {u} (hu : 0 < u) (B : Space) (f : H) : ∫ x, 1 / ‖x - B‖ * mul f f x ≤ (∫ x, co u (‖x - B‖ ^ 2) * mul f f x) + 16 * √u * ke f f := by
  have a := (Pot.co hu B).int (mul f f); have b := ((Pot.inv2 B).int (mul f f)).const_mul (2 * √u)
  --> a : Integrable (fun x => co u (‖x - B‖ ^ 2) * ((mul f) f) x) volume
  --> b : Integrable (fun x => 2 * √u * (1 / ‖x - B‖ ^ 2 * ((mul f) f) x)) volume
  refine (integral_mono_ae ((Pot.inv B).int _) (a.fun_add b) ?_).trans ?_
  --> ⊢ (fun x => 1 / ‖x - B‖ * ((mul f) f) x) ≤ᵐ[volume] fun i => co u (‖i - B‖ ^ 2) * ((mul f) f) i + 2 * √u * (1 / ‖i - B‖ ^ 2 * ((mul f) f) i)
  · filter_upwards [ae_pos B] with x hx
    --> x : Space;  hx : 0 < ‖x - B‖
    --> ⊢ 1 / ‖x - B‖ * ((mul f) f) x ≤ co u (‖x - B‖ ^ 2) * ((mul f) f) x + 2 * √u * (1 / ‖x - B‖ ^ 2 * ((mul f) f) x)
    rw [← mul_assoc, ← add_mul, co_sq u hx]; refine mul_le_mul_of_nonneg_right ?_ (mul_self_nonneg _)
    --> ⊢ 1 / ‖x - B‖ ≤ erf (‖x - B‖ / √u) / ‖x - B‖ + 2 * √u * (1 / ‖x - B‖ ^ 2)
    grw [← erf_ge (x := ‖x - B‖ / √u) (by positivity)]; apply le_of_eq; field_simp; /-> ⊢ ‖x - B‖ = ‖x - B‖ - 2 * √u + 2 * √u -/ ring
  --> ⊢ ∫ (x : Space), co u (‖x - B‖ ^ 2) * ((mul f) f) x + 2 * √u * (1 / ‖x - B‖ ^ 2 * ((mul f) f) x) ≤ …
  · rw [integral_add a b, integral_const_mul]; /-> ⊢ (∫ (a : Space), co u (‖a - B‖ ^ 2) * ((mul f) f) a) + 2 * √u * ∫ (a : Space), 1 / ‖a - B‖ ^ 2 * ((mul f) f) a ≤ … -/ nlinarith [hardy f B, sqrt_nonneg u]
lemma Ker.co {u} (hu : 0 < u) : Ker fun p => co u (‖p.1 - p.2‖ ^ 2) :=
  .bdd (by fun_prop) (S.co u 0) fun x => by rw [abs_of_nonneg (co_nn hu (sq_nonneg _))]; /-> ⊢ S.co u (‖x.1 - x.2‖ ^ 2) ≤ S.co u 0 -/ exact co_anti hu le_rfl (sq_nonneg _)
lemma onsager {n u} (hu : 0 < u) {ρ} (hρ : ρ ∈ GS) {v} (hv : Pot v) (e : ∀ y, cf ρ (g u y) = v y) (k : ℝ) (Ψ : V (n + 2)) :
    b1 v Ψ - (cf ρ ρ + (n + 2) * co (u + u) 0 + (n + 2) * (n + 1) * k) / 2 * vi Ψ Ψ ≤ 1/2 * b2 (fun p => co (u + u) (‖p.1 - p.2‖ ^ 2) + -k) Ψ := by
  have h := (((HI.two ((Ker.co (add_pos hu hu)).add (.const (-k))) Ψ).add ((HI.pot hv Ψ).smul (-2))).add ((HI.zero Ψ).smul (cf ρ ρ + (n + 2) * co (u + u) 0 + (n + 2) * (n + 1) * k))).2
  --> h : ∫ (x : Cf (n + 2)), (fun x => ∑ i, ∑ j ∈ univ.erase i, (co (u + u) (‖((x i).1, (x j).1).1 - ((x i).1, (x j).1).2‖ ^ 2) + -k) * Ψ.f x ^ 2 + -2 * ∑ i, v (x i).1 * Ψ.f x ^ 2 + ((cf ρ) ρ + (↑n + 2) * co (u + u) 0 + (↑n + 2) * (↑n + 1) * k) * Ψ.f x ^ 2) x = ↑(n + 2).factorial * (b2 (fun x => co (u + u) (‖x.1 - x.2‖ ^ 2) + -k) Ψ + -2 * b1 v Ψ + ((cf ρ) ρ + (↑n + 2) * co (u + u) 0 + (↑n + 2) * (↑n + 1) * k) * (vi Ψ) Ψ)
  have := (integral_nonneg fun x => ?_).trans_eq h
  --> this : 0 ≤ ↑(n + 2).factorial * (b2 (fun x => co (u + u) (‖x.1 - x.2‖ ^ 2) + -k) Ψ + -2 * b1 v Ψ + ((cf ρ) ρ + (↑n + 2) * co (u + u) 0 + (↑n + 2) * (↑n + 1) * k) * (vi Ψ) Ψ)
  · rw [mul_nonneg_iff_of_pos_left (by positivity)] at this; /-> this : 0 ≤ b2 (fun x => co (u + u) (‖x.1 - x.2‖ ^ 2) + -k) Ψ + -2 * b1 v Ψ + ((cf ρ) ρ + (↑n + 2) * co (u + u) 0 + (↑n + 2) * (↑n + 1) * k) * (vi Ψ) Ψ -/ linarith
  --> x : Cf (n + 2)
  --> ⊢ 0 x ≤ ∑ i, ∑ j ∈ univ.erase i, (co (u + u) (‖((x i).1, (x j).1).1 - ((x i).1, (x j).1).2‖ ^ 2) + -k) * Ψ.f x ^ 2 + -2 * ∑ i, v (x i).1 * Ψ.f x ^ 2 + … * Ψ.f x ^ 2
  have := cf_nn (GS.sub_mem (GS.sum_mem (t := univ) fun i _ => g_mem hu (x i).1) hρ)
  --> this : 0 ≤ (cf (∑ i, g u (x i).1 - ρ)) (∑ i, g u (x i).1 - ρ)
  simp only [map_sub, LinearMap.sub_apply, sum2] at this; simp only [cf_cm (∑ _, _) ρ] at this; simp only [map_sum, e, cf_g hu hu] at this
  --> this : 0 ≤ ∑ x_1, ∑ x_2, co (u + u) (‖(x x_1).1 - (x x_2).1‖ ^ 2) - ∑ x_1, v (x x_1).1 - (∑ x_1, v (x x_1).1 - (cf ρ) ρ)
  refine (mul_nonneg this (sq_nonneg (Ψ.f x))).trans_eq ?_
  --> ⊢ (∑ x_1, ∑ x_2, co (u + u) (‖(x x_1).1 - (x x_2).1‖ ^ 2) - ∑ x_1, v (x x_1).1 - (∑ x_1, v (x x_1).1 - (cf ρ) ρ)) * Ψ.f x ^ 2 = …
  simp only [← sum_mul]; simp [sum_add_distrib]; /-> ⊢ … = (∑ x_1, ∑ x_2, co (u + u) (‖(x x_1).1 - (x x_2).1‖ ^ 2) - (↑n + 2) * co (u + u) 0 + -((↑n + 2) * ((↑n + 1) * k))) * Ψ.f x ^ 2 + -(2 * ((∑ i, v (x i).1) * Ψ.f x ^ 2)) + … -/ ring
lemma ga_le {n} (Ψ : V (n + 4)) (f) : ga Ψ f f ≤ 2 * ip f f * vi Ψ Ψ := by
  have := fun σ => vi_nn (cr σ f Ψ); simp only [vi_cc, dl00] at this
  --> this : ∀ (σ : Fin 2), 0 ≤ 1 * (ip f) f * (vi Ψ) Ψ - (vi (((an σ) f) Ψ)) (((an σ) f) Ψ)
  rw [ga_ap, Fin.sum_univ_two]; /-> ⊢ (vi (((an 0) f) Ψ)) (((an 0) f) Ψ) + (vi (((an 1) f) Ψ)) (((an 1) f) Ψ) ≤ 2 * (ip f) f * (vi Ψ) Ψ -/ linarith [this 0, this 1]
lemma Sl.ip {n} {Ψ : V (n + 1)} {φ} (h : Sl Ψ φ) : Av φ (fun f => ip f f) ((n + 1) * vi Ψ Ψ) := by
  convert h.pot (.const 1) using 2
  --> x✝ : H  ⊢ (S.ip x✝) x✝ = (S.pot fun x => 1) ((mul x✝) x✝)
  · simp [pot_ap (.const 1), ip_ap]
  --> ⊢ (↑n + 1) * (vi Ψ) Ψ = b1 (fun x => 1) Ψ
  · simp only [b1, one_mul, sq, vi_int, Nat.factorial_succ]; push_cast; /-> ⊢ (↑n + 1) * (vi Ψ) Ψ = (↑n + 1) * ↑n.factorial * (vi Ψ) Ψ / ↑n.factorial -/ field_simp
end S
end
noncomputable section
namespace S
open MeasureTheory Real Finset
lemma hydro0 (f : H) (B : Space) {l δ : ℝ} (hl : 0 < l) (hδ : 0 < δ) : ∫ x, 1 / √(‖x - B‖ ^ 2 + δ) * mul f f x ≤ l * ke f f + 1 / (2 * l) * ip f f := by
  let ρ := fun x : Space => √(‖x - B‖ ^ 2 + δ)
  have ρp : ∀ x, 0 < ρ x := fun x => by positivity
  let F := fun k (x : Space) => (x k - B k) / ρ x
  have b0 : ∀ x, 1 / ρ x ≤ 1 / √δ := fun x => by simp only [ρ]; gcongr; /-> x : Space  ⊢ δ ≤ ‖x - B‖ ^ 2 + δ -/ simp
  have b1 : ∀ x, ∑ k, F k x ^ 2 ≤ 1 := fun x => by
    --> x : Space  ⊢ ∑ k, F k x ^ 2 ≤ 1
    simp only [F, div_pow, ← sum_div]; rw [div_le_one (by positivity), sq_sqrt (by positivity)]
    --> ⊢ ∑ i, (x.ofLp i - B.ofLp i) ^ 2 ≤ ‖x - B‖ ^ 2 + δ
    simp [nsq, Fin.sum_univ_three, hδ.le]
  have b2 : ∀ k x, F k x ^ 2 ≤ 1 := fun k x => (single_le_sum (f := fun k => F k x ^ 2) (fun _ _ => sq_nonneg _) (mem_univ k)).trans (b1 x)
  have b3 := fun x => (abs_of_pos (one_div_pos.2 (ρp x))).trans_le (b0 x)
  --> b3 : ∀ (x : Space), |1 / ρ x| ≤ 1 / √δ
  have p0 : Pot fun x => 1 / ρ x := .bdd (by fun_prop) _ b3
  have p1 : ∀ k, Pot (F k) := fun k => .bdd (by fun_prop) _ fun x => abs_le_sqrt (b2 k x)
  have p3 : ∀ k, Pot fun x => (1 - F k x ^ 2) * (1 / ρ x) := fun k => .bdd (by fun_prop) _ fun x =>
    norm_mul_le_of_le (α := ℝ) (r₁ := 1) (abs_le.2 ⟨by linarith [b2 k x], by linarith [sq_nonneg (F k x)]⟩) (b3 x)
  have i1 := fun k => ((p1 k).int (dd k (mul f f))).fun_add ((p3 k).int (mul f f))
  --> i1 : ∀ (k : Fin 3), Integrable (fun i => F k i * ((dd k) ((mul f) f)) i + (1 - F k i ^ 2) * (1 / ρ i) * ((mul f) f) i) volume
  have key : ∀ k, ∫ x, (F k x * dd k (mul f f) x + (1 - F k x ^ 2) * (1 / ρ x) * mul f f x) = 0 := by
    intro k
    --> k : Fin 3
    rw [integral_add ((p1 k).int _) ((p3 k).int _), add_eq_zero_iff_eq_neg]
    --> ⊢ ∫ (a : Space), F k a * ((dd k) ((mul f) f)) a = -∫ (a : Space), (1 - F k a ^ 2) * (1 / ρ a) * ((mul f) f) a
    exact integral_bilinear_hasLineDerivAt_right_eq_neg_left_of_integrable (μ := volume) (B := ContinuousLinearMap.mul ℝ ℝ) (v := ek k)
      (f := F k) (f' := fun x => (1 - F k x ^ 2) * (1 / ρ x)) (g := mul f f) (g' := dd k (mul f f)) ((p3 k).int _) ((p1 k).int _) ((p1 k).int _)
      (fun x _ => by
        --> x : Space;  x✝ : x ∈ tsupport ⇑((mul f) f)
        --> ⊢ HasLineDerivAt ℝ (F k) ((1 - F k x ^ 2) * (1 / ρ x)) x (ek k)
        have h := ((((hasDerivAt_id' (0:ℝ)).const_add (x k)).sub_const (B k)).fun_div
          ((((((hasDerivAt_id' (0:ℝ)).smul_const (ek k)).const_add x).sub_const B).norm_sq.add_const δ).sqrt (by positivity)) (by positivity))
        --> h : HasDerivAt (fun y => (x.ofLp k + y - B.ofLp k) / √(‖x + y • ek k - B‖ ^ 2 + δ)) ((1 * √(‖x + 0 • ek k - B‖ ^ 2 + δ) - (x.ofLp k + 0 - B.ofLp k) * (2 * inner ℝ (x + 0 • ek k - B) (1 • ek k) / (2 * √(‖x + 0 • ek k - B‖ ^ 2 + δ)))) / √(‖x + 0 • ek k - B‖ ^ 2 + δ) ^ 2) 0
        have := ρp x
        --> this : 0 < ρ x
        refine (h.congr_deriv ?_).congr_of_eventuallyEq (.of_forall fun t => by simp [F, ρ, ek])
        --> ⊢ (1 * √(‖x + 0 • ek k - B‖ ^ 2 + δ) - (x.ofLp k + 0 - B.ofLp k) * (2 * inner ℝ (x + 0 • ek k - B) (1 • ek k) / (2 * √(‖x + 0 • ek k - B‖ ^ 2 + δ)))) / √(‖x + 0 • ek k - B‖ ^ 2 + δ) ^ 2 = (1 - F k x ^ 2) * (1 / ρ x)
        simp [F, ρ, ek, EuclideanSpace.inner_single_right]; /-> ⊢ (√(‖x - B‖ ^ 2 + δ) - (x.ofLp k - B.ofLp k) * (2 * (x.ofLp k - B.ofLp k) / (2 * √(‖x - B‖ ^ 2 + δ)))) / √(‖x - B‖ ^ 2 + δ) ^ 2 = (1 - ((x.ofLp k - B.ofLp k) / √(‖x - B‖ ^ 2 + δ)) ^ 2) * (√(‖x - B‖ ^ 2 + δ))⁻¹ -/ field_simp)
      (fun x _ => ((mul f f).hasFDerivAt x).hasLineDerivAt _)
  let K := (l / 2) • ∑ k, mul (dd k f) (dd k f) + (1 / (2 * l)) • mul f f
  have i2 := (integrable_finset_sum univ fun k _ => i1 k).div_const 2
  --> i2 : Integrable (fun x => (∑ i, (F i x * ((dd i) ((mul f) f)) x + (1 - F i x ^ 2) * (1 / ρ x) * ((mul f) f) x)) / 2) volume
  refine (integral_mono (p0.int _) (K.integrable.fun_add i2) fun x => ?_).trans_eq ?_
  --> x : Space
  --> ⊢ 1 / ρ x * ((mul f) f) x ≤ K x + (∑ i, (F i x * ((dd i) ((mul f) f)) x + (1 - F i x ^ 2) * (1 / ρ x) * ((mul f) f) x)) / 2
  · have r0 := (one_div_pos.2 (ρp x)).le; have z := sub_nonneg.2 (b1 x)
    --> r0 : 0 ≤ 1 / ρ x;  z : 0 ≤ 1 - ∑ k, F k x ^ 2
    have : 0 ≤ (∑ k, (l * dd k f x + F k x * f x) ^ 2 + (1 - ∑ k, F k x ^ 2) * f x ^ 2 * (1 + l * (1 / ρ x))) / (2 * l) := by positivity
    refine sub_nonneg.1 (this.trans_eq ?_)
    --> ⊢ (∑ k, (l * ((dd k) f) x + F k x * f x) ^ 2 + (1 - ∑ k, F k x ^ 2) * f x ^ 2 * (1 + l * (1 / ρ x))) / (2 * l) = … - 1 / ρ x * ((mul f) f) x
    simp only [K, dd_mul, SchwartzMap.add_apply, SchwartzMap.smul_apply, smul_eq_mul, mul_ap, Fin.sum_univ_three]; generalize 1 / ρ x = t; field_simp; /-> t : ℝ  ⊢ (long) -/ ring
  --> ⊢ ∫ (x : Space), K x + (∑ i, (F i x * ((dd i) ((mul f) f)) x + (1 - F i x ^ 2) * (1 / ρ x) * ((mul f) f) x)) / 2 = …
  · rw [integral_add K.integrable i2, integral_div, integral_finset_sum _ fun k _ => i1 k, ← ig_ap]; simp only [key, K, ke_ap, ip_ig]; simp; /-> ⊢ l / 2 * ∑ x, ig ((mul ((dd x) f)) ((dd x) f)) = l * (2⁻¹ * ∑ x, ig ((mul ((dd x) f)) ((dd x) f))) -/ ring
lemma hydro (f : H) (B : Space) {l : ℝ} (hl : 0 < l) : ∫ x, 1 / ‖x - B‖ * mul f f x ≤ (l • ke + (1 / (2 * l)) • ip) f f := by
  refine le_of_tendsto (x := nhdsWithin (0:ℝ) (Set.Ioi 0)) ?_ (eventually_mem_nhdsWithin.mono fun δ h => hydro0 f B hl h)
  --> ⊢ Filter.Tendsto (fun δ => ∫ (x : Space), 1 / √(‖x - B‖ ^ 2 + δ) * ((mul f) f) x) (nhdsWithin 0 (Set.Ioi 0)) (nhds (∫ (x : Space), 1 / ‖x - B‖ * ((mul f) f) x))
  refine tendsto_integral_filter_of_dominated_convergence _ (.of_forall fun _ => Measurable.aestronglyMeasurable (by fun_prop)) ?_ ((Pot.inv B).int (mul f f)) ?_
  --> ⊢ ∀ᶠ (n : ℝ) in nhdsWithin 0 (Set.Ioi 0), ∀ᵐ (a : Space), ‖1 / √(‖a - B‖ ^ 2 + n) * ((mul f) f) a‖ ≤ 1 / ‖a - B‖ * ((mul f) f) a
  · filter_upwards [self_mem_nhdsWithin] with δ (h : 0 < δ)
    --> δ : ℝ;  h : 0 < δ
    --> ⊢ ∀ᵐ (a : Space), ‖1 / √(‖a - B‖ ^ 2 + δ) * ((mul f) f) a‖ ≤ 1 / ‖a - B‖ * ((mul f) f) a
    filter_upwards [ae_pos B] with x hx
    --> x : Space;  hx : 0 < ‖x - B‖
    --> ⊢ ‖1 / √(‖x - B‖ ^ 2 + δ) * ((mul f) f) x‖ ≤ 1 / ‖x - B‖ * ((mul f) f) x
    have : 0 ≤ mul f f x := mul_self_nonneg _
    rw [Real.norm_of_nonneg (by positivity)]; gcongr; /-> ⊢ ‖x - B‖ ≤ √(‖x - B‖ ^ 2 + δ) -/ exact le_sqrt_of_sq_le (by linarith)
  --> ⊢ ∀ᵐ (a : Space), Filter.Tendsto (fun n => 1 / √(‖a - B‖ ^ 2 + n) * ((mul f) f) a) (nhdsWithin 0 (Set.Ioi 0)) (nhds (1 / ‖a - B‖ * ((mul f) f) a))
  · filter_upwards [ae_pos B] with x hx
    --> x : Space;  hx : 0 < ‖x - B‖
    --> ⊢ Filter.Tendsto (fun n => 1 / √(‖x - B‖ ^ 2 + n) * ((mul f) f) x) (nhdsWithin 0 (Set.Ioi 0)) (nhds (1 / ‖x - B‖ * ((mul f) f) x))
    have : ContinuousAt (fun δ => 1 / √(‖x - B‖ ^ 2 + δ) * mul f f x) 0 := by fun_prop (disch := positivity)
    simpa only [add_zero, sqrt_sq hx.le] using this.tendsto.mono_left nhdsWithin_le_nhds
def KI (F : Space → Space → ℝ) (c : ℝ) : Prop := Integrable (fun p => kc p * F p.1 p.2) ∧ ∫ p, kc p * F p.1 p.2 = c
lemma KI.of (f h : H) : KI (fun x y => f x * h y) (cf f h) := ⟨Ker.kc.int (.prod f h), rfl⟩
lemma KI.add {F G a b} (h : KI F a) (k : KI G b) : KI (fun x y => F x y + G x y) (a + b) := by
  simp only [KI, mul_add]; /-> ⊢ Integrable (fun p => kc p * F p.1 p.2 + kc p * G p.1 p.2) volume ∧ ∫ (p : Space × Space), kc p * F p.1 p.2 + kc p * G p.1 p.2 = a + b -/ exact ⟨h.1.add k.1, by rw [integral_add h.1 k.1, h.2, k.2]⟩
lemma KI.smul {F a} (h : KI F a) (c) : KI (fun x y => c * F x y) (c * a) := by
  simp only [KI, mul_left_comm _ c]; /-> ⊢ Integrable (fun p => c * (kc p * F p.1 p.2)) volume ∧ ∫ (p : Space × Space), c * (kc p * F p.1 p.2) = c * a -/ exact ⟨h.1.const_mul c, by rw [integral_const_mul, h.2]⟩
lemma KI.sum (n) {F : ℕ → Space → Space → ℝ} {a : ℕ → ℝ} (h : ∀ i, KI (F i) (a i)) : KI (fun x y => ∑ i ∈ range n, F i x y) (∑ i ∈ range n, a i) := by
  induction n with
  --> ⊢ KI (fun x y => ∑ i ∈ range 0, F i x y) (∑ i ∈ range 0, a i)
  | zero => simp [KI]
  --> ih : KI (fun x y => ∑ i ∈ range n, F i x y) (∑ i ∈ range n, a i)
  --> ⊢ KI (fun x y => ∑ i ∈ range (n + 1), F i x y) (∑ i ∈ range (n + 1), a i)
  | succ n ih => simpa only [sum_range_succ] using ih.add (h n)
def pg (m : ℕ) (c : ℕ → ℝ) (a : ℕ → H) (y z : Space) : ℝ := ∑ p ∈ range m, c p * (a p y * a p z)
def xg2 (m : ℕ) (c : ℕ → ℝ) (a : ℕ → H) (n : ℕ) (d : ℕ → ℝ) (b : ℕ → H) : ℝ := ∑ p ∈ range m, ∑ q ∈ range n, c p * d q * cf (mul (a p) (b q)) (mul (a p) (b q))
lemma KI.pg (m c a n d b) : KI (fun y z => pg m c a y z * pg n d b y z) (xg2 m c a n d b) := by
  have := KI.sum m fun p => .sum n fun q => (KI.of (mul (a p) (b q)) (mul (a p) (b q))).smul (c p * d q)
  --> this : KI (fun x y => ∑ i ∈ range m, ∑ i_1 ∈ range n, c i * d i_1 * (((mul (a i)) (b i_1)) x * ((mul (a i)) (b i_1)) y)) (∑ i ∈ range m, ∑ i_1 ∈ range n, c i * d i_1 * (cf ((mul (a i)) (b i_1))) ((mul (a i)) (b i_1)))
  unfold xg2; convert this using 3; simp only [S.pg, sum_mul_sum, mul_ap]; sperm 0 0; /-> x✝⁵ x✝⁴ : Space;  x✝² : x✝³ ∈ range m;  x✝ : x✝¹ ∈ range n  ⊢ c x✝³ * ((a x✝³) x✝⁵ * (a x✝³) x✝⁴) * (d x✝¹ * ((b x✝¹) x✝⁵ * (b x✝¹) x✝⁴)) = c x✝³ * d x✝¹ * ((a x✝³) x✝⁵ * (b x✝¹) x✝⁵ * ((a x✝³) x✝⁴ * (b x✝¹) x✝⁴)) -/ ring
def ON (m : ℕ) (a : ℕ → H) : Prop := ∀ p ∈ range m, ∀ q ∈ range m, ip (a p) (a q) = if p = q then 1 else 0
lemma ON.sum {m a} (h : ON m a) (X : ℕ → ℕ → ℝ) : ∑ p ∈ range m, ∑ q ∈ range m, ip (a p) (a q) * X p q = ∑ p ∈ range m, X p p :=
  sum_congr rfl fun p hp => by rw [sum_congr rfl fun q hq => by rw [h p hp q hq]]; /-> ⊢ ∑ q ∈ range m, (if p = q then 1 else 0) * X p q = X p p -/ simp only [ite_mul, one_mul, zero_mul, sum_ite_eq, hp, if_true]
lemma xg2_le {m a} (h : ON m a) (c) {l : ℝ} (hl : 0 < l) : xg2 m c a m c a ≤ ∑ p ∈ range m, c p ^ 2 * (l * ke (a p) (a p) + 1 / (2 * l)) := by
  obtain ⟨i, e⟩ := KI.pg m c a m c a
  --> i : Integrable (fun p => kc p * (fun y z => pg m c a y z * pg m c a y z) p.1 p.2) volume
  --> e : ∫ (p : Space × Space), kc p * (fun y z => pg m c a y z * pg m c a y z) p.1 p.2 = xg2 m c a m c a
  obtain ⟨B, hB⟩ : ∃ B, B = l • ke + (1 / (2 * l)) • ip := ⟨_, rfl⟩
  let K := ∑ p ∈ range m, ∑ q ∈ range m, (c p * c q * B (a p) (a q)) • mul (a p) (a q)
  rw [← e, Measure.volume_eq_prod, integral_prod_symm _ i]
  --> ⊢ ∫ (y : Space) (x : Space), kc (x, y) * (fun y z => pg m c a y z * pg m c a y z) (x, y).1 (x, y).2 ≤ …
  refine (integral_mono (Integrable.integral_prod_right i) K.integrable fun y => ?_).trans_eq ?_
  --> y : Space
  --> ⊢ ∫ (x : Space), kc (x, y) * (fun y z => pg m c a y z * pg m c a y z) (x, y).1 (x, y).2 ≤ K y
  · refine (Eq.trans_le ?_ (hydro (∑ p ∈ range m, (c p * a p y) • a p) y hl)).trans_eq ?_
    --> ⊢ … = ∫ (x : Space), 1 / ‖x - y‖ * ((mul (∑ p ∈ range m, (c p * (a p) y) • a p)) (∑ p ∈ range m, (c p * (a p) y) • a p)) x
    · simp only [mul_ap]; /-> ⊢ ∫ (x : Space), kc (x, y) * (pg m c a x y * pg m c a x y) = ∫ (x : Space), 1 / ‖x - y‖ * (… x * … x) -/ simp [kc, pg, mul_assoc, mul_comm (a _ y)]
    --> ⊢ ((l • ke + (1 / (2 * l)) • ip) (∑ p ∈ range m, (c p * (a p) y) • a p)) (∑ p ∈ range m, (c p * (a p) y) • a p) = K y
    · rw [← hB]; simp only [K, H_sum, SchwartzMap.smul_apply, mul_ap]; slin; sperm 1 0; /-> x✝² : x✝³ ∈ range m;  x✝ : x✝¹ ∈ range m  ⊢ c x✝¹ * (a x✝¹) y * (c x✝³ * (a x✝³) y * (B (a x✝³)) (a x✝¹)) = c x✝³ * c x✝¹ * (B (a x✝³)) (a x✝¹) * ((a x✝³) y * (a x✝¹) y) -/ ring
  --> ⊢ ∫ (x : Space), K x = ∑ p ∈ range m, c p ^ 2 * (l * (ke (a p)) (a p) + 1 / (2 * l))
  rw [← ig_ap]; simp only [K, map_sum, map_smul, ← ip_ig, smul_eq_mul, mul_comm _ (ip _ _)]; rw [h.sum]
  --> ⊢ ∑ p ∈ range m, c p * c p * (B (a p)) (a p) = ∑ p ∈ range m, c p ^ 2 * (l * (ke (a p)) (a p) + 1 / (2 * l))
  refine sum_congr rfl fun p hp => ?_
  --> p : ℕ;  hp : p ∈ range m
  --> ⊢ c p * c p * (B (a p)) (a p) = c p ^ 2 * (l * (ke (a p)) (a p) + 1 / (2 * l))
  rw [hB]; lin; rw [h p hp p hp, if_pos rfl]; /-> ⊢ c p * c p * (l * (ke (a p)) (a p) + 1 / (2 * l) * 1) = c p ^ 2 * (l * (ke (a p)) (a p) + 1 / (2 * l)) -/ ring

lemma tens {ι} (s : Finset ι) (f h : ι → H) (e : ∀ y z, ∑ i ∈ s, f i y * h i z = 0) (B : H →ₗ[ℝ] H →ₗ[ℝ] ℝ) : ∑ i ∈ s, B (f i) (h i) = 0 := by
  classical
  have a : ∀ L : H →ₗ[ℝ] ℝ, ∑ i ∈ s, L (h i) • f i = 0 := fun L => by
    --> L : H →ₗ[ℝ] ℝ  ⊢ ∑ i ∈ s, L (h i) • f i = 0
    ext y; /-> y : Space  ⊢ (∑ i ∈ s, L (h i) • f i) y = 0 y -/ simpa [mul_comm] using congrArg L (show ∑ i ∈ s, f i y • h i = 0 by ext z; /-> z : Space  ⊢ (∑ i ∈ s, (f i) y • h i) z = 0 z -/ simpa using e y z)
  let b := Module.Basis.ofVectorSpace ℝ H
  have r : ∀ i ∈ s, h i = ∑ t ∈ s.biUnion fun i => (b.repr (h i)).support, b.coord t (h i) • b t := fun i hi =>
    (b.linearCombination_repr _).symm.trans (Finsupp.sum_of_support_subset _ (subset_biUnion_of_mem (fun i => (b.repr (h i)).support) hi) _ (by simp))
  rw [sum_congr rfl fun i hi => (congrArg (B (f i)) (r i hi)).trans (map_sum _ _ _), sum_comm]
  --> ⊢ ∑ y ∈ s.biUnion fun i => (b.repr (h i)).support, ∑ x ∈ s, (B (f x)) ((b.coord y) (h x) • b y) = 0
  exact sum_eq_zero fun t _ => by simpa using congrArg (B · (b t)) (a (b.coord t))
variable {n : ℕ}
def Slc (Ψ : V (n + 1)) : Prop := ∃ (ι : Type) (_ : Fintype ι) (F : ι → H) (B : Fin 2 → ι → V n), ∀ σ y, ev (y, σ) Ψ = ∑ j, F j y • B σ j
lemma Slc.en {Ψ : V (n + 1)} (h : Slc Ψ) {κ} (s : Finset κ) (w : κ → ℝ) (a : κ → H) (e : ∀ σ y z, vi (ev (y, σ) Ψ) (ev (z, σ) Ψ) = ∑ i ∈ s, w i * (a i y * a i z)) {v} (hv : Pot v) :
    Integrable (kd Ψ 0) ∧ KE Ψ + b1 v Ψ = 2 * ∑ i ∈ s, w i * (ke (a i) (a i) + pot v (mul (a i) (a i))) := by
  obtain ⟨ι, _, F, B, h⟩ := h
  --> ι : Type;  w✝ : Fintype ι;  F : ι → H;  B : Fin 2 → ι → V n
  --> h : ∀ (σ : Fin 2) (y : Space), (ev (y, σ)) Ψ = ∑ j, (F j) y • B σ j
  have sl : Sl Ψ fun σ x => ∑ j, (B σ j).f x • F j := fun σ x y => by rw [← ev_f, h]; /-> σ : Fin 2;  x : Cf n;  y : Space  ⊢ (∑ j, (F j) y • B σ j).f x = ((fun σ x => ∑ j, (B σ j).f x • F j) σ x) y -/ simp [mul_comm]
  have ki : Integrable (kd Ψ 0) := integrable_finset_sum _ fun k _ => by
    --> k : Fin 3;  x✝ : k ∈ univ  ⊢ Integrable (fun a => pd Ψ.f 0 k a ^ 2 / 2) volume
    have : Dec (pd Ψ.f 0 k) := by
      have : Dec _ := (DS _).sum_mem (t := univ) fun σ _ => (DS _).sum_mem (t := univ) fun j _ => sf_dec σ (dd k (F j)) (B σ j) 0
      --> this : Dec (∑ i, ∑ i_1, fun x => sf i ((dd k) (F i_1)) (x 0) * (B i i_1).f fun i => x (Fin.succAbove 0 i))
      convert this; funext x; obtain ⟨⟨y, σ⟩, x, rfl⟩ := cs_ex x
      --> y : Space;  σ : Fin 2;  x : Cf n
      --> ⊢ pd Ψ.f 0 k (cs (y, σ) x) = (∑ i, ∑ i_1, fun x => sf i ((dd k) (F i_1)) (x 0) * (B i i_1).f fun i => x (Fin.succAbove 0 i)) (cs (y, σ) x)
      simp only [sl.pd, Finset.sum_apply]; rw [sum_eq_single σ (fun τ _ h => by simp [sf, h.symm]) (by simp)]; /-> ⊢ ((dd k) (∑ j, (B σ j).f x • F j)) y = ∑ c, sf σ ((dd k) (F c)) (cs (y, σ) x 0) * (B σ c).f fun i => cs (y, σ) x (Fin.succAbove 0 i) -/ simp [sf, mul_comm]
    simp only [sq]; /-> ⊢ Integrable (fun a => pd Ψ.f 0 k a * pd Ψ.f 0 k a / 2) volume -/ exact (this.mul this).int.div_const 2
  refine ⟨ki, ?_⟩
  --> ⊢ KE Ψ + b1 v Ψ = 2 * ∑ i ∈ s, w i * ((ke (a i)) (a i) + (pot v) ((mul (a i)) (a i)))
  obtain ⟨Q, hQ⟩ : ∃ Q : H →ₗ[ℝ] H →ₗ[ℝ] ℝ, ∀ f, ke f f + pot v (mul f f) = Q f f := ⟨ke + mul.compr₂ (pot v), fun _ => rfl⟩
  rw [← ((sl.ke ki).add (sl.pot hv)).2]; simp only [hQ]
  --> ⊢ (∑ x, ∫ (x_1 : Cf n), (Q (∑ j, (B x j).f x_1 • F j)) (∑ j, (B x j).f x_1 • F j)) / ↑n.factorial = 2 * ∑ x ∈ s, w x * (Q (a x)) (a x)
  have : ∀ σ, ∫ x, Q (∑ j, (B σ j).f x • F j) (∑ j, (B σ j).f x • F j) = n.factorial * ∑ i ∈ s, w i * Q (a i) (a i) := by
    intro σ
    --> σ : Fin 2
    have t := tens ((univ : Finset (ι × ι)).disjSum s) (Sum.elim (fun j => vi (B σ j.2) (B σ j.1) • F j.2) fun i => -w i • a i) (Sum.elim (F ·.1) a) (fun y z => by
      --> y z : Space
      --> ⊢ ∑ i ∈ univ.disjSum s, (Sum.elim (fun j => (vi (B σ j.2)) (B σ j.1) • F j.2) (fun i => -w i • a i) i) y * (Sum.elim (fun x => F x.1) a i) z = 0
      simp only [sum_disjSum, Sum.elim_inl, Sum.elim_inr, SchwartzMap.smul_apply, smul_eq_mul, neg_mul, sum_neg_distrib, mul_assoc, ← e σ, add_neg_eq_zero, h, Fintype.sum_prod_type]
      --> ⊢ ∑ x, ∑ x_1, (vi (B σ x_1)) (B σ x) * ((F x_1) y * (F x) z) = (vi (∑ j, (F j) y • B σ j)) (∑ j, (F j) z • B σ j)
      slin; sperm 0 0; ring) Q
    --> t : ∑ i ∈ univ.disjSum s, (Q (Sum.elim (fun j => (vi (B σ j.2)) (B σ j.1) • F j.2) (fun i => -w i • a i) i)) (Sum.elim (fun x => F x.1) a i) = 0
    simp only [sum_disjSum, Sum.elim_inl, Sum.elim_inr, map_smul, LinearMap.smul_apply, smul_eq_mul, neg_mul, sum_neg_distrib, add_neg_eq_zero] at t
    --> t : ∑ x, (vi (B σ x.2)) (B σ x.1) * (Q (F x.2)) (F x.1) = ∑ x ∈ s, w x * (Q (a x)) (a x)
    rw [← t, mul_sum]; simp only [← mul_assoc, ← vi_int, ← integral_mul_const]; rw [← integral_finset_sum _ fun _ _ => (V.int ..).mul_const _]
    --> ⊢ … = ∫ (a : Cf n), ∑ i, (B σ i.2).f a * (B σ i.1).f a * (Q (F i.2)) (F i.1)
    congr 1; ext x; rw [Fintype.sum_prod_type]; slin; sperm 0 0; /-> x : Cf n;  x✝³ : ι;  x✝² : x✝³ ∈ univ;  x✝¹ : ι;  x✝ : x✝¹ ∈ univ  ⊢ (B σ x✝³).f x * ((B σ x✝¹).f x * (Q (F x✝¹)) (F x✝³)) = (B σ x✝¹).f x * (B σ x✝³).f x * (Q (F x✝¹)) (F x✝³) -/ ring
  simp only [this, Fin.sum_univ_two]; field_simp; /-> ⊢ (∑ x ∈ s, w x * (Q (a x)) (a x)) * (1 + 1) = (∑ x ∈ s, w x * (Q (a x)) (a x)) * 2 -/ ring
def r2 (Φ Ψ : V (n + 2)) (y z : Space) : ℝ := ∑ σ, ∑ τ, vi (ev (z, τ) (ev (y, σ) Φ)) (ev (z, τ) (ev (y, σ) Ψ))
lemma b2_r2 (Ψ : V (n + 2)) : b2 kc Ψ = ∫ p, kc p * r2 Ψ Ψ p.1 p.2 := by
  obtain ⟨a, b⟩ := int2 (b2_int Ker.kc Ψ)
  --> a : ∀ (σ τ : Fin 2), Integrable (fun p => kc ((cs (p.1.1, σ) (cs (p.1.2, τ) p.2) 0).1, (cs (p.1.1, σ) (cs (p.1.2, τ) p.2) 1).1) * Ψ.f (cs (p.1.1, σ) (cs (p.1.2, τ) p.2)) ^ 2) volume
  --> b : ∫ (z : Cf (n + 2)), kc ((z 0).1, (z 1).1) * Ψ.f z ^ 2 = ∑ σ, ∑ τ, ∫ (p : (Space × Space) × Cf n), kc ((cs (p.1.1, σ) (cs (p.1.2, τ) p.2) 0).1, (cs (p.1.1, σ) (cs (p.1.2, τ) p.2) 1).1) * Ψ.f (cs (p.1.1, σ) (cs (p.1.2, τ) p.2)) ^ 2
  have : ∀ σ τ, Integrable (fun p : Space × Space => kc p * vi (ev (p.2, τ) (ev (p.1, σ) Ψ)) (ev (p.2, τ) (ev (p.1, σ) Ψ))) := fun σ τ => by
    --> σ τ : Fin 2
    --> ⊢ Integrable (fun p => kc p * (vi ((ev (p.2, τ)) ((ev (p.1, σ)) Ψ))) ((ev (p.2, τ)) ((ev (p.1, σ)) Ψ))) volume
    simpa [integral_const_mul, vi_ap, sq, mul_div_assoc] using (Integrable.integral_prod_left (a σ τ)).div_const (n.factorial : ℝ)
  simp only [b2, b, r2, mul_sum, sum_div]; rw [integral_finset_sum _ fun σ _ => integrable_finset_sum _ fun τ _ => this σ τ]
  --> ⊢ ∑ x, ∑ i, (∫ (p : (Space × Space) × Cf n), kc ((cs (p.1.1, x) (cs (p.1.2, i) p.2) 0).1, (cs (p.1.1, x) (cs (p.1.2, i) p.2) 1).1) * Ψ.f (cs (p.1.1, x) (cs (p.1.2, i) p.2)) ^ 2) / ↑n.factorial = ∑ i, ∫ (a : Space × Space), ∑ i_1, kc a * (vi ((ev (a.2, i_1)) ((ev (a.1, i)) Ψ))) ((ev (a.2, i_1)) ((ev (a.1, i)) Ψ)) ∂volume
  refine sum_congr rfl fun σ _ => ?_
  --> σ : Fin 2;  x✝ : σ ∈ univ
  --> ⊢ ∑ i, (∫ (p : (Space × Space) × Cf n), kc ((cs (p.1.1, σ) (cs (p.1.2, i) p.2) 0).1, (cs (p.1.1, σ) (cs (p.1.2, i) p.2) 1).1) * Ψ.f (cs (p.1.1, σ) (cs (p.1.2, i) p.2)) ^ 2) / ↑n.factorial = ∫ (a : Space × Space), ∑ i, kc a * (vi ((ev (a.2, i)) ((ev (a.1, σ)) Ψ))) ((ev (a.2, i)) ((ev (a.1, σ)) Ψ)) ∂volume
  rw [integral_finset_sum _ fun τ _ => this σ τ]; refine sum_congr rfl fun τ _ => ?_
  --> τ : Fin 2;  x✝ : τ ∈ univ
  --> ⊢ (∫ (p : (Space × Space) × Cf n), kc ((cs (p.1.1, σ) (cs (p.1.2, τ) p.2) 0).1, (cs (p.1.1, σ) (cs (p.1.2, τ) p.2) 1).1) * Ψ.f (cs (p.1.1, σ) (cs (p.1.2, τ) p.2)) ^ 2) / ↑n.factorial = ∫ (a : Space × Space), kc a * (vi ((ev (a.2, τ)) ((ev (a.1, σ)) Ψ))) ((ev (a.2, τ)) ((ev (a.1, σ)) Ψ)) ∂volume
  rw [Measure.volume_eq_prod, integral_prod _ (a σ τ), ← integral_div]; /-> ⊢ ∫ (a : Space × Space), (∫ (y : Cf n), kc ((cs ((a, y).1.1, σ) (cs ((a, y).1.2, τ) (a, y).2) 0).1, (cs ((a, y).1.1, σ) (cs ((a, y).1.2, τ) (a, y).2) 1).1) * Ψ.f (cs ((a, y).1.1, σ) (cs ((a, y).1.2, τ) (a, y).2)) ^ 2) / ↑n.factorial = … -/ simp [integral_const_mul, vi_ap, sq, mul_div_assoc]
def pc (f : H) (Ψ : V n) : V (n + 2) := cr 0 f (cr 1 f Ψ)
def PC (m : ℕ) (c : ℕ → ℝ) (a : ℕ → H) (Ψ : V n) : V (n + 2) := ∑ p ∈ range m, c p • pc (a p) Ψ
structure St0 (Ψ : V n) (N : H → Prop) (γ P : Space → Space → ℝ) : Prop where
  h0 : ∀ f h, N f → vi (pc f Ψ) (pc h Ψ) = ip f h * ip f h
  h1 : ∀ f h, N f → N h → ∀ σ τ y z, vi (ev (y, σ) (pc f Ψ)) (ev (z, τ) (pc h Ψ)) = ip f h * (dl σ τ * (f y * h z + ip f h * γ y z))
  h2 : ∀ f h, N f → N h → ∀ y z, r2 (pc f Ψ) (pc h Ψ) y z = 2 * (f y * f z * (h y * h z)) +
    ip f h * (4 * f y * h y * γ z z + 4 * f z * h z * γ y y - 2 * (f y * h z * γ z y + f z * h y * γ y z) + ip f h * P y z)
  h3 : ∀ f h σ, N f → ip f h = 0 → an σ f (pc h Ψ) = 0
  h4 : ∃ (ι : Type) (_ : Fintype ι) (F : ι → H) (B : H → Fin 2 → ι → V (n + 1)), ∀ f σ y,
    ev (y, σ) (pc f Ψ) = f y • (dl σ 0 • cr 1 f Ψ - dl σ 1 • cr 0 f Ψ) + ∑ j, F j y • B f σ j
structure St1 (Ψ : V (n + 2)) (N : H → Prop) (γ P : Space → Space → ℝ) : Prop where
  h0 : vi Ψ Ψ = 1
  h1 : ∀ σ τ y z, vi (ev (y, σ) Ψ) (ev (z, τ) Ψ) = dl σ τ * γ y z
  h2 : ∀ y z, r2 Ψ Ψ y z = P y z
  h3 : ∀ f, N f → ∀ σ, an σ f Ψ = 0
  h4 : Slc Ψ
lemma sf_dl (σ τ f y) : sf σ f (y, τ) = dl τ σ * f y := rfl
lemma st_vac (Ψ : V 0) (h : vi Ψ Ψ = 1) (N) : St0 Ψ N (fun _ _ => 0) fun _ _ => 0 where
  h0 := by intros; /-> f✝ h✝ : H;  a✝ : N f✝  ⊢ (vi (pc f✝ Ψ)) (pc h✝ Ψ) = (ip f✝) h✝ * (ip f✝) h✝ -/ simp [pc, vi_cr, an_cr, an_cr0, h]
  h1 := by intro f k _ _ σ τ y z; simp only [pc, ev_cr, ev_cr0, sf_dl]; lin; simp only [vi_cr, an_cr0]; lin; revert σ τ; simp [Fin.forall_fin_two, h]; /-> f k : H;  a✝¹ : N f;  a✝ : N k;  y z : Space  ⊢ k z * (f y * (ip f) k) = (ip f) k * (f y * k z) -/ ring
  h2 := by intros; simp [r2, pc, ev_cr, ev_cr0, sf_dl, h]; /-> f✝ h✝ : H;  a✝¹ : N f✝;  a✝ : N h✝;  y✝ z✝ : Space  ⊢ f✝ y✝ * (f✝ z✝ * (h✝ y✝ * h✝ z✝)) + f✝ y✝ * (f✝ z✝ * (h✝ y✝ * h✝ z✝)) = 2 * (f✝ y✝ * f✝ z✝ * (h✝ y✝ * h✝ z✝)) -/ ring
  h3 := by intro f k σ _ e; /-> f k : H;  σ : Fin 2;  a✝ : N f;  e : (ip f) k = 0  ⊢ ((an σ) f) (pc k Ψ) = 0 -/ simp [pc, an_cr, an_cr0, e]
  h4 := ⟨Empty, inferInstance, 0, 0, fun f σ y => by simp [pc, ev_cr, ev_cr0, sf_dl]; /-> ⊢ (dl σ 0 * f y) • ((cr 1) f) Ψ - (dl σ 1 * f y) • ((cr 0) f) Ψ = f y • (dl σ 0 • ((cr 1) f) Ψ - dl σ 1 • ((cr 0) f) Ψ) -/ module⟩
set_option maxHeartbeats 1000000 in
lemma St1.st0 {Ψ : V (n + 2)} {N γ P} (s : St1 Ψ N γ P) : St0 Ψ N γ P := by
  have a0 := s.h3
  --> a0 : ∀ (f : H), N f → ∀ (σ : Fin 2), ((an σ) f) Ψ = 0
  have a1 : ∀ f, N f → ∀ σ y, an σ f (ev y Ψ) = 0 := fun f h σ y => by rw [← neg_eq_zero, ← ev_an, a0 f h, map_zero]
  have a2 : ∀ f, N f → ∀ σ τ h y z, an σ f (cr τ h (ev z (ev y Ψ))) = (dl σ τ * ip f h) • ev z (ev y Ψ) := fun f k σ τ h y z => by
    --> f : H;  k : N f;  σ τ : Fin 2;  h : H;  y z : X
    --> ⊢ ((an σ) f) (((cr τ) h) ((ev z) ((ev y) Ψ))) = (dl σ τ * (ip f) h) • (ev z) ((ev y) Ψ)
    cases n with
    --> Ψ : V (0 + 2)
    | zero => exact an_cr0 ..
    --> Ψ : V (n + 1 + 2)
    | succ n => rw [an_cr, sub_eq_add_neg, ← map_neg, ← ev_an, a1 f k]; /-> ⊢ (dl σ τ * (ip f) h) • (ev z) ((ev y) Ψ) + ((cr τ) h) ((ev z) 0) = (dl σ τ * (ip f) h) • (ev z) ((ev y) Ψ) -/ simp
  refine ⟨fun f h hf => ?_, fun f h hf hh σ τ y z => ?_, fun f h hf hh y z => ?_, fun f h σ hf e => ?_, ?_⟩
  --> f h : H;  hf : N f  ⊢ (vi (pc f Ψ)) (pc h Ψ) = (ip f) h * (ip f) h
  · simp [pc, vi_cr, an_cr, a0 f hf, s.h0]
  --> f h : H;  hf : N f;  hh : N h;  σ τ : Fin 2;  y z : Space
  --> ⊢ (vi ((ev (y, σ)) (pc f Ψ))) ((ev (z, τ)) (pc h Ψ)) = (ip f) h * (dl σ τ * (f y * h z + (ip f) h * γ y z))
  · simp only [pc, ev_cr, sf_dl]; lin; simp only [vi_cr]; simp only [an_cr, a0 f hf, a1 f hf, map_sub, map_smul, map_zero]
    simp only [vi_cr', a0 h hh, s.h0, s.h1]; revert σ τ; simp [Fin.forall_fin_two]; /-> ⊢ h z * (f y * (ip f) h) + (ip f) h * ((ip f) h * γ y z) = (ip f) h * (f y * h z + (ip f) h * γ y z) ∧ (ip f) h * ((ip f) h * γ y z) + h z * (f y * (ip f) h) = (ip f) h * (f y * h z + (ip f) h * γ y z) -/ constructor <;> ring
  --> f h : H;  hf : N f;  hh : N h;  y z : Space
  --> ⊢ r2 (pc f Ψ) (pc h Ψ) y z = 2 * (f y * f z * (h y * h z)) + (ip f) h * (4 * f y * h y * γ z z + 4 * f z * h z * γ y y - 2 * (f y * h z * γ z y + f z * h y * γ y z) + (ip f) h * P y z)
  · rw [← s.h2]; simp only [r2, pc, ev_cr, sf_dl, map_sub, map_smul, Fin.sum_univ_two, dl00, dl01, dl10, zero_mul, one_mul, zero_smul, sub_zero, zero_sub, map_neg]
    lin; simp only [vi_cr]; simp only [an_cr, a0 f hf, a1 f hf, a2 f hf, map_sub, map_smul, map_zero]
    simp only [vi_cr', a0 h hh, a1 h hh, s.h0, s.h1]; simp; ring
  --> f h : H;  σ : Fin 2;  hf : N f;  e : (ip f) h = 0  ⊢ ((an σ) f) (pc h Ψ) = 0
  · simp [pc, an_cr, a0 f hf, e]
  --> ⊢ ∃ ι x F B, ∀ (f : H) (σ : Fin 2) (y : Space), (ev (y, σ)) (pc f Ψ) = f y • (dl σ 0 • ((cr 1) f) Ψ - dl σ 1 • ((cr 0) f) Ψ) + ∑ j, (F j) y • B f σ j
  · obtain ⟨ι, i, F, B, h⟩ := s.h4
    --> ι : Type;  i : Fintype ι;  F : ι → H;  B : Fin 2 → ι → V (n + 1)
    --> h : ∀ (σ : Fin 2) (y : Space), (ev (y, σ)) Ψ = ∑ j, (F j) y • B σ j
    refine ⟨ι, i, F, fun f σ j => pc f (B σ j), fun f σ y => ?_⟩
    --> f : H;  σ : Fin 2;  y : Space
    --> ⊢ (ev (y, σ)) (pc f Ψ) = … + ∑ j, (F j) y • (fun f σ j => pc f (B σ j)) f σ j
    simp only [pc, ev_cr, sf_dl, h, map_sub, map_smul, map_sum]; /-> ⊢ (dl σ 0 * f y) • ((cr 1) f) Ψ - ((dl σ 1 * f y) • ((cr 0) f) Ψ - ∑ x, (F x) y • ((cr 0) f) (((cr 1) f) (B σ x))) = … + ∑ j, (F j) y • ((cr 0) f) (((cr 1) f) (B σ j)) -/ module
lemma St0.st1 {Ψ : V n} {N γ P} (s : St0 Ψ N γ P) {m c a} (o : ON m a) (hc : ∑ p ∈ range m, c p ^ 2 = 1) (hN : ∀ p ∈ range m, N (a p)) :
    St1 (PC m c a Ψ) (fun f => N f ∧ ∀ p ∈ range m, ip f (a p) = 0) (fun y z => γ y z + pg m (c · ^ 2) a y z)
      fun y z => P y z + (2 * (pg m c a y z * pg m c a y z) + (4 * (pg m (c · ^ 2) a y y * γ z z) + 4 * (γ y y * pg m (c · ^ 2) a z z) + -2 * (pg m (c · ^ 2) a y z * (γ y z + γ z y)))) := by
  have k : ∀ (X : ℕ → ℕ → ℝ) (Y : ℕ → ℝ), (∀ p ∈ range m, ∀ q ∈ range m, X p q = if p = q then Y p else 0) → ∑ p ∈ range m, ∑ q ∈ range m, X p q = ∑ p ∈ range m, Y p := fun X Y h =>
    sum_congr rfl fun p hp => by rw [sum_congr rfl (h p hp), sum_ite_eq, if_pos hp]
  have sum2 : ∀ {n} (v w : ℕ → V n), vi (∑ i ∈ range m, v i) (∑ j ∈ range m, w j) = ∑ i ∈ range m, ∑ j ∈ range m, vi (v i) (w j) := by intros; slin; /-> v✝ w✝ : ℕ → V n✝  ⊢ ∑ x ∈ range m, ∑ d ∈ range m, (vi (v✝ d)) (w✝ x) = ∑ i ∈ range m, ∑ j ∈ range m, (vi (v✝ i)) (w✝ j) -/ exact sum_comm
  refine ⟨?_, fun σ τ y z => ?_, fun y z => ?_, fun f hf σ => ?_, ?_⟩
  --> ⊢ (vi (PC m c a Ψ)) (PC m c a Ψ) = 1
  · rw [PC, sum2, ← hc]; refine k _ _ fun p hp q hq => ?_
    --> p : ℕ;  hp : p ∈ range m;  q : ℕ;  hq : q ∈ range m
    --> ⊢ (vi (c p • pc (a p) Ψ)) (c q • pc (a q) Ψ) = if p = q then c p ^ 2 else 0
    lin; rw [s.h0 _ _ (hN p hp), o p hp q hq]; /-> ⊢ c q * (c p * ((if p = q then 1 else 0) * if p = q then 1 else 0)) = if p = q then c p ^ 2 else 0 -/ split_ifs with e <;> subst_vars <;> ring
  --> σ τ : Fin 2;  y z : Space
  --> ⊢ (vi ((ev (y, σ)) (PC m c a Ψ))) ((ev (z, τ)) (PC m c a Ψ)) = dl σ τ * (γ y z + pg m (fun x => c x ^ 2) a y z)
  · rw [← one_mul (γ y z), ← hc, PC, map_sum (ev _), map_sum (ev _), sum2, pg, sum_mul, ← sum_add_distrib, mul_sum]; refine k _ _ fun p hp q hq => ?_
    --> p : ℕ;  hp : p ∈ range m;  q : ℕ;  hq : q ∈ range m
    --> ⊢ (vi ((ev (y, σ)) (c p • pc (a p) Ψ))) ((ev (z, τ)) (c q • pc (a q) Ψ)) = if p = q then dl σ τ * (c p ^ 2 * γ y z + c p ^ 2 * ((a p) y * (a p) z)) else 0
    lin; rw [s.h1 _ _ (hN p hp) (hN q hq), o p hp q hq]; /-> ⊢ c q * (c p * ((if p = q then 1 else 0) * (dl σ τ * ((a p) y * (a q) z + (if p = q then 1 else 0) * γ y z)))) = … -/ split_ifs with e <;> subst_vars <;> ring
  --> y z : Space  ⊢ r2 (PC m c a Ψ) (PC m c a Ψ) y z = …
  · have : r2 (PC m c a Ψ) (PC m c a Ψ) y z = ∑ p ∈ range m, ∑ q ∈ range m, c p * c q * r2 (pc (a p) Ψ) (pc (a q) Ψ) y z := by
      simp only [r2, PC]; slin; sperm 3 2 0 0; /-> x✝⁶ : x✝⁷ ∈ range m;  x✝⁴ : x✝⁵ ∈ range m;  x✝³ : Fin 2;  x✝² : x✝³ ∈ univ;  x✝¹ : Fin 2;  x✝ : x✝¹ ∈ univ  ⊢ c x✝⁵ * (c x✝⁷ * (vi ((ev (z, x✝¹)) ((ev (y, x✝³)) (pc (a x✝⁷) Ψ)))) ((ev (z, x✝¹)) ((ev (y, x✝³)) (pc (a x✝⁵) Ψ)))) = c x✝⁷ * c x✝⁵ * (vi ((ev (z, x✝¹)) ((ev (y, x✝³)) (pc (a x✝⁷) Ψ)))) ((ev (z, x✝¹)) ((ev (y, x✝³)) (pc (a x✝⁵) Ψ))) -/ ring
    rw [this, add_left_comm, ← sub_eq_iff_eq_add', ← one_mul (P y z), ← hc]; simp only [pg]; rw [sum_mul_sum]
    --> ⊢ ∑ p ∈ range m, ∑ q ∈ range m, c p * c q * r2 (pc (a p) Ψ) (pc (a q) Ψ) y z - 2 * ∑ i ∈ range m, ∑ j ∈ range m, c i * ((a i) y * (a i) z) * (c j * ((a j) y * (a j) z)) = (∑ p ∈ range m, c p ^ 2) * P y z + (4 * ((∑ x ∈ range m, c x ^ 2 * ((a x) y * (a x) y)) * γ z z) + 4 * (γ y y * ∑ x ∈ range m, c x ^ 2 * ((a x) z * (a x) z)) + -2 * ((∑ x ∈ range m, c x ^ 2 * ((a x) y * (a x) z)) * (γ y z + γ z y)))
    simp only [mul_sum, sum_mul, ← sum_add_distrib, ← sum_sub_distrib]; refine k _ _ fun p hp q hq => ?_
    --> p : ℕ;  hp : p ∈ range m;  q : ℕ;  hq : q ∈ range m
    --> ⊢ … - 2 * (c p * ((a p) y * (a p) z) * (c q * ((a q) y * (a q) z))) = if p = q then c p ^ 2 * P y z + (4 * (c p ^ 2 * ((a p) y * (a p) y) * γ z z) + 4 * (γ y y * (c p ^ 2 * ((a p) z * (a p) z))) + -2 * (c p ^ 2 * ((a p) y * (a p) z) * (γ y z + γ z y))) else 0
    rw [s.h2 _ _ (hN p hp) (hN q hq), o p hp q hq]; /-> ⊢ c p * c q * (2 * ((a p) y * (a p) z * ((a q) y * (a q) z)) + (if p = q then 1 else 0) * (4 * (a p) y * (a q) y * γ z z + 4 * (a p) z * (a q) z * γ y y - 2 * ((a p) y * (a q) z * γ z y + (a p) z * (a q) y * γ y z) + (if p = q then 1 else 0) * P y z)) - … = … -/ split_ifs with e <;> subst_vars <;> ring
  --> f : H;  hf : N f ∧ ∀ p ∈ range m, (ip f) (a p) = 0;  σ : Fin 2  ⊢ ((an σ) f) (PC m c a Ψ) = 0
  · rw [PC, map_sum]; /-> ⊢ ∑ x ∈ range m, ((an σ) f) (c x • pc (a x) Ψ) = 0 -/ exact sum_eq_zero fun p hp => by rw [map_smul, s.h3 _ _ _ hf.1 (hf.2 p hp), smul_zero]
  --> ⊢ Slc (PC m c a Ψ)
  · obtain ⟨ι, i, F, B, h⟩ := s.h4
    --> ι : Type;  i : Fintype ι;  F : ι → H;  B : H → Fin 2 → ι → V (n + 1)
    --> h : ∀ (f : H) (σ : Fin 2) (y : Space), (ev (y, σ)) (pc f Ψ) = f y • (dl σ 0 • ((cr 1) f) Ψ - dl σ 1 • ((cr 0) f) Ψ) + ∑ j, (F j) y • B f σ j
    refine ⟨Fin m ⊕ ι, inferInstance, Sum.elim (a ·) F, fun σ => Sum.elim (fun p => c p • (dl σ 0 • cr 1 (a p) Ψ - dl σ 1 • cr 0 (a p) Ψ)) fun j => ∑ p : Fin m, c p • B (a p) σ j, fun σ y => ?_⟩
    --> σ : Fin 2;  y : Space
    --> ⊢ (ev (y, σ)) (PC m c a Ψ) = ∑ j, (Sum.elim (fun x => a ↑x) F j) y • (fun σ => Sum.elim (fun p => c ↑p • (dl σ 0 • ((cr 1) (a ↑p)) Ψ - dl σ 1 • ((cr 0) (a ↑p)) Ψ)) fun j => ∑ p, c ↑p • B (a ↑p) σ j) σ j
    simp only [PC, map_sum, map_smul, h, sum_range, Fintype.sum_sum_type, Sum.elim_inl, Sum.elim_inr, smul_add, sum_add_distrib, smul_sum, smul_smul, mul_comm (c _)]; /-> ⊢ ∑ x, ((a ↑x) y * c ↑x) • (dl σ 0 • ((cr 1) (a ↑x)) Ψ - dl σ 1 • ((cr 0) (a ↑x)) Ψ) + ∑ x, ∑ x_1, ((F x_1) y * c ↑x) • B (a ↑x) σ x_1 = ∑ a₁, ((a ↑a₁) y * c ↑a₁) • (dl σ 0 • ((cr 1) (a ↑a₁)) Ψ - dl σ 1 • ((cr 0) (a ↑a₁)) Ψ) + ∑ a₂, ∑ x, ((F a₂) y * c ↑x) • B (a ↑x) σ a₂ -/ rw [sum_comm]
def rk (m : ℕ) (c : ℕ → ℝ) (a : ℕ → H) : H := ∑ p ∈ range m, c p ^ 2 • mul (a p) (a p)
lemma apsg (K : ℕ) (m : ℕ → ℕ) (c : ℕ → ℕ → ℝ) (a : ℕ → ℕ → H) (o : ∀ k < K + 1, ON (m k) (a k)) (hc : ∀ k < K + 1, ∑ p ∈ range (m k), c k p ^ 2 = 1)
    (oo : ∀ k < K + 1, ∀ p ∈ range (m k), ∀ l < k, ∀ q ∈ range (m l), ip (a k p) (a l q) = 0) (nu) : ∃ Ψ : V (2 * K + 2), Sm Ψ.f ∧ Su Ψ (K + 1) ∧ vi Ψ Ψ = 1 ∧ Integrable (kd Ψ 0) ∧
    En nu Ψ = 2 * ∑ k ∈ range (K + 1), ∑ p ∈ range (m k), c k p ^ 2 * (ke (a k p) (a k p) + pot (vn nu) (mul (a k p) (a k p))) +
    ∑ k ∈ range (K + 1), (xg2 (m k) (c k) (a k) (m k) (c k) (a k) + ∑ l ∈ range k, (4 * cf (rk (m k) (c k) (a k)) (rk (m l) (c l) (a l)) - 2 * xg2 (m k) (c k · ^ 2) (a k) (m l) (c l · ^ 2) (a l))) := by
  let d := fun k => pg (m k) (c k · ^ 2) (a k)
  let N := fun k f => ∀ l < k, ∀ q ∈ range (m l), ip f (a l q) = 0
  let γ := fun k y z => ∑ l ∈ range k, d l y z
  let P := fun K y z => ∑ k ∈ range K, (2 * (pg (m k) (c k) (a k) y z * pg (m k) (c k) (a k) y z) + ∑ l ∈ range k, (4 * (d k y y * d l z z) + 4 * (d l y y * d k z z) + -4 * (d k y z * d l y z)))
  have step : ∀ k < K + 1, ∀ Ψ : V (2 * k), Sm Ψ.f → Su Ψ k → St0 Ψ (N k) (γ k) (P k) → ∃ Ψ : V (2 * k + 2), Sm Ψ.f ∧ Su Ψ (k + 1) ∧ St1 Ψ (N (k + 1)) (γ (k + 1)) (P (k + 1)) := by
    intro k hk Ψ sm su s
    --> k : ℕ;  hk : k < K + 1;  Ψ : V (2 * k);  sm : Sm Ψ.f;  su : Su Ψ k;  s : St0 Ψ (N k) (γ k) (P k)
    refine ⟨PC (m k) (c k) (a k) Ψ, fun t => ?_, fun x hx => ?_, ?_⟩
    --> t : Fin (2 * k + 2) → Fin 2  ⊢ ContDiff ℝ (↑⊤) (cp (PC (m k) (c k) (a k) Ψ).f t)
    · unfold cp PC; simp only [V.sum_f, V.smul_f]; /-> ⊢ ContDiff ℝ ↑⊤ fun r => ∑ i ∈ range (m k), c k i * (pc (a k i) Ψ).f (zp r t) -/ exact ContDiff.sum fun p _ => contDiff_const.mul (sm_cr _ _ (sm_cr _ _ sm) t)
    --> x : Cf (2 * k + 2);  hx : ∑ i, ↑(x i).2 ≠ k + 1  ⊢ (PC (m k) (c k) (a k) Ψ).f x = 0
    · simp [PC, pc, su_cr 0 _ (su_cr 1 _ su) x hx]
    --> ⊢ St1 (PC (m k) (c k) (a k) Ψ) (N (k + 1)) (γ (k + 1)) (P (k + 1))
    convert s.st1 (o k hk) (hc k hk) (oo k hk) using 1
    --> ⊢ N (k + 1) = fun f => N k f ∧ ∀ p ∈ range (m k), (ip f) (a k p) = 0
    · funext f; /-> f : H  ⊢ N (k + 1) f = (N k f ∧ ∀ p ∈ range (m k), (ip f) (a k p) = 0) -/ exact propext Nat.forall_lt_succ_right
    --> ⊢ γ (k + 1) = fun y z => γ k y z + pg (m k) (fun x => c k x ^ 2) (a k) y z
    · funext y z; /-> y z : Space  ⊢ γ (k + 1) y z = γ k y z + pg (m k) (fun x => c k x ^ 2) (a k) y z -/ exact sum_range_succ _ _
    --> ⊢ P (k + 1) = fun y z => P k y z + (2 * (pg (m k) (c k) (a k) y z * pg (m k) (c k) (a k) y z) + (4 * (pg (m k) (fun x => c k x ^ 2) (a k) y y * γ k z z) + 4 * (γ k y y * pg (m k) (fun x => c k x ^ 2) (a k) z z) + -2 * (pg (m k) (fun x => c k x ^ 2) (a k) y z * (γ k y z + γ k z y))))
    funext y z; refine (sum_range_succ _ _).trans (congrArg _ (congrArg _ ?_))
    --> y z : Space
    --> ⊢ ∑ l ∈ range k, (4 * (d k y y * d l z z) + 4 * (d l y y * d k z z) + -4 * (d k y z * d l y z)) = … + …
    rw [show γ k z y = γ k y z by simp only [γ, d, pg, mul_comm (a _ _ y)]]
    --> ⊢ … = … + -2 * (… * (γ k y z + γ k y z))
    simp only [γ, mul_sum, sum_mul, ← sum_add_distrib, d]; sperm 0; /-> x✝ : x✝¹ ∈ range k  ⊢ (long) -/ ring
  have all : ∀ k < K + 1, ∃ Ψ : V (2 * k + 2), Sm Ψ.f ∧ Su Ψ (k + 1) ∧ St1 Ψ (N (k + 1)) (γ (k + 1)) (P (k + 1)) := fun k => by
    --> k : ℕ  ⊢ k < K + 1 → ∃ Ψ, Sm Ψ.f ∧ Su Ψ (k + 1) ∧ St1 Ψ (N (k + 1)) (γ (k + 1)) (P (k + 1))
    induction k with
    | zero =>
      --> ⊢ 0 < K + 1 → ∃ Ψ, Sm Ψ.f ∧ Su Ψ (0 + 1) ∧ St1 Ψ (N (0 + 1)) (γ (0 + 1)) (P (0 + 1))
      intro h
      --> h : 0 < K + 1
      refine step 0 h (V.mk (n := 0) (fun _ => 1) ⟨measurable_const, 1, by simp [WW]⟩ fun i => i.elim0) (fun _ => contDiff_const) (fun x h => (h rfl).elim) (st_vac _ ?_ _)
      --> ⊢ (vi (V.mk (fun x => 1) ⋯ ⋯)) (V.mk (fun x => 1) ⋯ ⋯) = 1
      change (∫ _ : Cf 0, (1:ℝ) * 1) / _ = _; /-> ⊢ (∫ (x : Cf 0), 1 * 1) / ↑(Nat.factorial 0) = 1 -/ simp [volume_pi, Measure.real]
    --> ih : k < K + 1 → ∃ Ψ, Sm Ψ.f ∧ Su Ψ (k + 1) ∧ St1 Ψ (N (k + 1)) (γ (k + 1)) (P (k + 1))
    --> ⊢ k + 1 < K + 1 → ∃ Ψ, Sm Ψ.f ∧ Su Ψ (k + 1 + 1) ∧ St1 Ψ (N (k + 1 + 1)) (γ (k + 1 + 1)) (P (k + 1 + 1))
    | succ k ih => intro h; obtain ⟨Ψ, a, b, c⟩ := ih (by omega); /-> o : ∀ k < K + 1, ON (m k) (a✝ k);  hc : ∀ k < K + 1, ∑ p ∈ range (m k), c✝ k p ^ 2 = 1;  oo : ∀ k < K + 1, ∀ p ∈ range (m k), ∀ l < k, ∀ q ∈ range (m l), (ip (a✝ k p)) (a✝ l q) = 0;  h : k + 1 < K + 1;  Ψ : V (2 * k + 2);  a : Sm Ψ.f;  b : Su Ψ (k + 1);  c : St1 Ψ (N (k + 1)) (γ (k + 1)) (P (k + 1)) -/ exact step _ h Ψ a b c.st0
  obtain ⟨Ψ, sm, su, s⟩ := all K (by omega)
  --> Ψ : V (2 * K + 2);  sm : Sm Ψ.f;  su : Su Ψ (K + 1);  s : St1 Ψ (N (K + 1)) (γ (K + 1)) (P (K + 1))
  obtain ⟨ki, e⟩ := s.h4.en ((range (K + 1)).sigma fun k => range (m k)) (fun i => c i.1 i.2 ^ 2) (fun i => a i.1 i.2) (fun σ y z => by rw [s.h1, dl00, one_mul, sum_sigma]; rfl) (vn_pot nu)
  --> ki : Integrable (kd Ψ 0) volume
  --> e : KE Ψ + b1 (vn nu) Ψ = 2 * ∑ i ∈ (range (K + 1)).sigma fun k => range (m k), c i.fst i.snd ^ 2 * ((ke (a i.fst i.snd)) (a i.fst i.snd) + (pot (vn nu)) ((mul (a i.fst i.snd)) (a i.fst i.snd)))
  refine ⟨Ψ, sm, su, s.h0, ki, ?_⟩
  --> ⊢ En nu Ψ = 2 * ∑ k ∈ range (K + 1), ∑ p ∈ range (m k), c k p ^ 2 * ((ke (a k p)) (a k p) + (pot (vn nu)) ((mul (a k p)) (a k p))) + ∑ k ∈ range (K + 1), (xg2 (m k) (c k) (a k) (m k) (c k) (a k) + ∑ l ∈ range k, (4 * (cf (rk (m k) (c k) (a k))) (rk (m l) (c l) (a l)) - 2 * xg2 (m k) (fun x => c k x ^ 2) (a k) (m l) (fun x => c l x ^ 2) (a l)))
  have r : ∀ k l, KI (fun y z => d k y y * d l z z) (cf (rk (m k) (c k) (a k)) (rk (m l) (c l) (a l))) := fun k l => by
    --> k l : ℕ  ⊢ KI (fun y z => d k y y * d l z z) ((cf (rk (m k) (c k) (a k))) (rk (m l) (c l) (a l)))
    convert KI.of (rk (m k) (c k) (a k)) (rk (m l) (c l) (a l)) using 3; /-> x✝¹ x✝ : Space  ⊢ d k x✝¹ x✝¹ * d l x✝ x✝ = (rk (m k) (c k) (a k)) x✝¹ * (rk (m l) (c l) (a l)) x✝ -/ simp [d, pg, rk]
  have t : KI (P (K + 1)) _ := KI.sum _ fun k => ((KI.pg ..).smul 2).add (.sum k fun l => (((r k l).smul 4).add ((r l k).smul 4)).add ((KI.pg ..).smul (-4)))
  --> t : KI (P (K + 1)) (∑ i ∈ range (K + 1), (2 * xg2 (m i) (c i) (a i) (m i) (c i) (a i) + ∑ i_1 ∈ range i, (4 * (cf (rk (m i) (c i) (a i))) (rk (m i_1) (c i_1) (a i_1)) + 4 * (cf (rk (m i_1) (c i_1) (a i_1))) (rk (m i) (c i) (a i)) + -4 * xg2 (m i) (fun x => c i x ^ 2) (a i) (m i_1) (fun x => c i_1 x ^ 2) (a i_1))))
  rw [En, e, sum_sigma, b2_r2]; simp only [s.h2]; rw [t.2, add_right_inj, mul_sum]; refine sum_congr rfl fun k _ => ?_
  --> k : ℕ;  x✝ : k ∈ range (K + 1)
  --> ⊢ 1 / 2 * (2 * … + ∑ i ∈ range k, (4 * (cf (rk (m k) (c k) (a k))) (rk (m i) (c i) (a i)) + 4 * (cf (rk (m i) (c i) (a i))) (rk (m k) (c k) (a k)) + -4 * xg2 (m k) (fun x => c k x ^ 2) (a k) (m i) (fun x => c i x ^ 2) (a i))) = xg2 (m k) (c k) (a k) (m k) (c k) (a k) + …
  rw [mul_add, mul_sum]; refine congrArg₂ (· + ·) (by ring) (sum_congr rfl fun l _ => ?_)
  --> l : ℕ;  x✝ : l ∈ range k
  --> ⊢ 1 / 2 * (… + 4 * (cf (rk (m l) (c l) (a l))) (rk (m k) (c k) (a k)) + -4 * …) = 4 * (cf (rk (m k) (c k) (a k))) (rk (m l) (c l) (a l)) - 2 * xg2 (m k) (fun x => c k x ^ 2) (a k) (m l) (fun x => c l x ^ 2) (a l)
  rw [cf_cm (rk (m l) _ _)]; /-> ⊢ 1 / 2 * (… + … + -4 * …) = 4 * (cf (rk (m k) (c k) (a k))) (rk (m l) (c l) (a l)) - 2 * xg2 (m k) (fun x => c k x ^ 2) (a k) (m l) (fun x => c l x ^ 2) (a l) -/ ring
lemma cf_cs {a b : H} (ha : a ∈ GS) (hb : b ∈ GS) : cf a b ≤ √(cf a a) * √(cf b b) := by
  rw [← sqrt_mul (cf_nn ha)]; apply le_sqrt_of_sq_le
  --> ⊢ (cf a) b ^ 2 ≤ (cf a) a * (cf b) b
  have := discrim_le_zero (a := cf a a) (b := 2 * cf a b) (c := cf b b) fun t => by
    --> t : ℝ  ⊢ 0 ≤ (cf a) a * (t * t) + 2 * (cf a) b * t + (cf b) b
    have := cf_nn (GS.add_mem (GS.smul_mem t ha) hb); lin at this; rw [cf_cm b a] at this; /-> this : 0 ≤ t * (t * (cf a) a + (cf a) b) + (t * (cf a) b + (cf b) b) -/ linarith
  --> this : discrim ((cf a) a) (2 * (cf a) b) ((cf b) b) ≤ 0
  unfold discrim at this; /-> this : (2 * (cf a) b) ^ 2 - 4 * (cf a) a * (cf b) b ≤ 0 -/ linarith
def CN (a : H) (x : ℝ) : Prop := a ∈ GS ∧ √(cf a a) ≤ x
lemma CN.add {a b x y} (h : CN a x) (k : CN b y) : CN (a + b) (x + y) := by
  refine ⟨GS.add_mem h.1 k.1, le_trans (sqrt_le_iff.2 ⟨by positivity, ?_⟩) (add_le_add h.2 k.2)⟩
  --> ⊢ (cf (a + b)) (a + b) ≤ (√((cf a) a) + √((cf b) b)) ^ 2
  lin; /-> ⊢ (cf a) a + (cf b) a + ((cf a) b + (cf b) b) ≤ (√((cf a) a) + √((cf b) b)) ^ 2 -/ linarith [cf_cm a b, cf_cs h.1 k.1, sq_sqrt (cf_nn h.1), sq_sqrt (cf_nn k.1)]
lemma CN.sum (n) {F : ℕ → H} {a : ℕ → ℝ} (h : ∀ i, CN (F i) (a i)) : CN (∑ i ∈ range n, F i) (∑ i ∈ range n, a i) := by
  induction n with
  --> ⊢ CN (∑ i ∈ range 0, F i) (∑ i ∈ range 0, a i)
  | zero => simp [CN]
  --> ih : CN (∑ i ∈ range n, F i) (∑ i ∈ range n, a i)
  --> ⊢ CN (∑ i ∈ range (n + 1), F i) (∑ i ∈ range (n + 1), a i)
  | succ n ih => simpa only [sum_range_succ] using ih.add (h n)
lemma GS_mul {a b} (ha : a ∈ GS) (hb : b ∈ GS) : mul a b ∈ GS := by
  have := Submodule.apply_mem_map₂ mul ha hb
  --> this : (mul a) b ∈ Submodule.map₂ mul GS GS
  rw [GS, Submodule.map₂_span_span] at this; refine Submodule.span_le.2 ?_ this
  --> this : (mul a) b ∈ Submodule.span ℝ (Set.image2 (fun m n => (mul m) n) {f | ∃ u A, 0 < u ∧ f = g u A} {f | ∃ u A, 0 < u ∧ f = g u A})
  --> ⊢ Set.image2 (fun m n => (mul m) n) {f | ∃ u A, 0 < u ∧ f = g u A} {f | ∃ u A, 0 < u ∧ f = g u A} ⊆ ↑GS
  rintro _ ⟨_, ⟨u, A, hu, rfl⟩, _, ⟨v, B, hv, rfl⟩, rfl⟩
  --> u : ℝ;  A : Space;  hu : 0 < u;  v : ℝ;  B : Space;  hv : 0 < v
  --> ⊢ (fun m n => (mul m) n) (g u A) (g v B) ∈ ↑GS
  dsimp only; rw [g_mul hu hv]; /-> ⊢ gb (u + v) (‖A - B‖ ^ 2) • g (u * v / (u + v)) (ctr u v A B) ∈ ↑GS -/ exact GS.smul_mem _ (g_mem (by positivity) _)
end S
end
noncomputable section
namespace S
open MeasureTheory Real Finset
open Numerics hiding gb kb co erf cs cpl WC TB JJ pd
macro "fx%" h:term:max n:num : term => do
  let mut t := h
  for _ in [1:n.getNat] do t ← `(And.right $t)
  `(And.left $t)
macro "pt%" f:term:max : term => `(P3 ($f 0) ($f 1) ($f 2))
macro "rng" : tactic => `(tactic| refine Finset.sum_congr rfl fun _ hh => ?_ <;> rw [Finset.mem_range] at hh)
lemma srange {n} {f h : ℕ → ℝ} (e : ∀ i < n, f i = h i) : ∑ i ∈ range n, f i = ∑ i ∈ range n, h i := sum_congr rfl fun i hi => e i (mem_range.1 hi)
lemma smul_range {M} [AddCommMonoid M] (a n) (f : ℕ → M) : ∑ t ∈ range (a * n), f t = ∑ i ∈ range a, ∑ j ∈ range n, f (i * n + j) := by
  induction a with
  | zero => simp
  | succ a ih => rw [Nat.succ_mul, sum_range_add, ih, sum_range_succ]
lemma ix_lt {a n i j : ℕ} (h : i < a) (k : j < n) : i * n + j < a * n := by nlinarith
lemma ix_div {n j : ℕ} (i) (k : j < n) : (i * n + j) / n = i := by rw [add_comm, Nat.add_mul_div_right _ _ (by omega), Nat.div_eq_of_lt k, zero_add]
lemma ix_mod {n j : ℕ} (i) (k : j < n) : (i * n + j) % n = j := by simp [Nat.mod_eq_of_lt k]
lemma n2_eq (a b c d e f) : n2 (a - d) (b - e) (c - f) = ‖P3 a b c - P3 d e f‖ ^ 2 := by simp [n2, nsq]; /-> ⊢ (a - d) * (a - d) + (b - e) * (b - e) + (c - f) * (c - f) = (a - d) ^ 2 + (b - e) ^ 2 + (c - f) ^ 2 -/ ring
lemma Ngb : Numerics.gb = gb := rfl
lemma Nkb : Numerics.kb = kb := rfl
lemma Nerf : Numerics.erf = erf := rfl
lemma Nco' {u r} (hu : 0 < u) (hr : 0 ≤ r) : Numerics.co u r = co u r := by
  simp only [Numerics.co, co, boys, PI, Nerf]; by_cases h : r = 0
  --> h : r = 0
  · norm_num [h]
  --> h : ¬r = 0
  have : 0 < r := by positivity
  simp only [h, if_false, ite_eq_right_iff]; intro _
  --> a✝ : r < 1e-38
  have e := intervalIntegral.integral_comp_mul_left (a := 0) (b := 1) (fun t => exp (-t ^ 2)) (c := √r / √u) (by positivity)
  --> e : ∫ (x : ℝ) in 0..1, rexp (-(√r / √u * x) ^ 2) = (√r / √u)⁻¹ • ∫ (x : ℝ) in √r / √u * 0..√r / √u * 1, rexp (-x ^ 2)
  simp only [mul_pow, div_pow, sq_sqrt hr, sq_sqrt hu.le, mul_zero, mul_one, smul_eq_mul] at e
  --> e : ∫ (x : ℝ) in 0..1, rexp (-(r / u * x ^ 2)) = (√r / √u)⁻¹ * ∫ (x : ℝ) in 0..√r / √u, rexp (-x ^ 2)
  simp only [mul_zero, pow_zero, one_mul, neg_mul, e, erf, sqrt_mul pi_pos.le]; field_simp
lemma Nco {u} (hu : 0 < u) (R : ℝ) : Numerics.co u (R ^ 2) = co u (R ^ 2) := Nco' hu (sq_nonneg _)
lemma tri_add (i j) : tri i j + tri j i = 2 := by unfold tri; /-> ⊢ ((if i < j then 0.0 else if i = j then 1.0 else 2.0) + if j < i then 0.0 else if j = i then 1.0 else 2.0) = 2 -/ split_ifs <;> first | omega | norm_num
lemma tri_if (i j) (x : ℝ) : (if i < j then 0 else tri i j * x) = tri i j * x := by split_ifs with h <;> norm_num [tri, h]
lemma tri_sum (n) {f : ℕ → ℕ → ℝ} (s : ∀ i j, f i j = f j i) : ∑ i ∈ range n, ∑ j ∈ range n, tri i j * f i j = ∑ i ∈ range n, ∑ j ∈ range n, f i j := by
  have : ∑ i ∈ range n, ∑ j ∈ range n, tri i j * f i j = ∑ i ∈ range n, ∑ j ∈ range n, (2 * f i j - tri i j * f i j) := by
    rw [sum_comm]; /-> ⊢ ∑ y ∈ range n, ∑ x ∈ range n, tri x y * f x y = ∑ i ∈ range n, ∑ j ∈ range n, (2 * f i j - tri i j * f i j) -/ exact srange fun i _ => srange fun j _ => by rw [s j i, ← tri_add i j]; /-> i : ℕ;  x✝¹ : i < n;  j : ℕ;  x✝ : j < n  ⊢ tri j i * f i j = (tri i j + tri j i) * f i j - tri i j * f i j -/ ring
  simp only [sum_sub_distrib, ← mul_sum] at this; /-> this : … = 2 * ∑ i ∈ range n, ∑ i_1 ∈ range n, f i i_1 - ∑ x ∈ range n, ∑ x_1 ∈ range n, tri x x_1 * f x x_1 -/ linarith
lemma pu_pos (s) : 0 < pu s := exp_pos _
lemma wu_pos (s t) : 0 < wu s t := by have := pu_pos s; have := pu_pos t; unfold wu; /-> this✝ : 0 < pu s;  this : 0 < pu t  ⊢ 0 < pu s * pu t / (pu s + pu t) -/ positivity
lemma ue_pos : 0 < ue := exp_pos _
lemma u0_pos : 0 < u0 := by norm_num [u0]
lemma ZN_pos (A) : 0 < ZN A := by unfold ZN; positivity
def pr (s : ℕ) : H := g (pu s) (pt% (px s))
lemma pr_mem (s) : pr s ∈ GS := g_mem (pu_pos s) _
lemma ov_eq (s t) : ov s t = ip (pr s) (pr t) := by simp only [pr, ip_g (pu_pos _) (pu_pos _), ov, ds, n2_eq, Ngb]
lemma kn_eq (s t) : kn s t = ke (pr s) (pr t) := by simp only [pr, ke_g (pu_pos _) (pu_pos _), kn, ds, n2_eq, Nkb]
lemma pr_mul (s t) : mul (pr s) (pr t) = ov s t • g (wu s t) (pt% (wx s t)) := by
  simp only [pr, g_mul (pu_pos _) (pu_pos _), ov, ds, n2_eq, Ngb, ctr_P3, wu, wx]

lemma radial (hF : Facts) {A ρ} (hA : A < 15) (hρ : 0 ≤ ρ) (a b : ℝ) :
    (rf A 1 ρ - rf A 0 ρ - rf A 3 ρ - c1) * a ^ 2 - 2 * rf A 2 ρ * a * b - (rf A 4 ρ + c2) * b ^ 2 ≤ (rf A 1 ρ - rf A 0 ρ) * (a + b) ^ 2 := by
  obtain ⟨p1, r0, rp, qp, lp⟩ := fx% hF 1
  --> p1 : 0 < c1;  r0 : rg 0 = 0;  rp : ∀ i < nr + 1, 0 ≤ rg i;  qp : ∀ A < 15, ∀ j < 3, 0 ≤ hq A j
  --> lp : ∀ k < 3, ∀ t < 15 * nj, 0 ≤ lad k t
  have m : ∀ k < 5, ∀ x y, 0 ≤ x → x ≤ y → 0 ≤ rf A k y ∧ rf A k y ≤ rf A k x := by
    intro k hk x y hx h; have hy := hx.trans h
    --> k : ℕ;  hk : k < 5;  x y : ℝ;  hx : 0 ≤ x;  h : x ≤ y;  hy : 0 ≤ y
    have c : ∀ u q, 0 < u → 0 ≤ q → 0 ≤ q * Numerics.co u y ∧ q * Numerics.co u y ≤ q * Numerics.co u x := fun u q hu hq => by
      --> u q : ℝ;  hu : 0 < u;  hq : 0 ≤ q
      --> ⊢ 0 ≤ q * Numerics.co u y ∧ q * Numerics.co u y ≤ q * Numerics.co u x
      rw [Nco' hu hx, Nco' hu hy]; /-> ⊢ 0 ≤ q * co u y ∧ q * co u y ≤ q * co u x -/ exact ⟨mul_nonneg hq (co_nn hu hy), mul_le_mul_of_nonneg_left (co_anti hu hx h) hq⟩
    have s : ∀ n (f h : ℕ → ℝ), (∀ i < n, 0 ≤ f i ∧ f i ≤ h i) → 0 ≤ ∑ i ∈ range n, f i ∧ ∑ i ∈ range n, f i ≤ ∑ i ∈ range n, h i := fun n f h e =>
      ⟨sum_nonneg fun i hi => (e i (mem_range.1 hi)).1, sum_le_sum fun i hi => (e i (mem_range.1 hi)).2⟩
    unfold rf; split_ifs
    --> h✝ : k = 0  ⊢ 0 ≤ ZN A * Numerics.co u0 y ∧ ZN A * Numerics.co u0 y ≤ ZN A * Numerics.co u0 x
    · exact c _ _ u0_pos (ZN_pos A).le
    --> h✝¹ : ¬k = 0;  h✝ : k = 1
    --> ⊢ 0 ≤ ∑ j ∈ range 3, hq A j * Numerics.co (rexp (hl A j) + ue) y ∧ ∑ j ∈ range 3, hq A j * Numerics.co (rexp (hl A j) + ue) y ≤ ∑ j ∈ range 3, hq A j * Numerics.co (rexp (hl A j) + ue) x
    · exact s _ _ _ fun j hj => c _ _ (add_pos (exp_pos _) ue_pos) (qp A hA j hj)
    --> h✝¹ : ¬k = 0;  h✝ : ¬k = 1
    --> ⊢ (0 ≤ ∑ j ∈ range nj, if lad (k - 2) (A * nj + j) = 0 then 0 else lad (k - 2) (A * nj + j) * Numerics.gb (pu (A * nj + j)) y) ∧ (∑ j ∈ range nj, if lad (k - 2) (A * nj + j) = 0 then 0 else lad (k - 2) (A * nj + j) * Numerics.gb (pu (A * nj + j)) y) ≤ ∑ j ∈ range nj, if lad (k - 2) (A * nj + j) = 0 then 0 else lad (k - 2) (A * nj + j) * Numerics.gb (pu (A * nj + j)) x
    refine s _ _ _ fun j hj => ?_
    --> j : ℕ;  hj : j < nj  ⊢ (0 ≤ …) ∧ (if lad (k - 2) (A * nj + j) = 0 then 0 else …) ≤ …
    have := lp (k - 2) (by omega) _ (ix_lt hA hj)
    --> this : 0 ≤ lad (k - 2) (A * nj + j)
    split_ifs
    --> h✝ : lad (k - 2) (A * nj + j) = 0  ⊢ 0 ≤ 0 ∧ 0 ≤ 0
    · simp
    --> h✝ : ¬lad (k - 2) (A * nj + j) = 0
    --> ⊢ 0 ≤ lad (k - 2) (A * nj + j) * Numerics.gb (pu (A * nj + j)) y ∧ lad (k - 2) (A * nj + j) * Numerics.gb (pu (A * nj + j)) y ≤ lad (k - 2) (A * nj + j) * Numerics.gb (pu (A * nj + j)) x
    · exact ⟨mul_nonneg this (gb_nn (pu_pos _).le _), mul_le_mul_of_nonneg_left (gb_anti (pu_pos _).le h) this⟩
  obtain ⟨i, hi, e⟩ : ∃ i < nr + 1, ∀ k < 5, 0 ≤ rv A k (i + 1) ∧ rv A k (i + 1) ≤ rf A k ρ ∧ rf A k ρ ≤ rv A k i := by
    rcases grid rg (r0.trans_le hρ) nr with ⟨i, hi, x, y⟩ | x
    --> i : ℕ;  hi : i < nr;  x : rg i ≤ ρ;  y : ρ ≤ rg (i + 1)
    · refine ⟨i, by omega, fun k hk => ?_⟩
      --> k : ℕ;  hk : k < 5
      rw [rv, rv, if_pos (by omega), if_pos hi.le, ← and_assoc]; /-> ⊢ (0 ≤ rf A k (rg (i + 1)) ∧ rf A k (rg (i + 1)) ≤ rf A k ρ) ∧ rf A k ρ ≤ rf A k (rg i) -/ exact ⟨m k hk _ _ hρ y, (m k hk _ _ (rp i (by omega)) x).2⟩
    --> x : rg nr ≤ ρ
    · refine ⟨nr, by omega, fun k hk => ?_⟩
      --> k : ℕ;  hk : k < 5  ⊢ 0 ≤ rv A k (nr + 1) ∧ rv A k (nr + 1) ≤ rf A k ρ ∧ rf A k ρ ≤ rv A k nr
      rw [rv, rv, if_neg (by omega), if_pos le_rfl]; /-> ⊢ 0 ≤ 0 ∧ 0 ≤ rf A k ρ ∧ rf A k ρ ≤ rf A k (rg nr) -/ exact ⟨le_rfl, m k hk _ _ (rp _ (by omega)) x⟩
  have h := (fx% hF 2) A hA i hi
  --> h : max |rv A 1 (i + 1) - rv A 0 i + rv A 2 (i + 1)| |rv A 1 i - rv A 0 (i + 1) + rv A 2 i| ^ 2 ≤ (rv A 3 (i + 1) + c1) * (rv A 4 (i + 1) + c2 + rv A 1 (i + 1) - rv A 0 i)
  obtain ⟨-, a0, b0⟩ := e 0 (by omega); obtain ⟨-, a1, b1⟩ := e 1 (by omega); obtain ⟨-, a2, b2⟩ := e 2 (by omega)
  --> a0 : rv A 0 (i + 1) ≤ rf A 0 ρ;  b0 : rf A 0 ρ ≤ rv A 0 i;  a1 : rv A 1 (i + 1) ≤ rf A 1 ρ
  --> b1 : rf A 1 ρ ≤ rv A 1 i;  a2 : rv A 2 (i + 1) ≤ rf A 2 ρ;  b2 : rf A 2 ρ ≤ rv A 2 i
  obtain ⟨z, a3, -⟩ := e 3 (by omega); obtain ⟨-, a4, -⟩ := e 4 (by omega)
  --> z : 0 ≤ rv A 3 (i + 1);  a3 : rv A 3 (i + 1) ≤ rf A 3 ρ;  a4 : rv A 4 (i + 1) ≤ rf A 4 ρ
  have q0 := nonneg_of_mul_nonneg_right ((sq_nonneg _).trans h) (by positivity)
  --> q0 : 0 ≤ rv A 4 (i + 1) + c2 + rv A 1 (i + 1) - rv A 0 i
  have P : 0 < rf A 3 ρ + c1 := by linarith
  have : (rf A 1 ρ - rf A 0 ρ + rf A 2 ρ) ^ 2 ≤ (rf A 3 ρ + c1) * (rf A 4 ρ + c2 + rf A 1 ρ - rf A 0 ρ) := by
    rw [← sq_abs]; /-> ⊢ |rf A 1 ρ - rf A 0 ρ + rf A 2 ρ| ^ 2 ≤ (rf A 3 ρ + c1) * (rf A 4 ρ + c2 + rf A 1 ρ - rf A 0 ρ) -/ exact ((pow_le_pow_left₀ (abs_nonneg _) (abs_le_max_abs_abs (by linarith) (by linarith)) 2).trans h).trans (mul_le_mul (by linarith) (by linarith) q0 P.le)
  refine le_of_mul_le_mul_left ?_ P
  --> ⊢ (rf A 3 ρ + c1) * (… - (rf A 4 ρ + c2) * b ^ 2) ≤ (rf A 3 ρ + c1) * ((rf A 1 ρ - rf A 0 ρ) * (a + b) ^ 2)
  linarith [mul_le_mul_of_nonneg_right this (sq_nonneg b), sq_nonneg ((rf A 3 ρ + c1) * a + (rf A 1 ρ - rf A 0 ρ + rf A 2 ρ) * b)]
lemma U_ge (hF : Facts) {t} (ht : t < 4) {R : ℝ} (hR : 0 ≤ R) : 0 < US (nt t) (ud t) sg (R ^ 2) ∧
    (0 < R → 1 ≤ (1 / R - co (ue + ue) (R ^ 2) + k0) * US (nt t) (ud t) sg (R ^ 2)) := by
  obtain ⟨kp, g0, s0, sm, f⟩ := fx% hF 3
  --> kp : 0 < k0;  g0 : ug 0 = 0;  s0 : sg 0 ≤ 0;  sm : ∀ m < ne, sg 0 ≤ sg m
  --> f : ∀ t < 4, nt t ≤ ne ∧ 1 / k0 ≤ ∑ m ∈ range (nt t), (if m = 0 then ud t m else min (ud t m) 0) * rexp (-(sg m * ug ng))
  obtain ⟨k, k1, k2, k3⟩ : ∃ k, 0 ≤ k ∧ 1 / (k + k0) ≤ US (nt t) (ud t) sg (R ^ 2) ∧ (0 < R → k ≤ (1 - erf (R / √(ue + ue))) / R) := by
    have nn := fun x => sub_nonneg.2 (erf_le x)
    --> nn : ∀ (x : ℝ), 0 ≤ 1 - erf x
    rcases grid ug (g0.trans_le (sq_nonneg R)) ng with ⟨i, hi, x, y⟩ | x
    --> i : ℕ;  hi : i < ng;  x : ug i ≤ R ^ 2;  y : R ^ 2 ≤ ug (i + 1)
    · refine ⟨_, div_nonneg (nn _) (sqrt_nonneg _), ((fx% hF 4) i hi t ht).trans (US_ge _ _ _ x y), fun h => ?_⟩
      --> h : 0 < R  ⊢ (1 - erf (√(ug (i + 1)) / √(ue + ue))) / √(ug (i + 1)) ≤ (1 - erf (R / √(ue + ue))) / R
      have := le_sqrt_of_sq_le y
      --> this : R ≤ √(ug (i + 1))
      exact div_le_div₀ (nn _) (sub_le_sub_left (erf_mono (by gcongr)) _) h this
    --> x : ug ng ≤ R ^ 2
    · exact ⟨0, le_rfl, by rw [zero_add]; exact US_far _ _ _ x s0 (fun m h => sm m (h.trans_le (f t ht).1)) (by positivity) (f t ht).2, fun _ => div_nonneg (nn _) hR⟩
  have p := lt_of_lt_of_le (by positivity) k2 (a := 0)
  --> p : 0 < US (nt t) (ud t) sg (R ^ 2)
  refine ⟨p, fun h => ?_⟩
  --> h : 0 < R  ⊢ 1 ≤ (1 / R - co (ue + ue) (R ^ 2) + k0) * US (nt t) (ud t) sg (R ^ 2)
  rw [co_sq _ h, ← sub_div]; rw [div_le_iff₀' (by positivity)] at k2; /-> k2 : 1 ≤ (k + k0) * US (nt t) (ud t) sg (R ^ 2)  ⊢ 1 ≤ ((1 - erf (R / √(ue + ue))) / R + k0) * US (nt t) (ud t) sg (R ^ 2) -/ nlinarith [k3 h]

lemma nv_nn (c D) {b H : ℝ} (hb : 0 < b) (hH : 0 < H) : 0 ≤ nv c b H D := by unfold nv; /-> ⊢ 0 ≤ have d := b * H * (2 * |D| + H); if c < 0 then if 2 < b * H * H then 1 else rexp (b * (H * H / 4 - D * D)) else if d < 1 then rexp (-(b * D * D)) / (1 + d * d * (1 / 8 + d / 18)) else 0 -/ positivity
lemma nv_le (c D) {b H s : ℝ} (hb : 0 < b) (hH : 0 < H) (s0 : 0 ≤ s) (s1 : s ≤ 1) :
    c * ((1 - s) * nv c b H D + s * nv c b H (D + H)) ≤ c * exp (-(b * (D + s * H) ^ 2)) := by
  have s2 := sub_nonneg.2 s1
  --> s2 : 0 ≤ 1 - s
  by_cases h : c < 0
  --> h : c < 0
  · refine mul_le_mul_of_nonpos_left ?_ h.le; simp only [nv, h, if_true]; split_ifs
    --> h✝ : 2 < b * H * H  ⊢ rexp (-(b * (D + s * H) ^ 2)) ≤ (1 - s) * 1 + s * 1
    · simp; /-> ⊢ 0 ≤ b * (D + s * H) ^ 2 -/ positivity
    --> h✝ : ¬2 < b * H * H
    --> ⊢ rexp (-(b * (D + s * H) ^ 2)) ≤ (1 - s) * rexp (b * (H * H / 4 - D * D)) + s * rexp (b * (H * H / 4 - (D + H) * (D + H)))
    refine le_trans (exp_le_exp.2 ?_) ((exp_sec s0 s1 (-(b * (H * H / 4 - D * D))) (-(b * (H * H / 4 - (D + H) * (D + H))))).trans_eq (by simp only [neg_neg]))
    --> ⊢ -(b * (D + s * H) ^ 2) ≤ -(-(b * (H * H / 4 - D * D)) + s * (-… - -(b * (H * H / 4 - D * D))))
    linarith [mul_nonneg hb.le (sq_nonneg (H * (s - 1/2)))]
  --> h : ¬c < 0
  refine mul_le_mul_of_nonneg_left ?_ (not_lt.1 h)
  --> ⊢ (1 - s) * nv c b H D + s * nv c b H (D + H) ≤ rexp (-(b * (D + s * H) ^ 2))
  obtain ⟨z, hz⟩ : ∃ z, z = b * H * (2 * D + H) := ⟨_, rfl⟩
  have k : ∀ E, |2 * D + H| ≤ 2 * |E| + H → nv c b H E ≤ if |z| < 1 then exp (-(b * E * E)) / (1 + |z| * |z| * (1/8 + |z| / 18)) else 0 := fun E e => by
    --> E : ℝ;  e : |2 * D + H| ≤ 2 * |E| + H
    --> ⊢ nv c b H E ≤ if |z| < 1 then rexp (-(b * E * E)) / (1 + |z| * |z| * (1 / 8 + |z| / 18)) else 0
    have : |z| ≤ b * H * (2 * |E| + H) := by rw [hz, abs_mul, abs_of_pos (mul_pos hb hH)]; /-> ⊢ b * H * |2 * D + H| ≤ b * H * (2 * |E| + H) -/ gcongr
    simp only [nv, h, if_false]; generalize b * H * (2 * |E| + H) = d at this; have := (abs_nonneg z).trans this
    --> d : ℝ;  this✝ : |z| ≤ d;  this : 0 ≤ d
    --> ⊢ (if d < 1 then rexp (-(b * E * E)) / (1 + d * d * (1 / 8 + d / 18)) else 0) ≤ …
    split_ifs
    --> h✝¹ : d < 1;  h✝ : |z| < 1
    --> ⊢ rexp (-(b * E * E)) / (1 + d * d * (1 / 8 + d / 18)) ≤ rexp (-(b * E * E)) / (1 + |z| * |z| * (1 / 8 + |z| / 18))
    exacts [by gcongr, by linarith, by positivity, le_rfl]
  grw [k D (by rw [abs_le]; constructor <;> linarith [le_abs_self D, neg_abs_le D]), k (D + H) (by rw [abs_le]; /-> ⊢ -(2 * |D + H| + H) ≤ 2 * D + H ∧ 2 * D + H ≤ 2 * |D + H| + H -/ constructor <;> linarith [le_abs_self (D + H), neg_abs_le (D + H)])]
  --> ⊢ (((1 - s) * if |z| < 1 then rexp (-(b * D * D)) / (1 + |z| * |z| * (1 / 8 + |z| / 18)) else 0) + s * if |z| < 1 then rexp (-(b * (D + H) * (D + H))) / (1 + |z| * |z| * (1 / 8 + |z| / 18)) else 0) ≤ rexp (-(b * (D + s * H) ^ 2))
  split_ifs with a; swap; /-> a : ¬|z| < 1  ⊢ (1 - s) * 0 + s * 0 ≤ rexp (-(b * (D + s * H) ^ 2)) -/ · simp [exp_nonneg]
  --> a : |z| < 1
  --> ⊢ (1 - s) * (rexp (-(b * D * D)) / …) + s * (rexp (-(b * (D + H) * (D + H))) / …) ≤ rexp (-(b * (D + s * H) ^ 2))
  have t : ∀ r : ℝ, |r| ≤ 1 → exp (r * z) ≤ 1 + r * z + r ^ 2 * (4 * (|z| * |z| * (1/8 + |z| / 18))) := fun r hr => by
    --> r : ℝ;  hr : |r| ≤ 1  ⊢ rexp (r * z) ≤ 1 + r * z + r ^ 2 * (4 * (|z| * |z| * (1 / 8 + |z| / 18)))
    have l : |r * z| ≤ |z| := by rw [abs_mul]; /-> ⊢ |r| * |z| ≤ |z| -/ exact mul_le_of_le_one_left (abs_nonneg _) hr
    have := (abs_le.1 (Real.exp_bound (l.trans a.le) (n := 3) (by norm_num))).2
    --> this : rexp (r * z) - ∑ m ∈ range 3, (r * z) ^ m / ↑m.factorial ≤ |r * z| ^ 3 * (↑(Nat.succ 3) / (↑(Nat.factorial 3) * ↑3))
    rw [pow_succ |r * z| 2, sq_abs] at this; generalize |r * z| = w at this l
    --> w : ℝ;  this : … ≤ (r * z) ^ 2 * w * …;  l : w ≤ |z|
    norm_num [sum_range_succ, Nat.factorial] at this
    --> this : rexp (r * z) ≤ (r * z) ^ 2 * w * (2 / 9) + (1 + r * z + (r * z) ^ 2 / 2)
    rw [abs_mul_abs_self]; /-> ⊢ rexp (r * z) ≤ 1 + r * z + r ^ 2 * (4 * (z * z * (1 / 8 + |z| / 18))) -/ linarith [mul_le_mul_of_nonneg_left l (sq_nonneg (r * z))]
  have q0 : 0 ≤ |z| * |z| * (1/8 + |z| / 18) := by positivity
  generalize |z| * |z| * (1/8 + |z| / 18) = q at t q0
  --> q : ℝ;  t : ∀ (r : ℝ), |r| ≤ 1 → rexp (r * z) ≤ 1 + r * z + r ^ 2 * (4 * q);  q0 : 0 ≤ q
  --> ⊢ (1 - s) * (rexp (-(b * D * D)) / (1 + q)) + s * (rexp (-(b * (D + H) * (D + H))) / (1 + q)) ≤ rexp (-(b * (D + s * H) ^ 2))
  have : (1 - s) * exp (s * z) + s * exp ((s - 1) * z) ≤ 1 + q := by
    grw [t s (abs_le.2 ⟨by linarith, s1⟩), t (s - 1) (abs_le.2 ⟨by linarith, by linarith⟩)]; /-> ⊢ (1 - s) * (1 + s * z + s ^ 2 * (4 * q)) + s * (1 + (s - 1) * z + (s - 1) ^ 2 * (4 * q)) ≤ 1 + q -/ linarith [mul_nonneg q0 (sq_nonneg (2 * s - 1))]
  calc _ = exp (-(b * D * D + s * z)) * (((1 - s) * exp (s * z) + s * exp ((s - 1) * z)) / (1 + q)) := by
        rw [show -(b * D * D) = -(b * D * D + s * z) + s * z by ring, show -(b * (D + H) * (D + H)) = -(b * D * D + s * z) + (s - 1) * z by rw [hz]; ring, exp_add, exp_add]; /-> ⊢ (1 - s) * (rexp (-(b * D * D + s * z)) * rexp (s * z) / (1 + q)) + s * (rexp (-(b * D * D + s * z)) * rexp ((s - 1) * z) / (1 + q)) = … -/ ring
    _ ≤ exp (-(b * D * D + s * z)) := mul_le_of_le_one_right (exp_nonneg _) ((div_le_one (by positivity)).2 this)
    _ ≤ _ := exp_le_exp.2 (by rw [hz]; /-> ⊢ -(b * D * D + s * (b * H * (2 * D + H))) ≤ -(b * (D + s * H) ^ 2) -/ linarith [show 0 ≤ b * H * H * s * (1 - s) by positivity])
lemma axis {n m : ℕ} {c b R : ℕ → ℝ} (k : ℕ → ℝ) {C z h x : ℝ} (hb : ∀ j, 0 < b j) (hk : ∀ j, 0 ≤ k j) (hm : 0 < m) (hh : 0 < h) (hx : |x - z| ≤ h)
    (e : ∀ a < m + 1, 0 ≤ C + ∑ j ∈ range n, c j * k j * nv (c j) (b j) (2 * h / m) (z - h + a * (2 * h / m) - R j)) :
    0 ≤ C + ∑ j ∈ range n, c j * k j * exp (-(b j * (x - R j) ^ 2)) := by
  have hH : 0 < 2 * h / m := by positivity
  have f : m * (2 * h / m) = 2 * h := by field_simp
  generalize 2 * h / m = H at e hH f; rw [abs_le] at hx
  --> hx : -h ≤ x - z ∧ x - z ≤ h;  H : ℝ
  --> e : ∀ a < m + 1, 0 ≤ C + ∑ j ∈ range n, c j * k j * nv (c j) (b j) H (z - h + ↑a * H - R j)
  --> hH : 0 < H;  f : ↑m * H = 2 * h
  obtain ⟨a, ha, u, v⟩ : ∃ a < m, z - h + a * H ≤ x ∧ x ≤ z - h + (a + 1 : ℕ) * H := by
    rcases grid (fun a => z - h + a * H) (r := x) (by simp; linarith) (m - 1) with ⟨a, p, q⟩ | p
    --> a : ℕ;  p : a < m - 1;  q : z - h + ↑a * H ≤ x ∧ x ≤ z - h + ↑(a + 1) * H
    exacts [⟨a, by omega, q⟩, ⟨m - 1, by omega, p, by rw [Nat.sub_add_cancel hm]; /-> p : z - h + ↑(m - 1) * H ≤ x  ⊢ x ≤ z - h + ↑m * H -/ linarith⟩]
  obtain ⟨s, s0, s1, rfl⟩ := seg u v
  --> s : ℝ;  s0 : 0 ≤ s;  s1 : s ≤ 1
  --> hx : -h ≤ z - h + ↑a * H + s * (z - h + ↑(a + 1) * H - (z - h + ↑a * H)) - z ∧ z - h + ↑a * H + s * (z - h + ↑(a + 1) * H - (z - h + ↑a * H)) - z ≤ h
  --> u : z - h + ↑a * H ≤ z - h + ↑a * H + s * (z - h + ↑(a + 1) * H - (z - h + ↑a * H))
  --> v : z - h + ↑a * H + s * (z - h + ↑(a + 1) * H - (z - h + ↑a * H)) ≤ z - h + ↑(a + 1) * H
  --> ⊢ 0 ≤ C + ∑ j ∈ range n, c j * k j * rexp (-(b j * (z - h + ↑a * H + s * (z - h + ↑(a + 1) * H - (z - h + ↑a * H)) - R j) ^ 2))
  refine (add_nonneg (mul_nonneg (sub_nonneg.2 s1) (e a (by omega))) (mul_nonneg s0 (e (a + 1) (by omega)))).trans ?_
  --> ⊢ (1 - s) * (C + ∑ j ∈ range n, c j * k j * nv (c j) (b j) H (z - h + ↑a * H - R j)) + s * (C + ∑ j ∈ range n, c j * k j * nv (c j) (b j) H (z - h + ↑(a + 1) * H - R j)) ≤ …
  rw [mul_add, mul_add, add_add_add_comm, mul_sum, mul_sum, ← sum_add_distrib]; refine add_le_add (by linarith) (sum_le_sum fun j _ => ?_)
  --> j : ℕ;  x✝ : j ∈ range n  ⊢ (1 - s) * (c j * k j * …) + s * (c j * k j * …) ≤ …
  have := mul_le_mul_of_nonneg_left (nv_le (c j) (z - h + a * H - R j) (hb j) hH s0 s1) (hk j)
  --> this : k j * (c j * ((1 - s) * nv (c j) (b j) H (z - h + ↑a * H - R j) + s * nv (c j) (b j) H (z - h + ↑a * H - R j + H))) ≤ k j * (c j * rexp (-(b j * (z - h + ↑a * H - R j + s * H) ^ 2)))
  refine (Eq.trans_le ?_ this).trans_eq ?_ <;> push_cast <;> ring_nf
lemma leaf_le (t i) (hh : 0 < bh i) (h : 0 < bm i ∧ leaf t i = 0 ∧ ∀ s < ns, mult i s = 1 ∨ mult i s = 0 ∧ (rad t s = 0 ∨ rad t s ^ 2 ≤ n2 (gap i s 0) (gap i s 1) (gap i s 2)))
    (hl : ∀ j < ln i, ls (lo i + j) < ns) (x : ℕ → ℝ) (hx : ∀ k < 3, |x k - bc i k| ≤ bh i) :
    0 ≤ c0 t + ∑ s ∈ range ns, Numerics.cs t s * exp (-(bt s * n2 (x 0 - px s 0) (x 1 - px s 1) (x 2 - px s 2))) := by
  obtain ⟨hm, h, f⟩ := h
  --> hm : 0 < bm i;  h : leaf t i = 0
  --> f : ∀ s < ns, mult i s = 1 ∨ mult i s = 0 ∧ (rad t s = 0 ∨ rad t s ^ 2 ≤ n2 (gap i s 0) (gap i s 1) (gap i s 2))
  have bp : ∀ s, 0 < bt s := fun s => one_div_pos.2 (pu_pos s)
  unfold leaf at h; extract_lets H v line at h
  --> H : ℝ;  v : ℕ → ℕ → ℕ → ℝ;  line : ℕ → ℕ → ℕ
  --> h : ∑ a ∈ range (bm i + 1), ∑ b ∈ range (bm i + 1), line a b = 0
  have vn : ∀ k a j, 0 ≤ v k a j := fun k a j => nv_nn _ _ (bp _) (by positivity)
  let e := fun k j => exp (-(bt (ls (lo i + j)) * (x k - px (ls (lo i + j)) k) ^ 2))
  let P := fun k : ℕ → ℝ => 0 ≤ fsum t + ∑ j ∈ range (ln i), Numerics.cs t (ls (lo i + j)) * k j
  have ax : ∀ k < 3, ∀ w : ℕ → ℝ, (∀ j, 0 ≤ w j) → (∀ a < bm i + 1, P (w * v k a)) → P (w * e k) := fun k hk w w0 q => by
    --> k : ℕ;  hk : k < 3;  w : ℕ → ℝ;  w0 : ∀ (j : ℕ), 0 ≤ w j;  q : ∀ a < bm i + 1, P (w * v k a)
    --> ⊢ P (w * e k)
    simp only [P, Pi.mul_apply, ← mul_assoc] at q ⊢; /-> q : ∀ a < bm i + 1, 0 ≤ fsum t + ∑ x ∈ range (ln i), Numerics.cs t (ls (lo i + x)) * w x * v k a x  ⊢ 0 ≤ fsum t + ∑ x ∈ range (ln i), Numerics.cs t (ls (lo i + x)) * w x * e k x -/ exact axis w (fun _ => bp _) w0 hm hh (hx k hk) q
  have en : ∀ k j, 0 ≤ e k j := fun _ _ => exp_nonneg _
  have : P (e 2 * e 1 * e 0) := ax 0 (by omega) _ (fun j => mul_nonneg (en _ _) (en _ _)) fun a ha => by
    --> a : ℕ;  ha : a < bm i + 1  ⊢ P (e 2 * e 1 * v 0 a)
    rw [mul_right_comm]; refine ax 1 (by omega) _ (fun j => mul_nonneg (en _ _) (vn ..)) fun b hb => ?_
    --> b : ℕ;  hb : b < bm i + 1  ⊢ P (e 2 * v 0 a * v 1 b)
    rw [mul_rotate]; refine ax 2 (by omega) _ (fun j => mul_nonneg (vn ..) (vn ..)) fun c hc => ?_
    --> c : ℕ;  hc : c < bm i + 1  ⊢ P (v 0 a * v 1 b * v 2 c)
    have := sum_eq_zero_iff.1 (sum_eq_zero_iff.1 (sum_eq_zero_iff.1 h a (mem_range.2 ha)) b (mem_range.2 hb)) c (mem_range.2 hc)
    --> this : (if 0 < fsum t + ∑ j ∈ range (ln i), (fun j => Numerics.cs t (ls (lo i + j)) * (v 0 a j * v 1 b j)) j * v 2 c j then 0 else 1) = 0
    simp only [ite_eq_left_iff, one_ne_zero, imp_false, not_not] at this; /-> this : 0 < fsum t + ∑ x ∈ range (ln i), Numerics.cs t (ls (lo i + x)) * (v 0 a x * v 1 b x) * v 2 c x -/ simpa only [P, Pi.mul_apply, mul_assoc] using this.le
  let F := fun s => Numerics.cs t s * exp (-(bt s * n2 (x 0 - px s 0) (x 1 - px s 1) (x 2 - px s 2)))
  have q : ∑ j ∈ range (ln i), Numerics.cs t (ls (lo i + j)) * (e 2 * e 1 * e 0) j = ∑ s ∈ range ns, mult i s * F s := by
    simp only [mult, Nat.cast_sum, sum_mul]; rw [sum_comm]; refine srange fun j hj => ?_
    --> j : ℕ;  hj : j < ln i  ⊢ … = ∑ x ∈ range ns, ↑(if ls (lo i + j) = x then 1 else 0) * F x
    simp only [Nat.cast_ite, Nat.cast_one, Nat.cast_zero, ite_mul, one_mul, zero_mul, sum_ite_eq, mem_range, hl j hj, if_true, Pi.mul_apply, e, F, ← exp_add, n2]; congr 2; /-> ⊢ -(bt (ls (lo i + j)) * (x 2 - px (ls (lo i + j)) 2) ^ 2) + -(bt (ls (lo i + j)) * (x 1 - px (ls (lo i + j)) 1) ^ 2) + -(bt (ls (lo i + j)) * (x 0 - px (ls (lo i + j)) 0) ^ 2) = -(bt (ls (lo i + j)) * ((x 0 - px (ls (lo i + j)) 0) * (x 0 - px (ls (lo i + j)) 0) + (x 1 - px (ls (lo i + j)) 1) * (x 1 - px (ls (lo i + j)) 1) + (x 2 - px (ls (lo i + j)) 2) * (x 2 - px (ls (lo i + j)) 2))) -/ ring
  refine le_trans this ?_
  --> ⊢ fsum t + ∑ j ∈ range (ln i), Numerics.cs t (ls (lo i + j)) * (e 2 * e 1 * e 0) j ≤ …
  rw [q, fsum, add_assoc, ← sum_add_distrib]; refine add_le_add le_rfl (sum_le_sum fun s hs => ?_)
  --> s : ℕ;  hs : s ∈ range ns  ⊢ fa t s + ↑(mult i s) * F s ≤ …
  rcases f s (mem_range.1 hs) with a | ⟨a, b⟩ <;> rw [a]
  --> a : mult i s = 1
  --> ⊢ fa t s + ↑1 * F s ≤ Numerics.cs t s * rexp (-(bt s * n2 (x 0 - px s 0) (x 1 - px s 1) (x 2 - px s 2)))
  · rw [Nat.cast_one, one_mul]; /-> ⊢ fa t s + F s ≤ Numerics.cs t s * rexp (-(bt s * n2 (x 0 - px s 0) (x 1 - px s 1) (x 2 - px s 2))) -/ exact add_le_of_nonpos_left (mul_nonpos_of_nonpos_of_nonneg (min_le_right _ _) (exp_nonneg _))
  --> a : mult i s = 0;  b : rad t s = 0 ∨ rad t s ^ 2 ≤ n2 (gap i s 0) (gap i s 1) (gap i s 2)
  --> ⊢ fa t s + ↑0 * F s ≤ Numerics.cs t s * rexp (-(bt s * n2 (x 0 - px s 0) (x 1 - px s 1) (x 2 - px s 2)))
  rw [Nat.cast_zero, zero_mul, add_zero]
  --> ⊢ fa t s ≤ Numerics.cs t s * rexp (-(bt s * n2 (x 0 - px s 0) (x 1 - px s 1) (x 2 - px s 2)))
  refine (mul_le_mul_of_nonpos_left ?_ (min_le_right _ _)).trans (mul_le_mul_of_nonneg_right (min_le_left _ _) (exp_pos _).le)
  --> ⊢ rexp (-(bt s * n2 (x 0 - px s 0) (x 1 - px s 1) (x 2 - px s 2))) ≤ rexp (-(bt s * rad t s ^ 2))
  have := bp s; gcongr; simp only [n2, ← sq] at b ⊢; rcases b with b | b
  --> this : 0 < bt s;  b : rad t s = 0
  --> ⊢ rad t s ^ 2 ≤ (x 0 - px s 0) ^ 2 + (x 1 - px s 1) ^ 2 + (x 2 - px s 2) ^ 2
  · rw [b, zero_pow two_ne_zero]; /-> ⊢ 0 ≤ (x 0 - px s 0) ^ 2 + (x 1 - px s 1) ^ 2 + (x 2 - px s 2) ^ 2 -/ positivity
  --> this : 0 < bt s;  b : rad t s ^ 2 ≤ gap i s 0 ^ 2 + gap i s 1 ^ 2 + gap i s 2 ^ 2
  --> ⊢ rad t s ^ 2 ≤ (x 0 - px s 0) ^ 2 + (x 1 - px s 1) ^ 2 + (x 2 - px s 2) ^ 2
  have : ∀ k < 3, gap i s k ^ 2 ≤ (x k - px s k) ^ 2 := fun k hk => by
    --> k : ℕ;  hk : k < 3  ⊢ gap i s k ^ 2 ≤ (x k - px s k) ^ 2
    rw [← sq_abs (_ - _)]; /-> ⊢ gap i s k ^ 2 ≤ |x k - px s k| ^ 2 -/ exact pow_le_pow_left₀ (le_max_right _ _) (max_le (by linarith [hx k hk, abs_sub_le (bc i k) (x k) (px s k), abs_sub_comm (x k) (bc i k)]) (abs_nonneg _)) 2
  linarith [this 0 (by omega), this 1 (by omega), this 2 (by omega)]
lemma boxes (hF : Facts) {t} (ht : t < 2) (x : ℕ → ℝ) : 0 ≤ c0 t + ∑ s ∈ range ns, Numerics.cs t s * exp (-(bt s * n2 (x 0 - px s 0) (x 1 - px s 1) (x 2 - px s 2))) := by
  obtain ⟨r1, r2, r4, r3⟩ := (fx% hF 5) t ht
  --> r1 : t < nn;  r2 : kind t = t;  r4 : 0 ≤ fsum t
  --> r3 : ∀ s < ns, 0 ≤ rad t s ∧ ∀ k < 3, |bc t k - px s k| + rad t s ≤ bh t
  have : ∀ d i, nn ≤ i + d → i < nn → kind i = t → (∀ k < 3, |x k - bc i k| ≤ bh i) → 0 ≤ c0 t + ∑ s ∈ range ns, Numerics.cs t s * exp (-(bt s * n2 (x 0 - px s 0) (x 1 - px s 1) (x 2 - px s 2))) := by
    intro d; induction d with
    --> ⊢ ∀ (i : ℕ), nn ≤ i + 0 → …
    | zero => intros; /-> a✝³ : nn ≤ i✝ + 0;  a✝² : i✝ < nn;  a✝¹ : kind i✝ = t;  a✝ : ∀ k < 3, |x k - bc i✝ k| ≤ bh i✝ -/ omega
    | succ d ih =>
    --> d : ℕ
    --> ih : ∀ (i : ℕ), nn ≤ i + d → i < nn → kind i = t → (∀ k < 3, |x k - bc i k| ≤ bh i) → 0 ≤ c0 t + ∑ s ∈ range ns, Numerics.cs t s * rexp (-(bt s * n2 (x 0 - px s 0) (x 1 - px s 1) (x 2 - px s 2)))
    --> ⊢ ∀ (i : ℕ), nn ≤ i + (d + 1) → …
    intro i a b c hx; obtain ⟨p, e⟩ := (fx% hF 6) i b
    --> i : ℕ;  a : nn ≤ i + (d + 1);  b : i < nn;  c : kind i = t;  hx : ∀ k < 3, |x k - bc i k| ≤ bh i
    --> p : 0 < bh i
    --> e : if kid i = 0 then (∀ j < ln i, ls (lo i + j) < ns) ∧ 0 < bm i ∧ leaf (kind i) i = 0 ∧ ∀ s < ns, mult i s = 1 ∨ mult i s = 0 ∧ (rad (kind i) s = 0 ∨ rad (kind i) s ^ 2 ≤ n2 (gap i s 0) (gap i s 1) (gap i s 2)) else i < kid i ∧ ∀ j < 8, kid i + j < nn ∧ kind (kid i + j) = kind i ∧ bh (kid i + j) = bh i / 2 ∧ ∀ k < 3, bc (kid i + j) k = if j / 2 ^ k % 2 = 0 then bc i k - bh i / 2 else bc i k + bh i / 2
    split_ifs at e
    --> h✝ : kid i = 0
    --> e : (∀ j < ln i, ls (lo i + j) < ns) ∧ 0 < bm i ∧ leaf (kind i) i = 0 ∧ ∀ s < ns, mult i s = 1 ∨ mult i s = 0 ∧ (rad (kind i) s = 0 ∨ rad (kind i) s ^ 2 ≤ n2 (gap i s 0) (gap i s 1) (gap i s 2))
    · rw [c] at e; /-> e : (∀ j < ln i, ls (lo i + j) < ns) ∧ 0 < bm i ∧ leaf t i = 0 ∧ ∀ s < ns, mult i s = 1 ∨ mult i s = 0 ∧ (rad t s = 0 ∨ rad t s ^ 2 ≤ …) -/ exact leaf_le t i p e.2 e.1 x hx
    --> h✝ : ¬kid i = 0
    --> e : i < kid i ∧ ∀ j < 8, kid i + j < nn ∧ kind (kid i + j) = kind i ∧ bh (kid i + j) = bh i / 2 ∧ ∀ k < 3, bc (kid i + j) k = if j / 2 ^ k % 2 = 0 then bc i k - bh i / 2 else bc i k + bh i / 2
    obtain ⟨j, hj, z⟩ : ∃ j < 8, ∀ k < 3, (j / 2 ^ k % 2 = 0 ↔ x k ≤ bc i k) := by
      obtain ⟨j, hj, a, b, c⟩ := (by decide : ∀ a b c : Bool, ∃ j < 8, (j / 2 ^ 0 % 2 = 0 ↔ a) ∧ (j / 2 ^ 1 % 2 = 0 ↔ b) ∧ (j / 2 ^ 2 % 2 = 0 ↔ c)) (x 0 ≤ bc i 0) (x 1 ≤ bc i 1) (x 2 ≤ bc i 2)
      --> j : ℕ;  hj : j < 8;  a : j / 2 ^ 0 % 2 = 0 ↔ decide (x 0 ≤ bc i 0) = true
      --> b : j / 2 ^ 1 % 2 = 0 ↔ decide (x 1 ≤ bc i 1) = true
      --> c : j / 2 ^ 2 % 2 = 0 ↔ decide (x 2 ≤ bc i 2) = true
      refine ⟨j, hj, fun k hk => ?_⟩; rw [decide_eq_true_eq] at a b c; /-> a : j / 2 ^ 0 % 2 = 0 ↔ x 0 ≤ bc i 0;  b : j / 2 ^ 1 % 2 = 0 ↔ x 1 ≤ bc i 1;  c : j / 2 ^ 2 % 2 = 0 ↔ x 2 ≤ bc i 2;  k : ℕ;  hk : k < 3 -/ interval_cases k <;> assumption
    obtain ⟨q1, q2, q3, q4⟩ := e.2 j hj
    --> q1 : kid i + j < nn;  q2 : kind (kid i + j) = kind i;  q3 : bh (kid i + j) = bh i / 2
    --> q4 : ∀ k < 3, bc (kid i + j) k = if j / 2 ^ k % 2 = 0 then bc i k - bh i / 2 else bc i k + bh i / 2
    refine ih _ (by omega) q1 (q2.trans c) fun k hk => ?_
    --> k : ℕ;  hk : k < 3  ⊢ |x k - bc (kid i + j) k| ≤ bh (kid i + j)
    have := abs_le.1 (hx k hk); simp only [q3, q4 k hk, z k hk, abs_le]; /-> this : -bh i ≤ x k - bc i k ∧ x k - bc i k ≤ bh i  ⊢ (-(bh i / 2) ≤ x k - if x k ≤ bc i k then bc i k - bh i / 2 else bc i k + bh i / 2) ∧ (x k - if x k ≤ bc i k then bc i k - bh i / 2 else bc i k + bh i / 2) ≤ bh i / 2 -/ split_ifs <;> constructor <;> linarith
  by_cases hx : ∀ k < 3, |x k - bc t k| ≤ bh t
  --> hx : ∀ k < 3, |x k - bc t k| ≤ bh t
  · exact this nn t (by omega) r1 r2 hx
  --> hx : ¬∀ k < 3, |x k - bc t k| ≤ bh t
  push Not at hx; obtain ⟨k, hk, hx⟩ := hx
  --> k : ℕ;  hk : k < 3;  hx : bh t < |x k - bc t k|
  refine r4.trans (add_le_add le_rfl (sum_le_sum fun s hs => ?_))
  --> s : ℕ;  hs : s ∈ range ns
  --> ⊢ fa t s ≤ Numerics.cs t s * rexp (-(bt s * n2 (x 0 - px s 0) (x 1 - px s 1) (x 2 - px s 2)))
  obtain ⟨a, b⟩ := r3 s (mem_range.1 hs)
  --> a : 0 ≤ rad t s;  b : ∀ k < 3, |bc t k - px s k| + rad t s ≤ bh t
  have bp : 0 < bt s := one_div_pos.2 (pu_pos s)
  refine (mul_le_mul_of_nonpos_left ?_ (min_le_right _ _)).trans (mul_le_mul_of_nonneg_right (min_le_left _ _) (exp_pos _).le)
  --> ⊢ rexp (-(bt s * n2 (x 0 - px s 0) (x 1 - px s 1) (x 2 - px s 2))) ≤ rexp (-(bt s * rad t s ^ 2))
  have : rad t s ^ 2 ≤ (x k - px s k) ^ 2 := by
    rw [← sq_abs (_ - _)]; /-> ⊢ rad t s ^ 2 ≤ |x k - px s k| ^ 2 -/ exact pow_le_pow_left₀ a (by linarith [b k hk, abs_sub_le (x k) (px s k) (bc t k), abs_sub_comm (px s k) (bc t k)]) 2
  gcongr; unfold n2; /-> ⊢ rad t s ^ 2 ≤ (x 0 - px s 0) * (x 0 - px s 0) + (x 1 - px s 1) * (x 1 - px s 1) + (x 2 - px s 2) * (x 2 - px s 2) -/ interval_cases k <;> linarith [sq_nonneg (x 0 - px s 0), sq_nonneg (x 1 - px s 1), sq_nonneg (x 2 - px s 2)]
lemma cover (hF : Facts) (y : Space) : ∑ s ∈ range ns, sw s ^ 2 * pu s * pr s y ≤ eta ∧
    ∑ t ∈ range (15 * nj), (lad 2 t + dlt * lad 0 t) * pr t y + 15 * c2 ≤ kap + ∑ s ∈ range ns, sw s ^ 2 * pr s y := by
  have e : ∀ s, Numerics.gb (pu s) 0 * exp (-(bt s * n2 (y 0 - px s 0) (y 1 - px s 1) (y 2 - px s 2))) = pr s y := fun s => by
    --> s : ℕ
    --> ⊢ Numerics.gb (pu s) 0 * rexp (-(bt s * n2 (y.ofLp 0 - px s 0) (y.ofLp 1 - px s 1) (y.ofLp 2 - px s 2))) = (pr s) y
    rw [pr, g_ap (pu_pos s), Ngb, gb, gb, div_mul_eq_mul_div, ← exp_add]; congr 2; simp [nsq, n2, bt]; /-> ⊢ -((pu s)⁻¹ * ((y.ofLp 0 - px s 0) * (y.ofLp 0 - px s 0) + (y.ofLp 1 - px s 1) * (y.ofLp 1 - px s 1) + (y.ofLp 2 - px s 2) * (y.ofLp 2 - px s 2))) = (-(y.ofLp 2 - px s 2) ^ 2 + (-(y.ofLp 1 - px s 1) ^ 2 + -(y.ofLp 0 - px s 0) ^ 2)) / pu s -/ ring
  have a := boxes hF (t := 0) (by omega) fun k => if k = 0 then y 0 else if k = 1 then y 1 else y 2
  --> a : 0 ≤ c0 0 + ∑ s ∈ range ns, Numerics.cs 0 s * rexp (-(bt s * n2 ((if 0 = 0 then y.ofLp 0 else if 0 = 1 then y.ofLp 1 else y.ofLp 2) - px s 0) ((if 1 = 0 then y.ofLp 0 else if 1 = 1 then y.ofLp 1 else y.ofLp 2) - px s 1) ((if 2 = 0 then y.ofLp 0 else if 2 = 1 then y.ofLp 1 else y.ofLp 2) - px s 2)))
  have b := boxes hF (t := 1) (by omega) fun k => if k = 0 then y 0 else if k = 1 then y 1 else y 2
  --> b : 0 ≤ c0 1 + ∑ s ∈ range ns, Numerics.cs 1 s * rexp (-(bt s * n2 ((if 0 = 0 then y.ofLp 0 else if 0 = 1 then y.ofLp 1 else y.ofLp 2) - px s 0) ((if 1 = 0 then y.ofLp 0 else if 1 = 1 then y.ofLp 1 else y.ofLp 2) - px s 1) ((if 2 = 0 then y.ofLp 0 else if 2 = 1 then y.ofLp 1 else y.ofLp 2) - px s 2)))
  simp only [c0, Numerics.cs, if_true, one_ne_zero, if_false, OfNat.ofNat_ne_zero, OfNat.ofNat_ne_one, mul_assoc _ (Numerics.gb _ _), e] at a b
  --> a : 0 ≤ eta + ∑ x ∈ range ns, -(sw x ^ 2 * pu x) * (pr x) y
  --> b : 0 ≤ kap - 15 * c2 + ∑ x ∈ range ns, (sw x ^ 2 - if x < 15 * nj then lad 2 x + dlt * lad 0 x else 0) * (pr x) y
  have f : (range ns).filter (· < 15 * nj) = range (15 * nj) := by have := (fx% hF 18).2.2.1; ext; simp; /-> this : 15 * nj ≤ ns;  a✝ : ℕ  ⊢ a✝ < 15 * nj → a✝ < ns -/ omega
  simp only [neg_mul, sum_neg_distrib, sub_mul, sum_sub_distrib, ite_mul, zero_mul, ← sum_filter, f] at a b
  --> a : 0 ≤ eta + -∑ x ∈ range ns, sw x ^ 2 * pu x * (pr x) y
  --> b : 0 ≤ kap - 15 * c2 + (∑ x ∈ range ns, sw x ^ 2 * (pr x) y - ∑ x ∈ range (15 * nj), (lad 2 x + dlt * lad 0 x) * (pr x) y)
  constructor <;> linarith

def orb (c y : ℕ) : H := ∑ p ∈ range (gz c), Ac c y p • pr (go c + p)
lemma orb_ip (hF : Facts) {c k j} (hc : c < 6) (hk : k < na c) (hj : j < na c) : ip (orb c k) (orb c j) = if k = j then 1 else 0 := by
  obtain ⟨b, hb⟩ : ∃ b : ℕ → H, ∀ z, b z = ∑ p ∈ range (gz c), a0 c z p • pr (go c + p) := ⟨_, fun _ => rfl⟩
  obtain ⟨v, hv⟩ : ∃ v : ℕ → H, ∀ k, v k = ∑ p ∈ range (na c), GX c k 1 p • b p := ⟨_, fun _ => rfl⟩
  have pos := (fx% hF 7) c hc
  --> pos : ∀ k < na c, 0 < GN c k
  have e : ∀ k, orb c k = (√(GN c k))⁻¹ • v k := fun k => by
    --> hk : k✝ < na c  ⊢ orb c k = (√(GN c k))⁻¹ • v k
    simp only [orb, Ac, hv, hb, GT, sum_smul, smul_sum, smul_smul, div_eq_inv_mul, mul_assoc]; /-> ⊢ ∑ x ∈ range (gz c), ∑ i ∈ range (na c), ((√(GN c k))⁻¹ * (GX c k 1 i * a0 c i x)) • pr (go c + x) = ∑ x ∈ range (na c), ∑ x_1 ∈ range (gz c), ((√(GN c k))⁻¹ * (GX c k 1 x * a0 c x x_1)) • pr (go c + x_1) -/ exact sum_comm
  have hS : ∀ p q, S0 c p q = ip (b p) (b q) := fun p q => by simp only [S0, Sa, Sg, ov_eq, hb]; /-> p q : ℕ  ⊢ ∑ x ∈ range (gz c), a0 c q x * ∑ x_1 ∈ range (gz c), a0 c p x_1 * (ip (pr (go c + x_1))) (pr (go c + x)) = (ip (∑ p_1 ∈ range (gz c), a0 c p p_1 • pr (go c + p_1))) (∑ p ∈ range (gz c), a0 c q p • pr (go c + p)) -/ slin
  have e1 : ∀ k j, ∑ q ∈ range (na c), GX c j 1 q * S0 c k q = ip (b k) (v j) := fun k j => by simp [hv, hS]
  have e2 : ∀ k < na c, v k = b k - ∑ j ∈ range k, (ip (b k) (v j) / GN c j) • v j := fun k hk => by
    --> hk✝ : k✝ < na c  ⊢ v k = b k - ∑ j ∈ range k, ((ip (b k)) (v j) / GN c j) • v j
    have : ∀ p, GX c k 1 p = (if k = p then 1 else 0) - ∑ j ∈ range k, ip (b k) (v j) / GN c j * GX c j 1 p := fun p => by
      --> p : ℕ
      --> ⊢ GX c k 1 p = (if k = p then 1 else 0) - ∑ j ∈ range k, (ip (b k)) (v j) / GN c j * GX c j 1 p
      rw [GX, if_neg one_ne_zero]; refine congrArg₂ (· - ·) (by norm_num) (srange fun j hj => ?_)
      --> hj✝ : j✝ < na c;  hj : j < k
      --> ⊢ GX c k (1 - 1) j * GX c j 1 p = (ip (b k)) (v j) / GN c j * GX c j 1 p
      rw [Nat.sub_self, GX, if_pos rfl, if_pos ⟨hj, hk⟩, e1, GN]
    rw [hv k]; simp only [this, sub_smul, sum_sub_distrib, sum_smul]; rw [sum_comm]; /-> ⊢ ∑ x ∈ range (na c), (if k = x then 1 else 0) • b x - ∑ y ∈ range k, ∑ x ∈ range (na c), ((ip (b k)) (v y) / GN c y * GX c y 1 x) • b x = … -/ simp [hk, mul_smul, ← smul_sum, ← hv]
  have e0 : ∀ k < na c, (∀ j < k, ip (v k) (v j) = 0) → ip (v k) (v k) = GN c k := fun k hk h => by
    --> hk✝ : k✝ < na c;  h : ∀ j < k, (ip (v k)) (v j) = 0  ⊢ (ip (v k)) (v k) = GN c k
    rw [GN, e1, congrArg (ip (v k)) (e2 k hk)]; lin; /-> ⊢ (ip (v k)) (b k) - ∑ x ∈ range k, (ip (b k)) (v x) / GN c x * (ip (v k)) (v x) = (ip (b k)) (v k) -/ rw [sum_eq_zero fun j hj => by rw [h j (mem_range.1 hj), mul_zero], sub_zero, ip_cm]
  have o : ∀ k < na c, ∀ j < k, ip (v k) (v j) = 0 := fun k => by
    --> hk : k✝ < na c  ⊢ k < na c → ∀ j < k, (ip (v k)) (v j) = 0
    induction k using Nat.strong_induction_on with
    | _ k ih =>
    --> ih : ∀ m < k, m < na c → ∀ j < m, (ip (v m)) (v j) = 0
    intro hk j hj; rw [e2 k hk]; lin
    --> hj✝ : j✝ < na c;  hk : k < na c;  hj : j < k
    --> ⊢ (ip (b k)) (v j) - ∑ x ∈ range k, (ip (b k)) (v x) / GN c x * (ip (v x)) (v j) = 0
    rw [sum_eq_single_of_mem j (mem_range.2 hj), e0 j (by omega) (ih j hj (by omega)), div_mul_cancel₀ _ (pos j (by omega)).ne', sub_self]
    --> ⊢ ∀ b_1 ∈ range k, b_1 ≠ j → (ip (b k)) (v b_1) / GN c b_1 * (ip (v b_1)) (v j) = 0
    intro i hi h; have hi := mem_range.1 hi
    --> i : ℕ;  hi✝ : i ∈ range k;  h : i ≠ j;  hi : i < k
    --> ⊢ (ip (b k)) (v i) / GN c i * (ip (v i)) (v j) = 0
    rcases h.lt_or_gt with h | h
    --> h : i < j
    · rw [ip_cm (v i) (v j), ih j hj (by omega) i h, mul_zero]
    --> h : j < i
    · rw [ih i hi (by omega) j h, mul_zero]
  rw [e, e]; lin
  --> ⊢ (√(GN c j))⁻¹ * ((√(GN c k))⁻¹ * (ip (v k)) (v j)) = if k = j then 1 else 0
  rcases lt_trichotomy k j with h | rfl | h
  --> h : k < j
  · rw [ip_cm, o j hj k h]; /-> ⊢ (√(GN c j))⁻¹ * ((√(GN c k))⁻¹ * 0) = if k = j then 1 else 0 -/ simp [h.ne]
  --> hj : k < na c  ⊢ (√(GN c k))⁻¹ * ((√(GN c k))⁻¹ * (ip (v k)) (v k)) = if k = k then 1 else 0
  · have := pos k hk; rw [e0 k hk (o k hk), if_pos rfl]; field_simp; /-> this : 0 < GN c k  ⊢ GN c k = √(GN c k) ^ 2 -/ rw [sq_sqrt this.le]
  --> h : j < k
  · rw [o k hk j h]; simp [h.ne']
def PP (a : ℕ) : H := ∑ j ∈ range (cnt a), Bc a j • g (Bu a j) (pt% (Bx a j))
lemma Bu_pos (a j) : 0 < Bu a j := by unfold Bu; split_ifs; /-> h✝ : isc a = 0  ⊢ 0 < pu (cb a) -/ exacts [pu_pos _, wu_pos _ _]
lemma PP_mem (a) : PP a ∈ GS := GS.sum_mem fun _ _ => GS.smul_mem _ (g_mem (Bu_pos _ _) _)
lemma CF_eq (a b) : CF a b = cf (PP a) (PP b) := by
  simp only [CF, PP, n2_eq, Nco (add_pos (Bu_pos _ _) (Bu_pos _ _))]; lin; /-> ⊢ ∑ x ∈ range (cnt b), Bc b x * ∑ x_1 ∈ range (cnt a), Bc a x_1 * co (Bu a x_1 + Bu b x) (‖P3 (Bx a x_1 0) (Bx a x_1 1) (Bx a x_1 2) - P3 (Bx b x 0) (Bx b x 1) (Bx b x 2)‖ ^ 2) = ∑ x ∈ range (cnt b), Bc b x * ∑ x_1 ∈ range (cnt a), Bc a x_1 * (cf (g (Bu a x_1) (P3 (Bx a x_1 0) (Bx a x_1 1) (Bx a x_1 2)))) (g (Bu b x) (P3 (Bx b x 0) (Bx b x 1) (Bx b x 2))) -/ simp only [cf_g (Bu_pos _ _) (Bu_pos _ _)]
lemma SF_eq (a s) : SF a s = ip (PP a) (pr s) := by
  simp only [SF, PP, pr, n2_eq, Ngb]; lin; /-> ⊢ ∑ x ∈ range (cnt a), Bc a x * gb (Bu a x + pu s) (‖P3 (Bx a x 0) (Bx a x 1) (Bx a x 2) - P3 (px s 0) (px s 1) (px s 2)‖ ^ 2) = ∑ x ∈ range (cnt a), Bc a x * (ip (g (Bu a x) (P3 (Bx a x 0) (Bx a x 1) (Bx a x 2)))) (g (pu s) (P3 (px s 0) (px s 1) (px s 2))) -/ simp only [ip_g (Bu_pos _ _) (pu_pos _)]
lemma PP_pr (hF : Facts) {s} (h : s < npr) : PP (nb + s) = pr s := by simp [PP, Bc, Bu, Bx, (fx% hF 8) s h, pr]
lemma PP_col {a} (h : isc a = 1) : PP a = ∑ j ∈ range (cnt a), cco a j • mul (pr (tl a j)) (pr (cb a)) := by
  simp [PP, Bc, Bu, Bx, h, pr_mul, smul_smul]
lemma nuc_eq : nuclei = List.ofFn fun A : Fin 15 => (ZN A, pt% (RN A)) := by
  simp [nuclei, List.ofFn_succ, ZN, RN, pick, P3]
lemma vn_eq (y) : vn nuclei y = -∑ A ∈ range 15, ZN A * (1 / ‖y - pt% (RN A)‖) := by
  simp only [vn, nuc_eq, List.map_ofFn, List.sum_ofFn, sum_range, Function.comp, mul_one_div]
lemma Enn_eq : nuclearRepulsion nuclei = Enn := by
  have : ∀ n (f : Fin n → ℝ × Space), nuclearRepulsion (List.ofFn f) = ∑ i, ∑ j, if i < j then (f i).1 * (f j).1 / ‖(f i).2 - (f j).2‖ else 0 := fun n => by
    --> n : ℕ
    --> ⊢ ∀ (f : Fin n → ℝ × Space), nuclearRepulsion (List.ofFn f) = ∑ i, ∑ j, if i < j then (f i).1 * (f j).1 / ‖(f i).2 - (f j).2‖ else 0
    induction n with
    --> ⊢ ∀ (f : Fin 0 → ℝ × Space), …
    | zero => simp [nuclearRepulsion]
    --> ih : ∀ (f : Fin n → ℝ × Space), nuclearRepulsion (List.ofFn f) = ∑ i, ∑ j, if i < j then (f i).1 * (f j).1 / ‖(f i).2 - (f j).2‖ else 0
    --> ⊢ ∀ (f : Fin (n + 1) → ℝ × Space), …
    | succ n ih => intro f; /-> f : Fin (n + 1) → ℝ × Space -/ simp [List.ofFn_succ, nuclearRepulsion, ih, Fin.sum_univ_succ, List.sum_ofFn]
  simp only [nuc_eq, this, Enn, sum_range, dN, n2_eq, sqrt_sq (norm_nonneg _), Fin.lt_def]
lemma pot_vn (f : H) : pot (vn nuclei) f = -∑ A ∈ range 15, ZN A * ∫ y, 1 / ‖y - pt% (RN A)‖ * f y := by
  simp only [pot_ap (vn_pot _), vn_eq, neg_mul, integral_neg, sum_mul, mul_assoc]
  --> ⊢ -∫ (a : Space), ∑ x ∈ range 15, ZN x * (1 / ‖a - P3 (RN x 0) (RN x 1) (RN x 2)‖ * f a) = …
  rw [integral_finset_sum _ fun _ _ => ((Pot.inv _).int f).const_mul _]; /-> ⊢ -∑ i ∈ range 15, ∫ (a : Space), ZN i * (1 / ‖a - P3 (RN i 0) (RN i 1) (RN i 2)‖ * f a) = … -/ simp only [integral_const_mul]
end S
end
noncomputable section
namespace S
open MeasureTheory Real Finset
open Numerics hiding gb kb co erf cs cpl WC TB JJ pd
lemma psd_Ps {n A} (h : psd n A) {α : Type} (e : α → ℕ) (he : ∀ x, e x < n) {B : α → α → ℝ} (hB : ∀ x y, A (e x) (e y) = B x y) : Ps B := by
  have : Ps fun i j : Fin n => A i j := Gr.of (fun i j => by ring) fun x => by
    --> x : Fin n → ℝ
    --> ⊢ 0 ≤ ∑ i, ∑ j, x i * (((fun i j => A ↑i ↑j) i j + (fun i j => A ↑i ↑j) j i) / 2) * x j
    refine (h fun i => if k : i < n then x ⟨i, k⟩ else 0).trans_eq ?_
    --> ⊢ (∑ i ∈ range n, ∑ j ∈ range n, (if k : i < n then x ⟨i, k⟩ else 0) * A i j * if k : j < n then x ⟨j, k⟩ else 0) = …
    simp only [sum_range]; /-> ⊢ (∑ i, ∑ i_1, (if k : ↑i < n then x ⟨↑i, k⟩ else 0) * A ↑i ↑i_1 * if k : ↑i_1 < n then x ⟨↑i_1, k⟩ else 0) = ∑ x_1, ∑ x_2, x x_1 * ((A ↑x_1 ↑x_2 + A ↑x_2 ↑x_1) / 2) * x x_2 -/ exact sum_sym fun i j => by simp; /-> i j : Fin n  ⊢ x i * A ↑i ↑j * x j + x j * A ↑j ↑i * x i = x i * ((A ↑i ↑j + A ↑j ↑i) / 2) * x j + x j * ((A ↑j ↑i + A ↑i ↑j) / 2) * x i -/ ring
  simpa only [hB] using this.comp fun x => ⟨e x, he x⟩
def UW (c B : ℕ) (p : Space × Space) : ℝ := exp (dot3 (pt% (wl c B)) p.1 + dot3 (pt% (wl c B)) p.2 + (w0 B - w0 c))
def UC (c : ℕ) (p : Space × Space) : ℝ := ∑ B ∈ range 5, UW c B p * US (nt (ty c B)) (ud (ty c B)) sg (‖p.1 - p.2‖ ^ 2)
def FF (c f : ℕ) : H := fn c f • pr (fi c f)
def LF (c k : ℕ) : H := ∑ f ∈ range nf, Lx c k f • FF c f + ∑ y ∈ range (na c), Ly c k y • orb c y
lemma UC_pos (hF : Facts) {c} (hc : c < 5) (p) : 0 < UC c p :=
  sum_pos (fun B h => mul_pos (exp_pos _) (U_ge hF (((fx% hF 11) c hc).2.2.2.2 B (mem_range.1 h)) (norm_nonneg _)).1) (by simp)
lemma UC_sum (hF : Facts) (p : Space × Space) (hp : 0 < ‖p.1 - p.2‖) : co (ue + ue) (‖p.1 - p.2‖ ^ 2) + -k0 + ∑ c : Fin 5, 1 / UC c p ≤ kc p := by
  let e := fun B => exp (dot3 (pt% (lw B)) p.1 + dot3 (pt% (lw B)) p.2 + w0 B)
  have E : 0 < ∑ B ∈ range 5, e B := sum_pos (fun _ _ => exp_pos _) (by simp)
  have : ∀ c ∈ range 5, 1 / UC c p ≤ (kc p - co (ue + ue) (‖p.1 - p.2‖ ^ 2) + k0) * (e c / ∑ B ∈ range 5, e B) := by
    intro c hc; rw [mem_range] at hc
    --> c : ℕ;  hc : c < 5
    rw [← mul_div_assoc, div_le_div_iff₀ (UC_pos hF hc p) E, one_mul, UC, mul_sum]; refine sum_le_sum fun B h => ?_
    --> B : ℕ;  h : B ∈ range 5
    --> ⊢ e B ≤ … * e c * (UW c B p * US (nt (ty c B)) (ud (ty c B)) sg (‖p.1 - p.2‖ ^ 2))
    have a := (U_ge hF (((fx% hF 11) c hc).2.2.2.2 B (mem_range.1 h)) hp.le).2 hp
    --> a : 1 ≤ (1 / ‖p.1 - p.2‖ - co (ue + ue) (‖p.1 - p.2‖ ^ 2) + k0) * US (nt (ty c B)) (ud (ty c B)) sg (‖p.1 - p.2‖ ^ 2)
    have b : e B = e c * UW c B p := by simp only [e, UW, ← exp_add, dot3, wl]; simp; ring
    refine (le_mul_of_one_le_right (exp_pos _).le a).trans_eq ?_
    --> ⊢ rexp (dot3 (P3 (lw B 0) (lw B 1) (lw B 2)) p.1 + dot3 (P3 (lw B 0) (lw B 1) (lw B 2)) p.2 + w0 B) * ((1 / ‖p.1 - p.2‖ - co (ue + ue) (‖p.1 - p.2‖ ^ 2) + k0) * …) = (kc p - co (ue + ue) (‖p.1 - p.2‖ ^ 2) + k0) * e c * (UW c B p * US (nt (ty c B)) (ud (ty c B)) sg (‖p.1 - p.2‖ ^ 2))
    change e B * _ = _; rw [b, kc]; /-> ⊢ e c * UW c B p * … = (1 / ‖p.1 - p.2‖ - co (ue + ue) (‖p.1 - p.2‖ ^ 2) + k0) * e c * … -/ ring
  have := sum_le_sum this
  --> this : ∑ i ∈ range 5, 1 / UC i p ≤ ∑ i ∈ range 5, … * (e i / ∑ B ∈ range 5, e B)
  rw [← mul_sum, ← sum_div, div_self E.ne', sum_range] at this; /-> this : ∑ i, 1 / UC (↑i) p ≤ (kc p - co (ue + ue) (‖p.1 - p.2‖ ^ 2) + k0) * 1 -/ linarith
lemma UC_ker (hF : Facts) (c : Fin 5) : Ker fun p => 1 / UC c p := by
  refine (Ker.kc.add (.const k0)).mono (by unfold UC UW US dot3; fun_prop) fun p hp => ?_
  --> p : Space × Space;  hp : 0 < ‖p.1 - p.2‖  ⊢ |1 / UC (↑c) p| ≤ kc p + k0
  have z := fun c : Fin 5 => one_div_pos.2 (UC_pos hF c.2 p)
  --> z : ∀ (c : Fin 5), 0 < 1 / UC (↑c) p
  rw [abs_of_pos (z c)]
  --> ⊢ 1 / UC (↑c) p ≤ kc p + k0
  linarith [UC_sum hF p hp, co_nn (add_pos ue_pos ue_pos) (sq_nonneg ‖p.1 - p.2‖), single_le_sum (fun c _ => (z c).le) (mem_univ c)]
lemma UU_eq (hF : Facts) {c} (hc : c < 5) (p q r s : Fin nf) : Integrable (fun y => UC c y * (FF c p y.1 * FF c q y.2 * (FF c r y.1 * FF c s y.2))) ∧
    ∫ y, UC c y * (FF c p y.1 * FF c q y.2 * (FF c r y.1 * FF c s y.2)) = UU c p q r s := by
  obtain ⟨-, -, -, a, b⟩ := (fx% hF 11) c hc; obtain ⟨-, -, -, sm, f⟩ := fx% hF 3
  --> a : ∀ f < nf, ∀ g < nf, 0 < 1 + 2 * sg 0 * Pu c f g;  b : ∀ B < 5, ty c B < 4
  --> sm : ∀ m < ne, sg 0 ≤ sg m
  --> f : ∀ t < 4, nt t ≤ ne ∧ 1 / k0 ≤ ∑ m ∈ range (nt t), (if m = 0 then ud t m else min (ud t m) 0) * rexp (-(sg m * ug ng))
  have S : ∀ n (F : ℕ → Space × Space → ℝ) (v : ℕ → ℝ), (∀ i < n, Integrable (F i) ∧ ∫ y, F i y = v i) →
      Integrable (fun y => ∑ i ∈ range n, F i y) ∧ ∫ y, ∑ i ∈ range n, F i y = ∑ i ∈ range n, v i := fun n F v h =>
    have := fun i hi => (h i (mem_range.1 hi)).1
    ⟨integrable_finset_sum _ this, (integral_finset_sum _ this).trans (srange fun i hi => (h i hi).2)⟩
  simp only [UU, UC, US, mul_sum, sum_mul]; refine S _ _ _ fun B hB => S _ _ _ fun m hm => ?_
  --> B : ℕ;  hB : B < 5;  m : ℕ;  hm : m < nt (ty c B)  ⊢ (long)
  have u1 : 0 < Pu c p r := wu_pos _ _; have u2 : 0 < Pu c q s := wu_pos _ _
  have pos : 0 < 1 + sg m * (Pu c p r + Pu c q s) := by nlinarith [a p p.2 r r.2, a q q.2 s s.2, sm m (hm.trans_le (f _ (b B hB)).1)]
  obtain ⟨i, e⟩ := g_two u1 u2 pos (pt% (wl c B)) (pt% (Px c p r)) (pt% (Px c q s)) (w0 B - w0 c) rfl
  --> i : Integrable (fun p_1 => rexp (dot3 (P3 (wl c B 0) (wl c B 1) (wl c B 2)) p_1.1 + dot3 (P3 (wl c B 0) (wl c B 1) (wl c B 2)) p_1.2 + (w0 B - w0 c)) * rexp (-(sg m * ‖p_1.1 - p_1.2‖ ^ 2)) * ((g (Pu c ↑p ↑r) (P3 (Px c (↑p) (↑r) 0) (Px c (↑p) (↑r) 1) (Px c (↑p) (↑r) 2))) p_1.1 * (g (Pu c ↑q ↑s) (P3 (Px c (↑q) (↑s) 0) (Px c (↑q) (↑s) 1) (Px c (↑q) (↑s) 2))) p_1.2)) volume
  --> ⊢ (long)
  have ff : ∀ p r y, FF c p y * FF c r y = Pc c p r * g (Pu c p r) (pt% (Px c p r)) y := fun p r y => by
    --> u1 : 0 < Pu c ↑p✝ ↑r✝;  pos : 0 < 1 + sg m * (Pu c ↑p✝ ↑r✝ + Pu c ↑q ↑s)
    --> i : Integrable (fun p => rexp (dot3 … p.1 + dot3 … p.2 + (w0 B - w0 c)) * rexp (-(sg m * ‖p.1 - p.2‖ ^ 2)) * ((g (Pu c ↑p✝ ↑r✝) (P3 (Px c (↑p✝) (↑r✝) 0) (Px c (↑p✝) (↑r✝) 1) (Px c (↑p✝) (↑r✝) 2))) p.1 * … p.2)) volume
    --> p r : ℕ;  y : Space
    --> ⊢ (FF c p) y * (FF c r) y = Pc c p r * (g (Pu c p r) (P3 (Px c p r 0) (Px c p r 1) (Px c p r 2))) y
    have := DFunLike.congr_fun (pr_mul (fi c p) (fi c r)) y
    --> this : ((mul (pr (fi c p))) (pr (fi c r))) y = (ov (fi c p) (fi c r) • g (wu (fi c p) (fi c r)) (P3 (wx (fi c p) (fi c r) 0) (wx (fi c p) (fi c r) 1) (wx (fi c p) (fi c r) 2))) y
    simp only [mul_ap, FF, SchwartzMap.smul_apply, smul_eq_mul, Pc, Pu, Px] at this ⊢; /-> this : (pr (fi c p)) y * (pr (fi c r)) y = ov (fi c p) (fi c r) * (g (wu (fi c p) (fi c r)) …) y  ⊢ fn c p * (pr (fi c p)) y * (fn c r * (pr (fi c r)) y) = fn c p * fn c r * ov (fi c p) (fi c r) * (g (wu (fi c p) (fi c r)) (P3 (wx (fi c p) (fi c r) 0) (wx (fi c p) (fi c r) 1) (wx (fi c p) (fi c r) 2))) y -/ linear_combination fn c p * fn c r * this
  have f4 : ∀ x y, FF c p x * FF c q y * (FF c r x * FF c s y) = _ := fun x y => (mul_mul_mul_comm _ _ _ _).trans (congrArg₂ (· * ·) (ff p r x) (ff q s y))
  --> f4 : ∀ (x y : Space), (FF c ↑p) x * (FF c ↑q) y * ((FF c ↑r) x * (FF c ↑s) y) = Pc c ↑p ↑r * (g (Pu c ↑p ↑r) (P3 (Px c (↑p) (↑r) 0) (Px c (↑p) (↑r) 1) (Px c (↑p) (↑r) 2))) x * (Pc c ↑q ↑s * (g (Pu c ↑q ↑s) (P3 (Px c (↑q) (↑s) 0) (Px c (↑q) (↑s) 1) (Px c (↑q) (↑s) 2))) y)
  --> ⊢ (long)
  simp only [f4]
  constructor
  --> ⊢ Integrable (fun y => UW c B y * (ud (ty c B) m * rexp (-(sg m * ‖y.1 - y.2‖ ^ 2))) * (Pc c ↑p ↑r * (g (Pu c ↑p ↑r) (P3 (Px c (↑p) (↑r) 0) (Px c (↑p) (↑r) 1) (Px c (↑p) (↑r) 2))) y.1 * (Pc c ↑q ↑s * (g (Pu c ↑q ↑s) (P3 (Px c (↑q) (↑s) 0) (Px c (↑q) (↑s) 1) (Px c (↑q) (↑s) 2))) y.2))) volume
  · exact (i.const_mul (ud (ty c B) m * Pc c p r * Pc c q s)).congr (.of_forall fun _ => by unfold UW; /-> x✝ : Space × Space  ⊢ (long) -/ ring)
  have e := congrArg (ud (ty c B) m * Pc c p r * Pc c q s * ·) e
  simp only [← integral_const_mul] at e
  refine Eq.trans (by congr 1; ext; unfold UW; ring) (e.trans ?_)
  have : ∀ d P Q x y x1 x2 y' z : ℝ, x = x1 + x2 → y = y' → d * P * Q * (exp x * (exp y / (z * √z))) = P * exp x1 * (Q * exp x2) * (d * (1 / z * √(1 / z)) * exp y') := by
    rintro _ _ _ _ _ _ _ _ _ rfl rfl; simp only [exp_add, one_div, sqrt_inv]; /-> d✝ P✝ Q✝ y✝ x1✝ x2✝ z✝ : ℝ  ⊢ d✝ * P✝ * Q✝ * (rexp x1✝ * rexp x2✝ * (rexp y✝ / (z✝ * √z✝))) = P✝ * rexp x1✝ * (Q✝ * rexp x2✝) * (d✝ * (z✝⁻¹ * (√z✝)⁻¹) * rexp y✝) -/ ring
  apply this <;> simp [nsq, dot3, w2, n2, Py] <;> ring
lemma md_eq (x m : ℕ) : (if x < m then x else x % m) = x % m := by split_ifs with h; /-> h : x < m  ⊢ x = x % m -/ exacts [(Nat.mod_eq_of_lt h).symm, rfl]
lemma qq_eq (x y : ℕ) {a b : ℕ} (ha : 0 < a) (hb : 0 < b) : (qq x y a b : ℝ) = 2 * (a * b + sv x a * sv y b) := by
  simp only [qq, md_eq, sv, Nat.cast_add, Nat.cast_mul, Nat.cast_sub (Nat.mod_lt _ (by omega : 0 < 2 * a)).le, Nat.cast_sub (Nat.mod_lt _ (by omega : 0 < 2 * b)).le, Nat.cast_ofNat]; /-> ⊢ ↑(x % (2 * a)) * ↑(y % (2 * b)) + (2 * ↑a - ↑(x % (2 * a))) * (2 * ↑b - ↑(y % (2 * b))) = 2 * (↑a * ↑b + (↑(x % (2 * a)) - ↑a) * (↑(y % (2 * b)) - ↑b)) -/ ring
lemma qm_eq (x y : ℕ) {a b : ℕ} (ha : 0 < a) (hb : 0 < b) : (qm x y a b : ℝ) = 2 * (a * b - sv x a * sv y b) := by
  simp only [qm, md_eq, sv, Nat.cast_add, Nat.cast_mul, Nat.cast_sub (Nat.mod_lt _ (by omega : 0 < 2 * a)).le, Nat.cast_sub (Nat.mod_lt _ (by omega : 0 < 2 * b)).le, Nat.cast_ofNat]; /-> ⊢ ↑(x % (2 * a)) * (2 * ↑b - ↑(y % (2 * b))) + (2 * ↑a - ↑(x % (2 * a))) * ↑(y % (2 * b)) = 2 * (↑a * ↑b - (↑(x % (2 * a)) - ↑a) * (↑(y % (2 * b)) - ↑b)) -/ ring
lemma dn_sum (n C) (f : ℕ → ℕ) : dn (∑ k ∈ range n, f k) n C = ∑ k ∈ range n, ((f k : ℝ) / 2 - C) := by simp [dn, ← sum_div]; /-> ⊢ (∑ x ∈ range n, ↑(f x)) * 0.5 = (∑ i ∈ range n, ↑(f i)) / 2 -/ ring
lemma dn_sum2 (n m C) (f : ℕ → ℕ → ℕ) : dn (∑ k ∈ range n, ∑ l ∈ range m, f k l) n (m * C) = ∑ k ∈ range n, ∑ l ∈ range m, ((f k l : ℝ) / 2 - C) := by simp [dn, ← sum_div]; /-> ⊢ (∑ x ∈ range n, ∑ x_1 ∈ range m, ↑(f x x_1)) * 0.5 = (∑ i ∈ range n, ∑ i_1 ∈ range m, ↑(f i i_1)) / 2 -/ ring
lemma q2_eq (x y z w : ℕ) {a b C : ℕ} (h : 0 < a ∧ 0 < b ∧ 2 * a ∣ 4294967296 ∧ 2 * b ∣ 4294967296 ∧ C = 2 * a * b) :
    (q2 (pk x y) (pk z w) a b : ℝ) / 2 - C = sv x a * sv z b + sv y a * sv w b := by
  obtain ⟨a0, b0, a1, b1, rfl⟩ := h
  --> a0 : 0 < a;  b0 : 0 < b;  a1 : 2 * a ∣ 4294967296;  b1 : 2 * b ∣ 4294967296
  --> ⊢ ↑(q2 (pk x y) (pk z w) a b) / 2 - ↑(2 * a * b) = sv x a * sv z b + sv y a * sv w b
  have e : ∀ {a}, 2 * a ∣ 4294967296 → ∀ x y, sv (pk x y / 4294967296) a = sv x a ∧ sv (pk x y % 4294967296) a = sv y a := fun h x y => by
    --> h : 2 * a✝ ∣ 4294967296
    --> ⊢ sv (pk x y / 4294967296) a✝ = sv x a✝ ∧ sv (pk x y % 4294967296) a✝ = sv y a✝
    have p : pk x y / 4294967296 = x % 4294967296 := by unfold pk; /-> ⊢ (x % 4294967296 * 4294967296 + y % 4294967296) / 4294967296 = x % 4294967296 -/ omega
    have q : pk x y % 4294967296 = y % 4294967296 := by unfold pk; /-> ⊢ (x % 4294967296 * 4294967296 + y % 4294967296) % 4294967296 = y % 4294967296 -/ omega
    simp only [sv]; rw [p, q, Nat.mod_mod_of_dvd _ h, Nat.mod_mod_of_dvd _ h]; /-> ⊢ ↑(x % (2 * a✝)) - ↑a✝ = ↑(x % (2 * a✝)) - ↑a✝ ∧ ↑(y % (2 * a✝)) - ↑a✝ = ↑(y % (2 * a✝)) - ↑a✝ -/ exact ⟨rfl, rfl⟩
  simp only [q2, Nat.cast_add, qq_eq _ _ a0 b0, e a1, e b1]; push_cast; /-> ⊢ (2 * (↑a * ↑b + sv x a * sv z b) + 2 * (↑a * ↑b + sv y a * sv w b)) / 2 - 2 * ↑a * ↑b = sv x a * sv z b + sv y a * sv w b -/ ring
lemma sum_pair (n) (f : ℕ → ℝ) : ∑ k ∈ range (2 * n), f k = ∑ h ∈ range n, (f (2 * h) + f (2 * h + 1)) := by rw [mul_comm, smul_range]; simp [sum_range_succ, mul_comm]
lemma half (h : ℕ) : 2 * h / 2 = h ∧ (2 * h + 1) / 2 = h := by omega
lemma YT_eq (e : nf = 2 * hf) (c) {f} (h : f < nf) (T : ℕ → ℕ) : dn (∑ h ∈ range (hf - f / 2), q2 (Yp c f (f / 2 + h)) (pk (T (2 * (f / 2 + h))) (T (2 * (f / 2 + h) + 1))) 268435456 8388608) (hf - f / 2) 4503599627370496
    = ∑ k ∈ range nf, Yv c f k * sv (T k) 8388608 := by
  rw [dn_sum, e, sum_pair, show range hf = range (f / 2 + (hf - f / 2)) by congr 1; omega, sum_range_add, sum_eq_zero (s := range (f / 2)), zero_add]
  --> ⊢ ∑ k ∈ range (hf - f / 2), (↑(q2 (Yp c f (f / 2 + k)) (pk (T (2 * (f / 2 + k))) (T (2 * (f / 2 + k) + 1))) 268435456 8388608) / 2 - ↑4503599627370496) = ∑ x ∈ range (hf - f / 2), (Yv c f (2 * (f / 2 + x)) * sv (T (2 * (f / 2 + x))) 8388608 + Yv c f (2 * (f / 2 + x) + 1) * sv (T (2 * (f / 2 + x) + 1)) 8388608)
  · exact srange fun k _ => by rw [Yp, q2_eq _ _ _ _ (by norm_num)]; /-> k : ℕ;  x✝ : k < hf - f / 2  ⊢ sv (Yi c f (2 * (f / 2 + k))) 268435456 * sv (T (2 * (f / 2 + k))) 8388608 + sv (Yi c f (2 * (f / 2 + k) + 1)) 268435456 * sv (T (2 * (f / 2 + k) + 1)) 8388608 = Yv c f (2 * (f / 2 + k)) * sv (T (2 * (f / 2 + k))) 8388608 + Yv c f (2 * (f / 2 + k) + 1) * sv (T (2 * (f / 2 + k) + 1)) 8388608 -/ simp only [Yv, half, Nat.le_add_right, if_true]
  --> ⊢ ∀ x ∈ range (f / 2), Yv c f (2 * x) * sv (T (2 * x)) 8388608 + Yv c f (2 * x + 1) * sv (T (2 * x + 1)) 8388608 = 0
  · intro k hk; simp only [Yv, half, (mem_range.1 hk).not_ge, if_false]; /-> k : ℕ;  hk : k ∈ range (f / 2)  ⊢ 0 * sv (T (2 * k)) 8388608 + 0 * sv (T (2 * k + 1)) 8388608 = 0 -/ ring
lemma ZT_eq (e : nf = 2 * hf) (c) {f} (h : f < nf) (T : ℕ → ℕ) : dn (∑ h ∈ range (f / 2 + 1), q2 (Zp c f h) (pk (T (2 * h)) (T (2 * h + 1))) 1048576 8388608) (f / 2 + 1) 17592186044416
    = ∑ k ∈ range nf, Zv c f k * sv (T k) 8388608 := by
  rw [dn_sum, e, sum_pair]; refine sum_subset_zero_on_sdiff (range_subset_range.2 (by omega)) (fun k h => ?_) fun k h => ?_ <;> simp only [mem_sdiff, mem_range] at h
  --> k : ℕ;  h : k < hf ∧ ¬k < f / 2 + 1
  --> ⊢ Zv c f (2 * k) * sv (T (2 * k)) 8388608 + Zv c f (2 * k + 1) * sv (T (2 * k + 1)) 8388608 = 0
  · rw [Zv, Zv, if_neg (by omega), if_neg (by omega)]; /-> ⊢ 0 * sv (T (2 * k)) 8388608 + 0 * sv (T (2 * k + 1)) 8388608 = 0 -/ ring
  --> k : ℕ;  h : k < f / 2 + 1
  --> ⊢ ↑(q2 (Zp c f k) (pk (T (2 * k)) (T (2 * k + 1))) 1048576 8388608) / 2 - ↑17592186044416 = Zv c f (2 * k) * sv (T (2 * k)) 8388608 + Zv c f (2 * k + 1) * sv (T (2 * k + 1)) 8388608
  · rw [Zp, q2_eq _ _ _ _ (by norm_num)]; /-> ⊢ sv (Zi c f (2 * k)) 1048576 * sv (T (2 * k)) 8388608 + sv (Zi c f (2 * k + 1)) 1048576 * sv (T (2 * k + 1)) 8388608 = … -/ simp only [Zv, half, (by omega : k ≤ f / 2), if_true]
lemma GG_eq (e : nf = 2 * hf) (c y p q z r v) : GG c y p q z r v = ∑ l ∈ range 2, ∑ k ∈ range nf, th0 c l y p q k * th0 c l z r v k := by
  rw [sum_range_succ, sum_range_one, GG, GG0, GG1, dn_sum, dn_sum, e, sum_pair, sum_pair, mul_sum, mul_sum]
  refine congrArg₂ (· + ·) ?_ ?_ <;> refine srange fun k _ => ?_ <;> simp only [Tp0, Tp1, th0, if_true, one_ne_zero, if_false] <;> rw [q2_eq _ _ _ _ (by norm_num)] <;> ring
lemma GC_eq (e : nf = 2 * hf) (c t) (p q r v : Fin (na c)) : GC c t p q r v = GB c t p q r v := by
  unfold GC; split_ifs with h
  --> h : ↑r ≤ ↑p  ⊢ GA c t ↑p ↑q ↑r ↑v = GB c t ↑p ↑q ↑r ↑v
  · exact if_pos ⟨h, p.2, q.2, v.2⟩
  --> h : ¬↑r ≤ ↑p  ⊢ GA c t ↑r ↑v ↑p ↑q = GB c t ↑p ↑q ↑r ↑v
  rw [GA, if_pos ⟨by omega, r.2, v.2, q.2⟩]; /-> ⊢ GB c t ↑r ↑v ↑p ↑q = GB c t ↑p ↑q ↑r ↑v -/ simp only [GB, GG_eq e, mul_comm]
macro "idot" : tactic => `(tactic| ((try simp only [dn_sum]); (try simp only [← Finset.sum_sub_distrib, Finset.mul_sum, ← Finset.sum_add_distrib]); simp (disch := norm_num) only [Finset.sum_range, Fintype.sum_prod_type, Nat.cast_add, Nat.cast_mul, qq_eq, qm_eq, Nat.cast_ofNat]))
set_option maxHeartbeats 1000000 in
lemma clus (hF : Facts) (c : Fin 5) {n} (Ψ : V (n + 4)) : ∑ y ∈ range (na c), ∑ z ∈ range (na c), hA c y z * ga Ψ (orb c y) (orb c z)
    - ∑ k ∈ range nf, ga Ψ (LF c k) (LF c k) - cst c * vi Ψ Ψ ≤ 1/2 * b2 (fun p => 1 / UC c p) Ψ := by
  have ker := UC_ker hF c; have ev := (fx% hF 12).1
  --> ker : Ker fun p => 1 / UC (↑c) p;  ev : nf = 2 * hf
  obtain ⟨c, hc⟩ := c; dsimp only at ker ⊢
  --> c : ℕ;  hc : c < 5;  ker : Ker fun p => 1 / UC c p
  --> ⊢ ∑ y ∈ range (na c), ∑ z ∈ range (na c), hA c y z * ((ga Ψ) (orb c y)) (orb c z) - ∑ k ∈ range nf, ((ga Ψ) (LF c k)) (LF c k) - cst c * (vi Ψ) Ψ ≤ 1 / 2 * b2 (fun p => 1 / UC c p) Ψ
  obtain ⟨g1, g2⟩ := (fx% hF 10) c hc; obtain ⟨w0, w1, hS, -, -⟩ := (fx% hF 11) c hc; obtain ⟨pQ, p0, p1⟩ := (fx% hF 15) c hc
  --> g1 : ∀ m < gM c, ∀ b < 2, leg c m b < nf ∧ gp c m b < dg c (lj c m b) ∧ gm c (lj c m b) (gp c m b) = m ∧ gs c (lj c m b) (gp c m b) = b
  --> g2 : ∀ f < nf, ∀ d < dg c f, gm c f d < gM c ∧ gs c f d < 2 ∧ lj c (gm c f d) (gs c f d) = f ∧ gp c (gm c f d) (gs c f d) = d
  --> w0 : ∀ p < na c, ∀ q < na c, 0 < ww c p q;  w1 : ∀ q < na c, ∑ p ∈ range (na c), 1 / ww c p q ≤ 1
  --> hS : ∀ f < nf, St c f f ≤ 1;  pQ : psd (na c * na c) fun i j => Qm c i j
  --> p0 : psd (na c * na c + 1) fun i j => G0 c i j;  p1 : psd (na c * na c) fun i j => G1 c i j
  obtain ⟨i, hi⟩ : ∃ i : Fin (gM c) × Fin 2 → Fin nf, ∀ m, (i m).val = leg c m.1 m.2 := ⟨fun m => ⟨_, (g1 _ m.1.2 _ m.2.2).1⟩, fun _ => rfl⟩
  obtain ⟨j, hj⟩ : ∃ j : Fin (gM c) × Fin 2 → Fin nf, ∀ m, (j m).val = lj c m.1 m.2 := ⟨fun m => ⟨_, (g1 _ m.1.2 (1 - m.2.val) (by omega)).1⟩, fun _ => rfl⟩
  have gt : ∀ (X : ℕ → ℕ → ℝ) (f : Fin nf), ∑ d ∈ range (dg c f), X (gm c f d) (gs c f d) = gat j (fun m => X m.1 m.2) f := by
    intro X f; rw [gat, ← sum_filter]; symm
    --> X : ℕ → ℕ → ℝ;  f : Fin nf
    --> ⊢ ∑ a with j a = f, X ↑a.1 ↑a.2 = ∑ d ∈ range (dg c ↑f), X (gm c (↑f) d) (gs c (↑f) d)
    have e : ∀ m ∈ univ.filter (j · = f), lj c m.1 m.2 = f := fun m h => by rw [← hj, (mem_filter.1 h).2]
    have k := fun m h => e m h ▸ (g1 _ m.1.2 _ m.2.2).2
    --> k : ∀ m ∈ {x | j x = f}, gp c ↑m.1 ↑m.2 < dg c ↑f ∧ gm c (↑f) (gp c ↑m.1 ↑m.2) = ↑m.1 ∧ gs c (↑f) (gp c ↑m.1 ↑m.2) = ↑m.2
    refine sum_bij (fun m _ => gp c m.1 m.2) (fun m h => mem_range.2 (k m h).1) (fun m h m' h' x => ?_) (fun d h => ?_) fun m h => by rw [(k m h).2.1, (k m h).2.2]
    --> m : Fin (gM c) × Fin 2;  h : m ∈ {a | j a = f};  m' : Fin (gM c) × Fin 2;  h' : m' ∈ {a | j a = f}
    --> x : gp c ↑m.1 ↑m.2 = gp c ↑m'.1 ↑m'.2  ⊢ m = m'
    · have a := k m h; have b := k m' h'; rw [x] at a; /-> a : gp c ↑m'.1 ↑m'.2 < dg c ↑f ∧ gm c (↑f) (gp c ↑m'.1 ↑m'.2) = ↑m.1 ∧ gs c (↑f) (gp c ↑m'.1 ↑m'.2) = ↑m.2;  b : gp c ↑m'.1 ↑m'.2 < dg c ↑f ∧ gm c (↑f) (gp c ↑m'.1 ↑m'.2) = ↑m'.1 ∧ gs c (↑f) (gp c ↑m'.1 ↑m'.2) = ↑m'.2 -/ ext <;> omega
    --> d : ℕ;  h : d ∈ range (dg c ↑f)  ⊢ ∃ a, ∃ (_ : a ∈ {a | j a = f}), gp c ↑a.1 ↑a.2 = d
    · obtain ⟨a, b, x, y⟩ := g2 f f.2 d (mem_range.1 h)
      --> a : gm c (↑f) d < gM c;  b : gs c (↑f) d < 2;  x : lj c (gm c (↑f) d) (gs c (↑f) d) = ↑f
      --> y : gp c (gm c (↑f) d) (gs c (↑f) d) = d
      exact ⟨(⟨_, a⟩, ⟨_, b⟩), by simp [Fin.ext_iff, hj, x], y⟩
  have hb : ∀ (f : Fin nf) (y p q : Fin (na c)), bb c f y p q = gat j (fun m => O c (leg c m.1 m.2) y * sC c m.1 * Cn c m.1 m.2 q p) f := fun f y p q => by
    --> f : Fin nf;  y p q : Fin (na c)
    --> ⊢ bb c ↑f ↑y ↑p ↑q = gat j (fun m => O c (leg c ↑m.1 ↑m.2) ↑y * sC c ↑m.1 * Cn c ↑m.1 ↑m.2 ↑q ↑p) f
    rw [bb, if_pos ⟨y.2, p.2, q.2⟩]; /-> ⊢ ∑ d ∈ range (dg c ↑f), Os c (gm c (↑f) d) (gs c (↑f) d) ↑y * Cn c (gm c (↑f) d) (gs c (↑f) d) ↑q ↑p = … -/ exact gt (fun m b => O c (leg c m b) y * sC c m * Cn c m b q p) f
  have gc : ∀ X Y f, (∀ m, X m = Y m) → gat j X f = gat j Y f := fun X Y f h => by rw [funext h]
  have ixl : ∀ x : Fin (na c) × Fin (na c), ix c x.1 x.2 < na c * na c := fun x => ix_lt x.1.2 x.2.2
  have ct : Cert (Fin (na c)) (Fin nf) (Fin (gM c)) (Fin 2 × Fin nf) i j (fun f y => O c f y) (fun f g => St c f g) (fun p q r s => UU c p q r s)
      (fun k x => Lx c k (x.elim (·.val) (nf + ·.val))) (fun y z => hA c y z) (cst c) := by
    refine Cert.mk (fun m => lam c m.1 m.2) (fun m p q => sC c m.1 * Cn c m.1 m.2 p q) (fun p q => ww c p q) (fun f g => Ep c f g) (fun f g => G c f g) (fun f g => Rm c f g)
      (fun f g => tri f g) (fun f g => tri f g) (fun f y p q => ∑ k : Fin 2 × Fin nf, Yl c f k.1 k.2 * th0 c k.1 y p q k.2)
      (fun f y p q => ts c * zs c f * sv (sq0 c f y p q) 549755813888) (fun f p => ∑ k : Fin 2 × Fin nf, Yl c f k.1 k.2 * uh c k.1 k.2 p) (fun f p => su c f p) (fun f p => uu c f p)
      (fun x y => Qm c (ix c x.1 x.2) (ix c y.1 y.2)) (fun x y => G1 c (ix c x.1 x.2) (ix c y.1 y.2))
      (fun x y => G0 c (x.elim (na c * na c) fun x => ix c x.1 x.2) (y.elim (na c * na c) fun x => ix c x.1 x.2)) (fun p q r v => W c p q r v) (fun m r s => KC c r s m) (fun x z => h1 c x z)
      (fun f k => Yl c f k.1 k.2) (fun f k => Zl c f k.1 k.2) (fun k y p q => th0 c k.1 y p q k.2) (fun k p => uh c k.1 k.2 p)
      (fun m p q => Cn c m.1 m.2 p q) (fun m => sC c m) (dK c) (fun m k b => Kt c m k b) (fun _ _ _ => rfl) ?hj (fun p q => w0 p p.2 q q.2)
      (fun q => by simpa only [sum_range] using w1 q q.2) ?hG (fun f => hS f f.2) (fun _ _ => tri_add _ _) (fun _ _ => tri_add _ _) ?hs ?hsu (fun _ _ _ _ => rfl) (fun _ _ => rfl)
      ?hKC ?hK ?hRm ?huu ?hW ?hh ?hc (psd_Ps pQ _ ixl fun _ _ => rfl)
      (psd_Ps p0 (fun x : Option (Fin (na c) × Fin (na c)) => x.elim (na c * na c) fun x => ix c x.1 x.2) (by rintro (_ | x); exacts [Nat.lt_succ_self _, Nat.lt_succ_of_lt (ixl x)]) fun _ _ => rfl)
      (psd_Ps p1 _ ixl fun _ _ => rfl) (psd_Ps ((fx% hF 16) c hc) _ ixl fun x y => by simp only [ix, ix_div _ (Fin.is_lt _), ix_mod _ (Fin.is_lt _)]) ?pL
    --> ⊢ ∀ (m : Fin (gM c)), j (m, 0) = i (m, 1) ∧ j (m, 1) = i (m, 0) ∧ lam c ↑(m, 1).1 ↑(m, 1).2 = 1 - lam c ↑(m, 0).1 ↑(m, 0).2 ∧ ∀ (p q : Fin (na c)), Cn c ↑(m, 1).1 ↑(m, 1).2 ↑p ↑q = Cn c ↑(m, 0).1 ↑(m, 0).2 ↑q ↑p
    case hj => intro m; /-> m : Fin (gM c) -/ simp [Fin.ext_iff, hi, hj, lj, lam, Cn, Cb]
    --> ⊢ Gr (cpl (fun f g => Ep c ↑f ↑g) (fun f g => G c ↑f ↑g) (fun f k => Yl c ↑f ↑k.1 ↑k.2) fun f k => Zl c ↑f ↑k.1 ↑k.2)
    case hG =>
      refine Ps.gr (psd_Ps ((fx% hF 9) c hc) (Sum.elim (2 * nf + ·.val) (Sum.elim (fun k => k.1.val * nf + k.2.val) (3 * nf + ·.val))) ?_ ?_) ?_
      --> ⊢ ∀ (x : Fin nf ⊕ Fin 2 × Fin nf ⊕ Fin nf), Sum.elim (fun x => 2 * nf + ↑x) (Sum.elim (fun k => ↑k.1 * nf + ↑k.2) fun x => 3 * nf + ↑x) x < 4 * nf
      · rintro (f | k | f) <;> exact ix_lt (by omega) (Fin.is_lt _)
      · have : ∀ l : Fin 2, l.val ≠ 2 ∧ l.val ≠ 3 := by decide
        rintro (f | k | f) (g | l | g) <;> simp only [Sum.elim_inl, Sum.elim_inr, ix_div _ (Fin.is_lt _), ix_mod _ (Fin.is_lt _)] <;>
          simp [Numerics.cpl, cpl, this, Fin.ext_iff, Prod.ext_iff, ite_and]
      --> ⊢ ∀ (i j : Fin nf ⊕ Fin 2 × Fin nf ⊕ Fin nf), cpl (fun f g => Ep c ↑f ↑g) (fun f g => G c ↑f ↑g) (fun f k => Yl c ↑f ↑k.1 ↑k.2) (fun f k => Zl c ↑f ↑k.1 ↑k.2) i j = cpl (fun f g => Ep c ↑f ↑g) (fun f g => G c ↑f ↑g) (fun f k => Yl c ↑f ↑k.1 ↑k.2) (fun f k => Zl c ↑f ↑k.1 ↑k.2) j i
      · rintro (f | k | f) (g | l | g) <;> simp only [cpl, Sum.elim_inl, Sum.elim_inr, Ep, G, mul_comm, eq_comm]
    --> ⊢ ∀ (f : Fin nf) (y p q : Fin (na c)), ts c * zs c ↑f * sv (sq0 c ↑f ↑y ↑p ↑q) 549755813888 = ∑ g, Zl c ↑f ↑g.1 ↑g.2 * th0 c ↑g.1 ↑y ↑p ↑q ↑g.2
    case hs =>
      intro f y p q; rw [(fx% hF 12).2 f f.2 c hc y y.2 p p.2 q q.2, sr, if_pos ⟨y.2, p.2, q.2⟩]; simp only [Tp0]
      --> f : Fin nf;  y p q : Fin (na c)
      --> ⊢ ts c * zs c ↑f * dn (∑ h ∈ range (↑f / 2 + 1), q2 (Zp c (↑f) h) (pk (T0 c (↑y) (↑p) (↑q) (2 * h)) (T0 c (↑y) (↑p) (↑q) (2 * h + 1))) 1048576 8388608) (↑f / 2 + 1) 17592186044416 = …
      rw [ZT_eq ev c f.2 (T0 c y p q), Fintype.sum_prod_type, Fin.sum_univ_two]
      --> ⊢ ts c * zs c ↑f * ∑ k ∈ range nf, Zv c (↑f) k * sv (T0 c (↑y) (↑p) (↑q) k) 8388608 = ∑ y_1, Zl c ↑f ↑(0, y_1).1 ↑(0, y_1).2 * th0 c ↑(0, y_1).1 ↑y ↑p ↑q ↑(0, y_1).2 + ∑ y_1, Zl c ↑f ↑(1, y_1).1 ↑(1, y_1).2 * th0 c ↑(1, y_1).1 ↑y ↑p ↑q ↑(1, y_1).2
      simp only [Zl, th0, sc, Fin.val_zero, Fin.val_one, if_true, one_ne_zero, if_false]; idot; sperm 0; rw [Zr]; /-> x✝ : x✝¹ ∈ univ  ⊢ ts c * zs c ↑f * (Zv c ↑f ↑x✝¹ * sv (T0 c ↑y ↑p ↑q ↑x✝¹) 8388608) = zs c ↑f * Zv c ↑f ↑x✝¹ * (ts c * sv (T0 c ↑y ↑p ↑q ↑x✝¹) 8388608) + 0 * (t1 c ↑y ↑p ↑q * sv (T1 c ↑y ↑p ↑q ↑x✝¹) 8388608) -/ ring
    --> ⊢ ∀ (f : Fin nf) (p : Fin (na c)), su c ↑f ↑p = ∑ g, Zl c ↑f ↑g.1 ↑g.2 * uh c ↑g.1 ↑g.2 ↑p
    case hsu => intro f p; /-> f : Fin nf;  p : Fin (na c) -/ simp only [su, sum_range, Fintype.sum_prod_type]
    --> ⊢ ∀ (m : Fin (gM c)) (r s : Fin (na c)), KC c ↑r ↑s ↑m = ∑ k, ∑ b, Kt c ↑m ↑k ↑b * Cn c ↑(k, b).1 ↑(k, b).2 ↑r ↑s
    case hKC =>
      intro m r s; rw [KC, if_pos ⟨r.2, s.2⟩, mul_sum, sum_range, sum_comm]; refine sum_congr rfl fun b _ => ?_
      --> m : Fin (gM c);  r s : Fin (na c);  b : Fin 2;  x✝ : b ∈ univ
      --> ⊢ dK c * dn (∑ k ∈ range (↑m + 1), qq (Kq c (↑m) (↑b) k) (Ct c (↑b) (↑r) (↑s) k) 34359738368 32768) (↑m + 1) 1125899906842624 = ∑ x, Kt c ↑m ↑x ↑b * Cn c ↑(x, b).1 ↑(x, b).2 ↑r ↑s
      rw [dn_sum, mul_sum, ← sum_range fun k => Kt c m k b * Cn c k b r s]
      --> ⊢ ∑ i ∈ range (↑m + 1), dK c * (↑(qq (Kq c (↑m) (↑b) i) (Ct c (↑b) (↑r) (↑s) i) 34359738368 32768) / 2 - ↑1125899906842624) = ∑ i ∈ range (gM c), Kt c (↑m) i ↑b * Cn c i ↑b ↑r ↑s
      refine sum_subset_zero_on_sdiff (range_subset_range.2 m.2) (fun k h => ?_) fun k h => ?_ <;> simp only [mem_sdiff, mem_range] at h
      --> k : ℕ;  h : k < gM c ∧ ¬k < ↑m + 1  ⊢ Kt c (↑m) k ↑b * Cn c k ↑b ↑r ↑s = 0
      · rw [Kt, if_neg h.2, zero_mul]
      --> k : ℕ;  h : k < ↑m + 1
      --> ⊢ dK c * (↑(qq (Kq c (↑m) (↑b) k) (Ct c (↑b) (↑r) (↑s) k) 34359738368 32768) / 2 - ↑1125899906842624) = Kt c (↑m) k ↑b * Cn c k ↑b ↑r ↑s
      · rw [Kt, if_pos h, qq_eq _ _ (by norm_num) (by norm_num), Cn, Ct]; push_cast; /-> ⊢ dK c * (2 * (34359738368 * 32768 + sv (Kq c (↑m) (↑b) k) 34359738368 * sv (Cb c k ↑b ↑r ↑s) 32768) / 2 - 1125899906842624) = dK c * sv (Kq c (↑m) (↑b) k) 34359738368 * sv (Cb c k ↑b ↑r ↑s) 32768 -/ ring
    case hK =>
      intro m k b; have := (fx% hF 13) c hc m m.2 k k.2 b b.2
      --> m k : Fin (gM c);  b : Fin 2;  this : |Kt c ↑m ↑k ↑b - KK c ↑m ↑b ↑k| ≤ dK c  ⊢ (long)
      simp only [KK, m.2.not_ge, or_false, mul_assoc (tri _ _), tri_if] at this
      --> this : |Kt c ↑m ↑k ↑b - ((if ↑m = ↑k ∧ ↑b = 0 then 2 * ↑(gM c) * dK c else 0) + tri ↑m ↑k * (sC c ↑m * sC c ↑k * (UU c (leg c (↑m) 0) (lj c (↑m) 0) (leg c ↑k ↑b) (lj c ↑k ↑b) + lam c (↑m) 0 * lam c ↑k ↑b * G c (leg c (↑m) 0) (leg c ↑k ↑b) * St c (lj c (↑m) 0) (lj c ↑k ↑b) + (1 - lam c (↑m) 0) * (1 - lam c ↑k ↑b) * G c (lj c (↑m) 0) (lj c ↑k ↑b) * St c (leg c (↑m) 0) (leg c ↑k ↑b))))| ≤ dK c
      --> ⊢ (long)
      simpa only [hi, hj, Fintype.card_fin, Fin.ext_iff, Fin.val_zero, sub_sub, mul_assoc (tri _ _)] using this
    --> ⊢ ∀ (f g : Fin nf), Rm c ↑f ↑g = tri ↑f ↑g * gat j (fun m => gat j (fun k => G c ↑(i m) ↑(i k) * lam c ↑m.1 ↑m.2 * lam c ↑k.1 ↑k.2 * ∑ p, ∑ q, sC c ↑m.1 * Cn c ↑m.1 ↑m.2 ↑p ↑q * WC (fun p q => ww c ↑p ↑q) (fun p q => sC c ↑k.1 * Cn c ↑k.1 ↑k.2 ↑p ↑q) p q) g) f
    case hRm =>
      intro f g; rw [Rm, tri_if, gt (fun m b => ∑ e ∈ range (dg c g), rm c m b (gm c g e) (gs c g e))]; congr 1; refine gc _ _ _ fun m => ?_
      --> f g : Fin nf;  m : Fin (gM c) × Fin 2
      --> ⊢ ∑ e ∈ range (dg c ↑g), rm c (↑m.1) (↑m.2) (gm c (↑g) e) (gs c (↑g) e) = …
      rw [gt]; refine gc _ _ _ fun k => ?_
      --> k : Fin (gM c) × Fin 2  ⊢ rm c ↑m.1 ↑m.2 ↑k.1 ↑k.2 = …
      have := fun p q : Fin (na c) => ((fx% hF 14) c hc _ k.1.2 _ k.2.2 p p.2 q q.2).symm
      --> this : ∀ (p q : Fin (na c)), sv (Wq c ↑k.1 ↑k.2 ↑p ↑q) 2147483648 = Numerics.WC c ↑k.1 ↑k.2 ↑p ↑q
      simp only [rm, hi, dn_sum2]; idot; sperm 0 0; rw [this]; simp only [WC, Numerics.WC, Cn]; /-> x✝³ : Fin (na c);  x✝² : x✝³ ∈ univ;  x✝¹ : Fin (na c);  x✝ : x✝¹ ∈ univ  ⊢ (long) -/ ring
    --> ⊢ ∀ (f : Fin nf) (y : Fin (na c)), uu c ↑f ↑y = ∑ k, Yl c ↑f ↑k.1 ↑k.2 * uh c ↑k.1 ↑k.2 ↑y + gat j (fun m => lam c ↑m.1 ↑m.2 * (XG (fun p q => sC c ↑m.1 * Cn c ↑m.1 ↑m.2 ↑p ↑q) (fun y p q => ts c * zs c ↑(i m) * sv (sq0 c ↑(i m) ↑y ↑p ↑q) 549755813888) y + XU (fun p q => sC c ↑m.1 * Cn c ↑m.1 ↑m.2 ↑p ↑q) (fun p => su c ↑(i m) ↑p) y)) f
    case huu =>
      intro f y; rw [uu, gt (fun m b => xg c m b y)]; refine congrArg₂ (· + ·) (by simp only [sum_range, Fintype.sum_prod_type]) (gc _ _ _ fun m => ?_)
      --> f : Fin nf;  y : Fin (na c);  m : Fin (gM c) × Fin 2  ⊢ xg c ↑m.1 ↑m.2 ↑y = …
      simp only [xg, xs, XG, XU, hi]; rw [mul_add]; refine congrArg₂ (· + ·) ?_ ?_ <;> idot
      · sperm 0 0; simp only [Cn]; /-> x✝² : x✝³ ∈ univ;  x✝ : x✝¹ ∈ univ  ⊢ (long) -/ ring
      --> ⊢ ∑ i, lam c ↑m.1 ↑m.2 * sC c ↑m.1 * (su c (leg c ↑m.1 ↑m.2) ↑i * (2 * Cn c ↑m.1 ↑m.2 ↑i ↑y - Cn c ↑m.1 ↑m.2 ↑y ↑i)) = ∑ i, lam c ↑m.1 ↑m.2 * (su c (leg c ↑m.1 ↑m.2) ↑i * (2 * (sC c ↑m.1 * Cn c ↑m.1 ↑m.2 ↑i ↑y) - sC c ↑m.1 * Cn c ↑m.1 ↑m.2 ↑y ↑i))
      · sperm 0; /-> x✝ : x✝¹ ∈ univ  ⊢ lam c ↑m.1 ↑m.2 * sC c ↑m.1 * (su c (leg c ↑m.1 ↑m.2) ↑x✝¹ * (2 * Cn c ↑m.1 ↑m.2 ↑x✝¹ ↑y - Cn c ↑m.1 ↑m.2 ↑y ↑x✝¹)) = lam c ↑m.1 ↑m.2 * (su c (leg c ↑m.1 ↑m.2) ↑x✝¹ * (2 * (sC c ↑m.1 * Cn c ↑m.1 ↑m.2 ↑x✝¹ ↑y) - sC c ↑m.1 * Cn c ↑m.1 ↑m.2 ↑y ↑x✝¹)) -/ ring
    case hW =>
      intro p q r v; rw [W, if_pos ⟨p.2, q.2, r.2, v.2⟩]
      --> p q r v : Fin (na c)  ⊢ (long)
      refine congrArg (· + _) (congrArg (· - _) (congrArg (· - _) (congrArg₂ (· - ·) (congrArg₂ (· - ·) ?_ (sum_range _)) ?_)))
      --> ⊢ ∑ f ∈ range nf, bb c f ↑p ↑v ↑r * O c f ↑q = ∑ m, O c ↑(i m) ↑p * O c ↑(j m) ↑q * (sC c ↑m.1 * Cn c ↑m.1 ↑m.2 ↑r ↑v)
      · simp only [sum_range, hb]; rw [gat_sum j _ fun f => O c f q]; simp only [hi, hj]; sperm 0; /-> x✝¹ : Fin (gM c) × Fin 2;  x✝ : x✝¹ ∈ univ  ⊢ O c (leg c ↑x✝¹.1 ↑x✝¹.2) ↑p * sC c ↑x✝¹.1 * Cn c ↑x✝¹.1 ↑x✝¹.2 ↑r ↑v * O c (lj c ↑x✝¹.1 ↑x✝¹.2) ↑q = O c (leg c ↑x✝¹.1 ↑x✝¹.2) ↑p * O c (lj c ↑x✝¹.1 ↑x✝¹.2) ↑q * (sC c ↑x✝¹.1 * Cn c ↑x✝¹.1 ↑x✝¹.2 ↑r ↑v) -/ ring
      --> ⊢ W1 c ↑p ↑q ↑r ↑v = ∑ f, (∑ y, th0 c ↑f.1 ↑y ↑p ↑q ↑f.2 * th0 c ↑f.1 ↑y ↑r ↑v ↑f.2 + XX (fun p_1 q => th0 c ↑f.1 ↑p ↑p_1 ↑q ↑f.2) (fun y p q => th0 c ↑f.1 ↑y ↑p ↑q ↑f.2) q r v)
      · simp only [W1, XX, GC_eq ev, GD, Fin.is_lt, and_self, GB, if_true, one_ne_zero, OfNat.ofNat_ne_zero, OfNat.ofNat_ne_one, if_false, GG_eq ev]; idot; sperm 1 1 0; /-> x✝⁵ : Fin 2;  x✝⁴ : x✝⁵ ∈ univ;  x✝³ : Fin nf;  x✝² : x✝³ ∈ univ;  x✝ : x✝¹ ∈ univ  ⊢ (long) -/ ring
    case hh =>
      intro x z; simp only [h1, sum_range, Option.elim]; refine congrArg (· + _) (congrArg (· + _) (congrArg (· + _) ?_))
      --> x z : Fin (na c)
      --> ⊢ h0 c ↑x ↑z = ∑ f, (XG (fun p q => th0 c ↑f.1 ↑x ↑p ↑q ↑f.2) (fun y p q => th0 c ↑f.1 ↑y ↑p ↑q ↑f.2) z + 2 * XU (fun p q => th0 c ↑f.1 ↑x ↑p ↑q ↑f.2) (fun p => uh c ↑f.1 ↑f.2 ↑p) z)
      rw [h0, sum_add_distrib]; refine congrArg₂ (· + ·) ?_ ?_ <;> simp only [XG, XU, GG_eq ev] <;> idot
      --> ⊢ ∑ i, ∑ i_1, ∑ i_2, ∑ i_3, (2 * (th0 c ↑i_2 ↑x ↑i ↑i_1 ↑i_3 * th0 c ↑i_2 ↑z ↑i ↑i_1 ↑i_3) - th0 c ↑i_2 ↑x ↑i ↑i_1 ↑i_3 * th0 c ↑i_2 ↑z ↑i_1 ↑i ↑i_3) = ∑ x_1, ∑ x_2, ∑ x_3, ∑ x_4, th0 c ↑x_1 ↑x ↑x_3 ↑x_4 ↑x_2 * (2 * th0 c ↑x_1 ↑z ↑x_3 ↑x_4 ↑x_2 - th0 c ↑x_1 ↑z ↑x_4 ↑x_3 ↑x_2)
      · sperm 2 2 0 0; /-> x✝⁷ : Fin 2;  x✝⁶ : x✝⁷ ∈ univ;  x✝⁵ : Fin nf;  x✝⁴ : x✝⁵ ∈ univ;  x✝² : x✝³ ∈ univ;  x✝ : x✝¹ ∈ univ  ⊢ 2 * (th0 c ↑x✝⁷ ↑x ↑x✝³ ↑x✝¹ ↑x✝⁵ * th0 c ↑x✝⁷ ↑z ↑x✝³ ↑x✝¹ ↑x✝⁵) - th0 c ↑x✝⁷ ↑x ↑x✝³ ↑x✝¹ ↑x✝⁵ * th0 c ↑x✝⁷ ↑z ↑x✝¹ ↑x✝³ ↑x✝⁵ = th0 c ↑x✝⁷ ↑x ↑x✝³ ↑x✝¹ ↑x✝⁵ * (2 * th0 c ↑x✝⁷ ↑z ↑x✝³ ↑x✝¹ ↑x✝⁵ - th0 c ↑x✝⁷ ↑z ↑x✝¹ ↑x✝³ ↑x✝⁵) -/ ring
    case hc =>
      rw [cst]; refine congrArg₂ (· + 8 * ·) (by simp only [sum_range, Fintype.sum_prod_type, Option.elim]) ?_
      --> ⊢ ∑ f ∈ range nf, res c f = ∑ f, ∑ y, ∑ p, ∑ q, |∑ k, Yl c ↑f ↑k.1 ↑k.2 * th0 c ↑k.1 ↑y ↑p ↑q ↑k.2 + gat j (fun m => lam c ↑m.1 ↑m.2 * XX (fun p q => sC c ↑m.1 * Cn c ↑m.1 ↑m.2 ↑p ↑q) (fun y p q => ts c * zs c ↑(i m) * sv (sq0 c ↑(i m) ↑y ↑p ↑q) 549755813888) y p q - O c ↑(i m) ↑y * (sC c ↑m.1 * Cn c ↑m.1 ↑m.2 ↑q ↑p)) f|
      simp only [res, sum_range (n := na c)]; rw [sum_range]
      --> ⊢ ∑ i, ∑ i_1, ∑ i_2, ∑ i_3, |al c 1 * ys c ↑i * sc c 1 ↑i_1 ↑i_2 ↑i_3 * YT1 c ↑i ↑i_1 ↑i_2 ↑i_3 - R0 c ↑i ↑i_1 ↑i_2 ↑i_3| = …
      refine sum_congr rfl fun f _ => sum_congr rfl fun y _ => sum_congr rfl fun p _ => sum_congr rfl fun q _ => congrArg abs ?_
      --> f : Fin nf;  x✝³ : f ∈ univ;  y : Fin (na c);  x✝² : y ∈ univ;  p : Fin (na c);  x✝¹ : p ∈ univ
      --> q : Fin (na c);  x✝ : q ∈ univ
      --> ⊢ al c 1 * ys c ↑f * sc c 1 ↑y ↑p ↑q * YT1 c ↑f ↑y ↑p ↑q - R0 c ↑f ↑y ↑p ↑q = …
      have : ∀ X Y : Fin (gM c) × Fin 2 → ℝ, gat j (fun m => X m - Y m) f = gat j X f - gat j Y f := by intros; /-> X✝ Y✝ : Fin (gM c) × Fin 2 → ℝ  ⊢ gat j (fun m => X✝ m - Y✝ m) f = gat j X✝ f - gat j Y✝ f -/ simp only [gat, ← sum_filter, sum_sub_distrib]
      rw [R0, if_pos ⟨y.2, p.2, q.2⟩, hb, gt (fun m b => xx0 c m b y p q), show ∀ a b c d : ℝ, a - (b - c - d) = d + a + (c - b) by intros; ring, ← this]
      --> ⊢ al c 0 * ys c ↑f * sc c 0 ↑y ↑p ↑q * YT0 c ↑f ↑y ↑p ↑q + … + gat j (fun m => xx0 c ↑m.1 ↑m.2 ↑y ↑p ↑q - O c (leg c ↑m.1 ↑m.2) ↑y * sC c ↑m.1 * Cn c ↑m.1 ↑m.2 ↑q ↑p) f = …
      refine congrArg₂ (· + ·) ?_ (gc _ _ _ fun m => congrArg₂ (· - ·) ?_ (by rw [hi]; /-> m : Fin (gM c) × Fin 2  ⊢ … = O c (leg c ↑m.1 ↑m.2) ↑y * (sC c ↑m.1 * Cn c ↑m.1 ↑m.2 ↑q ↑p) -/ ring))
      --> ⊢ al c 0 * ys c ↑f * sc c 0 ↑y ↑p ↑q * YT0 c ↑f ↑y ↑p ↑q + al c 1 * ys c ↑f * sc c 1 ↑y ↑p ↑q * YT1 c ↑f ↑y ↑p ↑q = ∑ k, Yl c ↑f ↑k.1 ↑k.2 * th0 c ↑k.1 ↑y ↑p ↑q ↑k.2
      · rw [show YT0 c f y p q = _ from YT_eq ev c f.2 (T0 c y p q), show YT1 c f y p q = _ from YT_eq ev c f.2 (T1 c y p q), Fintype.sum_prod_type, Fin.sum_univ_two]
        --> ⊢ al c 0 * ys c ↑f * sc c 0 ↑y ↑p ↑q * ∑ k ∈ range nf, Yv c (↑f) k * sv (T0 c (↑y) (↑p) (↑q) k) 8388608 + al c 1 * ys c ↑f * sc c 1 ↑y ↑p ↑q * ∑ k ∈ range nf, Yv c (↑f) k * sv (T1 c (↑y) (↑p) (↑q) k) 8388608 = ∑ y_1, Yl c ↑f ↑(0, y_1).1 ↑(0, y_1).2 * th0 c ↑(0, y_1).1 ↑y ↑p ↑q ↑(0, y_1).2 + ∑ y_1, Yl c ↑f ↑(1, y_1).1 ↑(1, y_1).2 * th0 c ↑(1, y_1).1 ↑y ↑p ↑q ↑(1, y_1).2
        idot; sperm 0; simp only [Yl, Yr, th0, Fin.val_zero, Fin.val_one, if_true, one_ne_zero, if_false]; /-> x✝ : x✝¹ ∈ univ  ⊢ al c 0 * ys c ↑f * sc c 0 ↑y ↑p ↑q * (Yv c ↑f ↑x✝¹ * sv (T0 c ↑y ↑p ↑q ↑x✝¹) 8388608) + al c 1 * ys c ↑f * sc c 1 ↑y ↑p ↑q * (Yv c ↑f ↑x✝¹ * sv (T1 c ↑y ↑p ↑q ↑x✝¹) 8388608) = al c 0 * (ys c ↑f * Yv c ↑f ↑x✝¹) * (sc c 0 ↑y ↑p ↑q * sv (T0 c ↑y ↑p ↑q ↑x✝¹) 8388608) + al c 1 * (ys c ↑f * Yv c ↑f ↑x✝¹) * (sc c 1 ↑y ↑p ↑q * sv (T1 c ↑y ↑p ↑q ↑x✝¹) 8388608) -/ ring
      --> m : Fin (gM c) × Fin 2  ⊢ xx0 c ↑m.1 ↑m.2 ↑y ↑p ↑q = …
      · simp only [xx0, x4, xs, XX, hi]; idot; sperm 0; simp only [Cn]; /-> x✝ : x✝¹ ∈ univ  ⊢ (long) -/ ring
    --> ⊢ Ps fun x y => ∑ k, … * Lx c (↑k) (Sum.elim (fun x => ↑x) (fun x => nf + ↑x) y) - Matrix.fromBlocks (Matrix.of fun f g => Ep c ↑f ↑g + Rm c ↑f ↑g) (Matrix.of fun f p => 2 * uu c ↑f ↑p) 0 (Matrix.of fun p q => h1 c ↑p ↑q + hA c ↑p ↑q) x y
    case pL =>
      refine psd_Ps ((fx% hF 17) c hc) (Sum.elim (·.val) (nf + ·.val)) (by rintro (f | p) <;> simp; omega) ?_
      rintro (f | p) (g | q) <;> simp [sum_range]
  simpa only [G2, sum_range] using cluster Ψ (φ := Fin nf) (a := fun y : Fin (na c) => orb c y) ct (fun p q => by simp only [orb_ip hF (by omega : c < 6) p.2 q.2, Fin.ext_iff]) (fun f => FF c f)
    (fun f y => by simp only [O, Fb, FF, orb, gz, go, hc, if_true, ov_eq]; slin; sperm 0; /-> f : Fin nf;  y : Fin (na c);  x✝ : x✝¹ ∈ range nb  ⊢ fn c ↑f * (Ac c (↑y) x✝¹ * (ip (pr (fi c ↑f))) (pr (oB + x✝¹))) = Ac c (↑y) x✝¹ * (fn c ↑f * (ip (pr (fi c ↑f))) (pr (oB + x✝¹))) -/ ring)
    (fun f g => by simp only [St, Pc, FF, ov_eq, sum_range]; lin; ring) (UC_pos hF hc) ker
    (fun p => by simp only [UC, UW, Prod.fst_swap, Prod.snd_swap, norm_sub_rev p.2, add_comm (dot3 _ p.2)]) (UU_eq hF hc) (l := fun k => LF c k) fun k => by
      --> k : Fin nf
      --> ⊢ LF c ↑k = ∑ f, Lx c (↑k) (Sum.elim (fun x => ↑x) (fun x => nf + ↑x) (Sum.inl f)) • (FF c ↑f - ∑ y, O c ↑f ↑y • orb c ↑y) + ∑ y, Lx c (↑k) (Sum.elim (fun x => ↑x) (fun x => nf + ↑x) (Sum.inr y)) • orb c ↑y
      simp only [LF, Ly, sum_range, Sum.elim_inl, Sum.elim_inr, smul_sub, sub_smul, sum_sub_distrib, smul_sum, sum_smul, smul_smul]; rw [sum_comm]; /-> ⊢ ∑ i, Lx c ↑k ↑i • FF c ↑i + (∑ i, Lx c (↑k) (nf + ↑i) • orb c ↑i - ∑ y, ∑ x, (Lx c ↑k ↑y * O c ↑y ↑x) • orb c ↑x) = ∑ x, Lx c ↑k ↑x • FF c ↑x - ∑ x, ∑ x_1, (Lx c ↑k ↑x * O c ↑x ↑x_1) • orb c ↑x_1 + ∑ y, Lx c (↑k) (nf + ↑y) • orb c ↑y -/ abel
end S
end
noncomputable section
namespace S
open MeasureTheory Real Finset
open Numerics hiding gb kb co erf cs cpl WC TB JJ pd
def ch (p : ℕ) : H := pr (oB + p)
def XC (c : ℕ → ℝ) : H := ∑ p ∈ range nb, c p • ch p
def BB (i : ℕ) : H := ∑ j ∈ range (bl i), bo i j • PP (bs i + j)
lemma XC_mem (c) : XC c ∈ GS := GS.sum_mem fun _ _ => GS.smul_mem _ (pr_mem _)
lemma CP_eq (a b) : CP a b = cf (PP a) (PP b) := by
  unfold CP CL; split_ifs
  --> h✝ : b ≤ a  ⊢ CF a b = (cf (PP a)) (PP b)
  exacts [CF_eq _ _, (CF_eq _ _).trans (cf_cm _ _), by omega]
lemma TB_eq (i a) : Numerics.TB i a = cf (BB i) (PP a) := by simp only [Numerics.TB, BB, CP_eq]; /-> ⊢ ∑ x ∈ range (bl i), bo i x * (cf (PP (bs i + x))) (PP a) = (cf (∑ j ∈ range (bl i), bo i j • PP (bs i + j))) (PP a) -/ lin
lemma SB_eq (i q) : SB i q = ip (BB i) (ch q) := by simp only [SB, SP, BB, SF_eq, ch]; /-> ⊢ ∑ x ∈ range (bl i), bo i x * (ip (PP (bs i + x))) (pr (oB + q)) = (ip (∑ j ∈ range (bl i), bo i j • PP (bs i + j))) (pr (oB + q)) -/ lin
lemma Sg_eq (p q) : Sg 0 p q = ip (ch p) (ch q) := ov_eq _ _
lemma PP_ch (hF : Facts) {p} (h : p < nb) : PP (nb + (oB + p)) = ch p := PP_pr hF (by have := (fx% hF 18).2.2.2.2.1; /-> this : oB + nb ≤ npr  ⊢ oB + p < npr -/ omega)
lemma BB_V (hF : Facts) {p} (h : p < nb) : BB p = ∑ t ∈ range (15 * nj), ((1 - drop p t) * lad 0 t) • mul (pr t) (ch p) := by
  obtain ⟨a, b, c⟩ := (fx% hF 18).2.2.2.2.2.2 p h
  --> a : isc p = 1;  b : cb p = oB + p;  c : ∀ j < cnt p, tl p j < 15 * nj ∧ cco p j = lad 0 (tl p j)
  simp only [BB, bl, bo, bs, h, h.not_ge, false_and, if_true, if_false, sum_range_one, one_smul, add_zero, PP_col a, b, drop, sub_sub_cancel, sum_mul, sum_smul]
  --> ⊢ ∑ x ∈ range (cnt p), cco p x • (mul (pr (tl p x))) (pr (oB + p)) = ∑ x ∈ range (15 * nj), ∑ i ∈ range (cnt p), ((if tl p i = x then 1 else 0) * lad 0 x) • (mul (pr x)) (ch p)
  rw [sum_comm]; refine sum_congr rfl fun j hj => ?_
  --> j : ℕ;  hj : j ∈ range (cnt p)
  --> ⊢ cco p j • (mul (pr (tl p j))) (pr (oB + p)) = ∑ x ∈ range (15 * nj), ((if tl p j = x then 1 else 0) * lad 0 x) • (mul (pr x)) (ch p)
  simp [c j (mem_range.1 hj), ch]
lemma BB_S (hF : Facts) {s} (h : s < ns) : BB (nb + (5 * nf + s)) = sw s • pr s := by
  rw [← PP_pr hF (h.trans_le (fx% hF 18).2.2.2.1)]; /-> ⊢ BB (nb + (5 * nf + s)) = sw s • PP (nb + s) -/ simp [BB, bl, bo, bs, show nb + (5 * nf + s) - 5 * nf = nb + s by omega]
lemma BB_F (hF : Facts) {c k} (hc : c < 5) (hk : k < nf) : BB (nb + (c * nf + k)) = ∑ f ∈ range nf, Lx c k f • FF c f := by
  have a := ix_lt hc hk
  --> a : c * nf + k < 5 * nf
  simp only [BB, bl, bo, bs, Nat.add_sub_cancel_left, ix_div _ hk, ix_mod _ hk, Nat.le_add_right, (Nat.le_add_right _ _).not_gt, Nat.add_lt_add_iff_left, a, and_self, if_true, if_false]
  --> ⊢ ∑ x ∈ range (k + 1), (Ld c k x * fn c x) • PP (nb + fi c 0 + x) = ∑ f ∈ range nf, Lx c k f • FF c f
  refine sum_subset_zero_on_sdiff (range_subset_range.2 hk) (fun f h => ?_) fun f h => ?_ <;> simp only [mem_sdiff, mem_range] at h
  --> f : ℕ;  h : f < nf ∧ ¬f < k + 1  ⊢ Lx c k f • FF c f = 0
  · rw [Lx, if_pos (by omega), zero_smul]
  --> f : ℕ;  h : f < k + 1  ⊢ (Ld c k f * fn c f) • PP (nb + fi c 0 + f) = Lx c k f • FF c f
  have := ix_lt hc (by omega : f < nf); have := (fx% hF 18).2.2.2.2.2.1
  --> this✝ : c * nf + f < 5 * nf;  this : oF + 5 * nf ≤ npr
  rw [Lx, if_neg (by omega), add_assoc, PP_pr hF (by unfold fi; omega), mul_smul]; /-> ⊢ Ld c k f • fn c f • pr (fi c 0 + f) = Ld c k f • FF c f -/ rfl
def vH (y : Space) : ℝ := ∑ A ∈ range 15, ∑ j ∈ range 3, hq A j * co (exp (hl A j) + ue) (‖y - pt% (RN A)‖ ^ 2)
def vZ (y : Space) : ℝ := ∑ A ∈ range 15, ZN A * co u0 (‖y - pt% (RN A)‖ ^ 2)
def vv (y : Space) : ℝ := vH y - vZ y
lemma hu_pos (A j) : 0 < exp (hl A j) + ue := add_pos (exp_pos _) ue_pos
lemma vH_pot : Pot vH := .sum fun _ _ => .sum fun _ _ => (Pot.co (hu_pos _ _) _).smul _
lemma vZ_pot : Pot vZ := .sum fun _ _ => (Pot.co u0_pos _).smul _
lemma vv_pot : Pot vv := vH_pot.sub vZ_pot
lemma int_sum {n} {v : ℕ → Space → ℝ} (h : ∀ i, Pot (v i)) (c : ℕ → ℝ) (f : H) : ∫ y, (∑ i ∈ range n, c i * v i y) * f y = ∑ i ∈ range n, c i * ∫ y, v i y * f y := by
  simp only [sum_mul, mul_assoc]; rw [integral_finset_sum _ fun i _ => ((h i).int f).const_mul _]; /-> ⊢ ∑ i ∈ range n, ∫ (a : Space), c i * (v i a * f a) = ∑ i ∈ range n, c i * ∫ (y : Space), v i y * f y -/ simp only [integral_const_mul]
lemma pot_vv (f) : pot vv f = pot vH f - ∑ A ∈ range 15, ZN A * ∫ y, co u0 (‖y - pt% (RN A)‖ ^ 2) * f y := by
  simp only [pot_ap vv_pot, pot_ap vH_pot, vv, sub_mul]; rw [integral_sub (vH_pot.int f) (vZ_pot.int f), ← int_sum fun _ => .co u0_pos _]; /-> ⊢ (∫ (a : Space), vH a * f a) - ∫ (a : Space), vZ a * f a = (∫ (x : Space), vH x * f x) - ∫ (y : Space), (∑ i ∈ range 15, ZN i * co u0 (‖y - P3 (RN i 0) (RN i 1) (RN i 2)‖ ^ 2)) * f y -/ rfl
lemma pot_vH (f) : pot vH f = ∑ A ∈ range 15, ∑ j ∈ range 3, hq A j * ∫ y, co (exp (hl A j) + ue) (‖y - pt% (RN A)‖ ^ 2) * f y := by
  simp only [pot_ap vH_pot, vH, sum_mul (range 15)]; rw [integral_finset_sum _ fun _ _ => (Pot.sum fun _ _ => (Pot.co (hu_pos _ _) _).smul _).int f]
  --> ⊢ ∑ i ∈ range 15, ∫ (a : Space), (∑ i_1 ∈ range 3, hq i i_1 * co (rexp (hl i i_1) + ue) (‖a - P3 (RN i 0) (RN i 1) (RN i 2)‖ ^ 2)) * f a = …
  exact srange fun A _ => int_sum (fun _ => .co (hu_pos _ _) _) _ _
lemma Am_eq (p q) : Am p q = (th - gam * tau ^ 2) * ke (ch p) (ch q) + (kap - 15 * c1) * ip (ch p) (ch q) + pot vv (mul (ch p) (ch q))
    - ∑ t ∈ range (15 * nj), (lad 1 t + lad 0 t / dlt * drop p t * drop q t) * ip (pr t) (mul (ch p) (ch q)) := by
  have w := wu_pos (oB + p) (oB + q)
  --> w : 0 < wu (oB + p) (oB + q)
  simp only [ch, ← ov_eq, ← kn_eq, pr_mul, map_smul, smul_eq_mul, mul_left_comm _ (ov _ _), ← mul_sum]
  simp only [Am, pot_vv, pot_vH, conv_co w u0_pos, conv_co w (hu_pos _ _), n2_eq, Nco (add_pos w u0_pos), Nco (add_pos w (hu_pos _ _)), Ngb, pr, ip_g (pu_pos _) w, sum_sub_distrib]; ring
lemma Em_surj (hF : Facts) (z : ℕ → ℝ) : ∃ c : ℕ → ℝ, ∀ p < nb, z p = ∑ q ∈ range nb, Em p q * c q := by
  let A : Matrix (Fin nb) (Fin nb) ℝ := .of fun i j => ∑ k ∈ range nb, Em i k * Ei k j
  have : Function.Injective A.mulVecLin := (injective_iff_map_eq_zero _).2 fun x h => by
    --> x : Fin nb → ℝ;  h : A.mulVecLin x = 0  ⊢ x = 0
    have := (psd_Ps (fx% hF 19) Fin.val Fin.is_lt (B := fun i j => A i j - if i = j then 0.5 else 0) fun i j => by simp [A, Fin.ext_iff]).nn x
    --> this : 0 ≤ ∑ i, ∑ j, (A i j - if i = j then 0.5 else 0) * (x i * x j)
    have e : ∀ i, ∑ j, A i j * (x i * x j) = 0 := fun i => by simp only [mul_left_comm _ (x i), ← mul_sum]; /-> i : Fin nb  ⊢ x i * ∑ i_1, A i i_1 * x i_1 = 0 -/ exact mul_eq_zero_of_right _ (congrFun h i)
    simp only [sub_mul, sum_sub_distrib, e, ite_mul, zero_mul, sum_ite_eq, mem_univ, if_true, sum_const_zero, ← mul_sum] at this
    --> this : 0 ≤ 0 - 0.5 * ∑ i, x i * x i
    exact dotProduct_self_eq_zero.1 (le_antisymm (by unfold dotProduct; linarith) (sum_nonneg fun _ _ => mul_self_nonneg _))
  obtain ⟨x, h⟩ := LinearMap.surjective_of_injective this fun i => z i
  --> x : Fin nb → ℝ;  h : A.mulVecLin x = fun i => z ↑i
  refine ⟨fun q => ∑ j : Fin nb, Ei q j * x j, fun p hp => (congrFun h ⟨p, hp⟩).symm.trans ?_⟩
  --> p : ℕ;  hp : p < nb
  --> ⊢ A.mulVecLin x ⟨p, hp⟩ = ∑ q ∈ range nb, Em p q * (fun q => ∑ j, Ei q ↑j * x j) q
  simp only [Matrix.mulVecLin_apply, Matrix.mulVec, dotProduct, A, Matrix.of_apply, sum_mul, mul_sum]; sperm 1 0; /-> x✝² : x✝³ ∈ range nb;  x✝¹ : Fin nb;  x✝ : x✝¹ ∈ univ  ⊢ Em p x✝³ * Ei x✝³ ↑x✝¹ * x x✝¹ = Em p x✝³ * (Ei x✝³ ↑x✝¹ * x x✝¹) -/ ring
lemma YG_eq (i j) : YG i j = ∑ k ∈ range nb, (YY i k * YY j k - (Ye i k * (if j < nb then 0 else 2 * YY j k - Ye j k) + (if i < nb then 0 else 2 * YY i k - Ye i k) * Ye j k) / 2) := by
  unfold YG Ye; by_cases a : i < nb
  --> a : i < nb  ⊢ (long)
  · simp [a]
  --> a : ¬i < nb  ⊢ (long)
  by_cases b : j < nb
  --> b : j < nb  ⊢ (long)
  · simp [b]
  --> b : ¬j < nb  ⊢ (long)
  simp only [a, b, or_self, if_false]; simp only [dn_sum, sum_div, ← sum_add_distrib]; refine srange fun k _ => ?_
  --> k : ℕ;  x✝ : k < nb  ⊢ (long)
  simp (disch := norm_num) only [qq_eq]; push_cast; ring
lemma YG_le (x : ℕ → ℝ) : ∑ i ∈ range nB, ∑ j ∈ range nB, x i * (YG i j * x j) ≤
    ∑ k ∈ range nb, (∑ i ∈ range nB, x i * YY i k) * (∑ i ∈ range nB, x i * YY i k) + YE * ∑ k ∈ range (5 * nf + ns), x (nb + k) ^ 2 := by
  have c : ∀ f : ℕ → ℝ, (∀ i < nb, f i = 0) → (∑ i ∈ range nB, x i * f i) ^ 2 ≤ (∑ i ∈ range nB, f i ^ 2) * ∑ k ∈ range (5 * nf + ns), x (nb + k) ^ 2 := fun f h => by
    --> f : ℕ → ℝ;  h : ∀ i < nb, f i = 0
    --> ⊢ (∑ i ∈ range nB, x i * f i) ^ 2 ≤ (∑ i ∈ range nB, f i ^ 2) * ∑ k ∈ range (5 * nf + ns), x (nb + k) ^ 2
    rw [nB, sum_range_add _ nb, sum_range_add _ nb, sum_eq_zero (s := range nb) fun i k => by simp [h i (mem_range.1 k)], sum_eq_zero (s := range nb) fun i k => by simp [h i (mem_range.1 k)],
      zero_add, zero_add]; /-> ⊢ (∑ x_1 ∈ range (5 * nf + ns), x (nb + x_1) * f (nb + x_1)) ^ 2 ≤ (∑ x ∈ range (5 * nf + ns), f (nb + x) ^ 2) * … -/ exact (sum_mul_sq_le_sq_mul_sq _ _ _).trans_eq (mul_comm _ _)
  generalize ∑ k ∈ range (5 * nf + ns), x (nb + k) ^ 2 = X at c
  --> X : ℝ
  --> c : ∀ (f : ℕ → ℝ), (∀ i < nb, f i = 0) → (∑ i ∈ range nB, x i * f i) ^ 2 ≤ (∑ i ∈ range nB, f i ^ 2) * X
  --> ⊢ … ≤ … + YE * X
  trans ∑ k ∈ range nb, ((∑ i ∈ range nB, x i * YY i k) * (∑ i ∈ range nB, x i * YY i k) - ((∑ i ∈ range nB, x i * Ye i k) * (∑ i ∈ range nB, x i * if i < nb then 0 else 2 * YY i k - Ye i k)
    + (∑ i ∈ range nB, x i * if i < nb then 0 else 2 * YY i k - Ye i k) * ∑ i ∈ range nB, x i * Ye i k) / 2)
  --> ⊢ … ≤ ∑ k ∈ range nb, (… - (((∑ i ∈ range nB, x i * Ye i k) * ∑ i ∈ range nB, x i * if i < nb then 0 else 2 * YY i k - Ye i k) + (∑ i ∈ range nB, x i * if i < nb then 0 else 2 * YY i k - Ye i k) * ∑ i ∈ range nB, x i * Ye i k) / 2)
  · apply le_of_eq; simp only [sum_mul_sum]; simp only [YG_eq, ← sum_add_distrib, sum_div, ← sum_sub_distrib, sum_mul, mul_sum]; sperm 2 0 0; ring
  --> ⊢ ∑ k ∈ range nb, (… - (((∑ i ∈ range nB, x i * Ye i k) * ∑ i ∈ range nB, x i * if i < nb then 0 else 2 * YY i k - Ye i k) + (∑ i ∈ range nB, x i * if i < nb then 0 else 2 * YY i k - Ye i k) * ∑ i ∈ range nB, x i * Ye i k) / 2) ≤ ∑ k ∈ range nb, (∑ i ∈ range nB, x i * YY i k) * ∑ i ∈ range nB, x i * YY i k + YE * X
  rw [YE, sum_comm (s := range nB), sum_comm (s := range nB), sum_mul (range nb), sum_div (range nb), ← sum_add_distrib, sum_mul (range nb), ← sum_add_distrib]; refine sum_le_sum fun k _ => ?_
  --> k : ℕ;  x✝ : k ∈ range nb
  --> ⊢ … - … ≤ … + ((∑ x ∈ range nB, Ye x k ^ 2) * 100000000000 + (∑ x ∈ range nB, (if x < nb then 0 else 2 * YY x k - Ye x k) ^ 2) / 400000000000) * X
  linarith [c (fun i => Ye i k) fun i h => if_pos h, c (fun i => if i < nb then 0 else 2 * YY i k - Ye i k) fun i h => if_pos h,
    sq_nonneg (200000000000 * (∑ i ∈ range nB, x i * Ye i k) + ∑ i ∈ range nB, x i * if i < nb then 0 else 2 * YY i k - Ye i k)]
set_option maxHeartbeats 1000000 in
lemma one_body (hF : Facts) (φ : H) (c : ℕ → ℝ) (hc : ∀ p < nb, ip φ (ch p) = ∑ q ∈ range nb, Em p q * c q) :
    ∑ k ∈ range (5 * nf), (ip (φ - XC c) (BB (nb + k)) + ∑ q ∈ range nb, Numerics.JJ k q * c q) ^ 2
      ≤ th * ke φ φ + pot vv (mul φ φ) + kap * ip φ φ + ∑ p ∈ range nb, ∑ q ∈ range nb, c p * Hc p q * c q := by
  obtain ⟨g0, d0, -⟩ := fx% hF 18
  --> g0 : 0 < gam;  d0 : 0 < dlt
  obtain ⟨r, rfl⟩ : ∃ r, φ = XC c + r := ⟨φ - XC c, by abel⟩
  --> ⊢ ∑ k ∈ range (5 * nf), ((ip (XC c + r - XC c)) (BB (nb + k)) + …) ^ 2 ≤ th * (ke (XC c + r)) (XC c + r) + (pot vv) ((mul (XC c + r)) (XC c + r)) + kap * (ip (XC c + r)) (XC c + r) + …
  obtain ⟨w, hw⟩ : ∃ w : ℕ → ℝ, ∀ k, ip r (BB (nb + k)) + ∑ q ∈ range nb, Numerics.JJ k q * c q = w k := ⟨_, fun _ => rfl⟩
  obtain ⟨x, x1, x2⟩ : ∃ x : ℕ → ℝ, (∀ i < nb, x i = c i) ∧ ∀ k, x (nb + k) = w k := ⟨fun i => if i < nb then c i else w (i - nb), fun i h => if_pos h, by simp⟩
  obtain ⟨b, hb⟩ : ∃ b, b = ∑ i ∈ range nB, x i • BB i := ⟨_, rfl⟩
  obtain ⟨y, hy⟩ : ∃ y : ℕ → ℝ, ∀ j, y j = ∑ i ∈ range nB, x i * YY i j := ⟨_, fun _ => rfl⟩
  obtain ⟨e, he⟩ : ∃ e, e = ∑ j ∈ range nb, y j • XC (Ym j) := ⟨_, rfl⟩
  simp only [add_sub_cancel_left, hw]
  --> ⊢ ∑ x ∈ range (5 * nf), w x ^ 2 ≤ …
  have rp : ∀ p < nb, ip r (ch p) = ∑ q ∈ range nb, (Em p q - Sg 0 q p) * c q := fun p h => by
    --> p : ℕ;  h : p < nb  ⊢ (ip r) (ch p) = ∑ q ∈ range nb, (Em p q - Sg 0 q p) * c q
    simp only [sub_mul, sum_sub_distrib, ← hc p h, Sg_eq, XC]; lin; simp only [mul_comm (c _)]; /-> ⊢ (ip r) (ch p) = ∑ x ∈ range nb, (ip (ch x)) (ch p) * c x + (ip r) (ch p) - ∑ x ∈ range nb, (ip (ch x)) (ch p) * c x -/ ring
  have e1 : ∀ p < nb, ∑ i ∈ range nB, x i * YP i p = (ip r + tau • ip (XC c) - kk • cf b) (ch p) := fun p h => by
    --> p : ℕ;  h : p < nb  ⊢ ∑ i ∈ range nB, x i * YP i p = (ip r + tau • ip (XC c) - kk • cf b) (ch p)
    simp only [YP, TB_eq, PP_ch hF h, mul_sub, sum_sub_distrib]; lin; refine congrArg₂ (· - ·) ?_ ?_
    --> ⊢ (∑ x_1 ∈ range nB, x x_1 * if x_1 < nb then Em p x_1 + (tau - 1) * Sg 0 x_1 p else 0) = (ip r) (ch p) + tau * (ip (XC c)) (ch p)
    · rw [nB, sum_range_add, rp p h, XC]; simp only [(Nat.le_add_right _ _).not_gt, if_false, mul_zero, sum_const_zero, add_zero]; slin
      --> ⊢ (∑ x_1 ∈ range nb, …) = ∑ q ∈ range nb, (Em p q - Sg 0 q p) * c q + ∑ i ∈ range nb, tau * (c i * (ip (ch i)) (ch p))
      rw [← sum_add_distrib]; refine srange fun i hi => ?_
      --> i : ℕ;  hi : i < nb
      --> ⊢ (x i * if i < nb then Em p i + (tau - 1) * Sg 0 i p else 0) = (Em p i - Sg 0 i p) * c i + tau * (c i * (ip (ch i)) (ch p))
      rw [x1 i hi, if_pos hi, Sg_eq]; /-> ⊢ c i * (Em p i + (tau - 1) * (ip (ch i)) (ch p)) = (Em p i - (ip (ch i)) (ch p)) * c i + tau * (c i * (ip (ch i)) (ch p)) -/ ring
    --> ⊢ ∑ x_1 ∈ range nB, x x_1 * (kk * (cf (BB x_1)) (ch p)) = kk * (cf b) (ch p)
    · rw [hb]; slin; sperm 0; /-> x✝ : x✝¹ ∈ range nB  ⊢ x x✝¹ * (kk * (cf (BB x✝¹)) (ch p)) = kk * (x x✝¹ * (cf (BB x✝¹)) (ch p)) -/ ring
  have e2 : ip r e + tau * ip (XC c) e - kk * cf b e = ∑ j ∈ range nb, y j * y j := by
    change (ip r + tau • ip (XC c) - kk • cf b) e = _
    --> ⊢ (ip r + tau • ip (XC c) - kk • cf b) e = ∑ j ∈ range nb, y j * y j
    generalize ip r + tau • ip (XC c) - kk • cf b = L at e1
    --> L : H →ₗ[ℝ] ℝ;  e1 : ∀ p < nb, ∑ i ∈ range nB, x i * YP i p = L (ch p)
    --> ⊢ L e = ∑ j ∈ range nb, y j * y j
    rw [he, map_sum]; refine srange fun j _ => ?_
    --> j : ℕ;  x✝ : j < nb  ⊢ L (y j • XC (Ym j)) = y j * y j
    rw [map_smul, smul_eq_mul]; congr 1; simp only [hy, YY, XC]; slin; rw [sum_comm]; refine srange fun p h => ?_
    --> p : ℕ;  h : p < nb  ⊢ Ym j p * L (ch p) = ∑ x_1 ∈ range nB, x x_1 * (Ym j p * YP x_1 p)
    rw [← e1 p h, mul_sum]; sperm 0; /-> x✝ : x✝¹ ∈ range nB  ⊢ Ym j p * (x x✝¹ * YP x✝¹ p) = x x✝¹ * (Ym j p * YP x✝¹ p) -/ ring
  have e3 : kk * cf e e ≤ ∑ j ∈ range nb, y j * y j := by
    have := (fx% hF 20) y
    simp only [mul_sub, sub_mul, sum_sub_distrib, sub_nonneg] at this
    --> this : ∑ x ∈ range nb, ∑ x_1 ∈ range nb, y x * (kk * ∑ q ∈ range nb, Ym x_1 q * YD x q) * y x_1 ≤ ∑ x ∈ range nb, ∑ x_1 ∈ range nb, (y x * if x = x_1 then 1 else 0) * y x_1
    refine (Eq.trans_le ?_ this).trans_eq (srange fun i h => by simp [h])
    --> ⊢ kk * (cf e) e = ∑ x ∈ range nb, ∑ x_1 ∈ range nb, y x * (kk * ∑ q ∈ range nb, Ym x_1 q * YD x q) * y x_1
    have : ∀ i j, ∑ q ∈ range nb, Ym j q * YD i q = cf (XC (Ym i)) (XC (Ym j)) := fun i j => by
      --> i j : ℕ  ⊢ ∑ q ∈ range nb, Ym j q * YD i q = (cf (XC (Ym i))) (XC (Ym j))
      simp only [XC, YD]; slin; /-> ⊢ ∑ x ∈ range nb, ∑ i_1 ∈ range nb, Ym j x * (Ym i i_1 * CP (nb + (oB + i_1)) (nb + (oB + x))) = ∑ x ∈ range nb, ∑ i_1 ∈ range nb, Ym j x * (Ym i i_1 * (cf (ch i_1)) (ch x)) -/ exact srange fun q h => srange fun p k => by rw [CP_eq, PP_ch hF h, PP_ch hF k]
    simp only [this, he]; slin; sperm 1 0; /-> x✝³ : ℕ;  x✝² : x✝³ ∈ range nb;  x✝¹ : ℕ;  x✝ : x✝¹ ∈ range nb  ⊢ kk * (y x✝¹ * (y x✝³ * (cf (XC (Ym x✝³))) (XC (Ym x✝¹)))) = y x✝³ * (kk * (cf (XC (Ym x✝³))) (XC (Ym x✝¹))) * y x✝¹ -/ ring
  have e4 : 0 ≤ ∑ i ∈ range nB, x i * ∑ q ∈ range nb, Non i q * c q + (1 - YE) * ∑ k ∈ range (5 * nf + ns), w k ^ 2 + (∑ i ∈ range nB, ∑ j ∈ range nB, x i * (YG i j * x j) - kk * cf b b) := by
    refine ((fx% hF 21) x).trans_eq ?_
    --> ⊢ ∑ i ∈ range nB, ∑ j ∈ range nB, x i * (fun i j => (if j < nb then Non i j else if i = j then 1 - YE else 0) + if i < j then 0 else tri i j * (YG i j - kk * ∑ k ∈ range (bl i), bo i k * Numerics.TB j (bs i + k))) i j * x j = …
    simp only [tri_if, mul_add, add_mul, sum_add_distrib]; refine congrArg₂ (· + ·) ?_ ?_
    --> ⊢ ∑ x_1 ∈ range nB, ∑ x_2 ∈ range nB, (x x_1 * if x_2 < nb then Non x_1 x_2 else if x_1 = x_2 then 1 - YE else 0) * x x_2 = …
    · rw [sum_comm]; conv_lhs => rw [show range nB = range (nb + (5 * nf + ns)) from rfl, sum_range_add]
      --> ⊢ ∑ x_1 ∈ range nb, ∑ x_2 ∈ range (nb + (5 * nf + ns)), (x x_2 * if x_1 < nb then Non x_2 x_1 else if x_2 = x_1 then 1 - YE else 0) * x x_1 + ∑ x_1 ∈ range (5 * nf + ns), ∑ x_2 ∈ range (nb + (5 * nf + ns)), (x x_2 * if nb + x_1 < nb then Non x_2 (nb + x_1) else if x_2 = nb + x_1 then 1 - YE else 0) * x (nb + x_1) = …
      rw [mul_sum]; refine congrArg₂ (· + ·) ?_ (srange fun k h => by simp [h, x2]; /-> k : ℕ;  h : k < 5 * nf + ns  ⊢ w k * (1 - YE) * w k = (1 - YE) * w k ^ 2 -/ ring)
      --> ⊢ ∑ x_1 ∈ range nb, ∑ x_2 ∈ range (nb + (5 * nf + ns)), (x x_2 * if x_1 < nb then Non x_2 x_1 else if x_2 = x_1 then 1 - YE else 0) * x x_1 = ∑ i ∈ range nB, x i * ∑ q ∈ range nb, Non i q * c q
      simp only [mul_sum]; rw [sum_comm]; /-> ⊢ ∑ y ∈ range (nb + (5 * nf + ns)), ∑ x_1 ∈ range nb, (x y * if x_1 < nb then Non y x_1 else if y = x_1 then 1 - YE else 0) * x x_1 = ∑ x_1 ∈ range nB, ∑ i ∈ range nb, x x_1 * (Non x_1 i * c i) -/ exact srange fun i _ => srange fun q h => by rw [if_pos h, x1 q h, mul_assoc]
    --> ⊢ ∑ x_1 ∈ range nB, ∑ x_2 ∈ range nB, x x_1 * (tri x_1 x_2 * (YG x_1 x_2 - kk * ∑ k ∈ range (bl x_1), bo x_1 k * Numerics.TB x_2 (bs x_1 + k))) * x x_2 = … - kk * (cf b) b
    have : ∀ i j, ∑ k ∈ range (bl i), bo i k * Numerics.TB j (bs i + k) = cf (BB j) (BB i) := fun i j => by simp only [TB_eq, BB.eq_1 i]; /-> i j : ℕ  ⊢ ∑ x ∈ range (bl i), bo i x * (cf (BB j)) (PP (bs i + x)) = (cf (BB j)) (∑ j ∈ range (bl i), bo i j • PP (bs i + j)) -/ lin
    simp only [this, mul_left_comm _ (tri _ _), mul_assoc]
    --> ⊢ ∑ x_1 ∈ range nB, ∑ x_2 ∈ range nB, tri x_1 x_2 * (x x_1 * ((YG x_1 x_2 - kk * (cf (BB x_2)) (BB x_1)) * x x_2)) = …
    rw [tri_sum _ fun i j => by rw [cf_cm (BB i), show YG j i = YG i j by rw [YG_eq, YG_eq]; sperm 0; ring]; /-> i j : ℕ  ⊢ x i * ((YG i j - kk * (cf (BB j)) (BB i)) * x j) = x j * ((YG i j - kk * (cf (BB j)) (BB i)) * x i) -/ ring]
    --> ⊢ ∑ i ∈ range nB, ∑ j ∈ range nB, x i * ((YG i j - kk * (cf (BB j)) (BB i)) * x j) = …
    simp only [mul_sub, sub_mul, sum_sub_distrib, hb]; slin; refine congrArg₂ (· - ·) rfl ?_; sperm 0 0; /-> x✝³ : ℕ;  x✝² : x✝³ ∈ range nB;  x✝¹ : ℕ;  x✝ : x✝¹ ∈ range nB  ⊢ x x✝³ * (kk * (cf (BB x✝¹)) (BB x✝³) * x x✝¹) = kk * (x x✝³ * (x x✝¹ * (cf (BB x✝¹)) (BB x✝³))) -/ ring
  have e9 := YG_le x; simp only [← hy, x2] at e9
  --> e9 : ∑ i ∈ range nB, ∑ j ∈ range nB, x i * (YG i j * x j) ≤ ∑ x ∈ range nb, y x * y x + YE * ∑ x ∈ range (5 * nf + ns), w x ^ 2
  have e5 : ∑ i ∈ range nB, x i * ∑ q ∈ range nb, Non i q * c q = 2 * tau * ip (XC c) b + (∑ p ∈ range nb, ∑ q ∈ range nb, tri p q * (c p * c q * Am p q)
      + ∑ p ∈ range nb, ∑ q ∈ range nb, c p * Hc p q * c q + 2 * kap * ip r (XC c) + -2 * ∑ k ∈ range (5 * nf + ns), (w k ^ 2 - w k * ip r (BB (nb + k)))) := by
    conv_lhs => simp only [Non, add_mul, sum_add_distrib, mul_add]
    --> ⊢ ∑ x_1 ∈ range nB, x x_1 * ∑ x ∈ range nb, 2 * tau * SB x_1 x * c x + ∑ x_1 ∈ range nB, x x_1 * ∑ x ∈ range nb, (if x_1 < nb then (if x_1 < x then 0 else tri x_1 x * Am x_1 x) + Hc x_1 x + 2 * kap * (Em x_1 x - Sg 0 x x_1) else -2 * Numerics.JJ (x_1 - nb) x) * c x = …
    refine congrArg₂ (· + ·) ?_ ?_
    --> ⊢ ∑ x_1 ∈ range nB, x x_1 * ∑ x ∈ range nb, 2 * tau * SB x_1 x * c x = 2 * tau * (ip (XC c)) b
    · rw [ip_cm]; simp only [hb, XC, SB_eq]; slin; sperm 1 0; /-> x✝³ : ℕ;  x✝² : x✝³ ∈ range nb;  x✝¹ : ℕ;  x✝ : x✝¹ ∈ range nB  ⊢ x x✝¹ * (2 * tau * (ip (BB x✝¹)) (ch x✝³) * c x✝³) = 2 * tau * (c x✝³ * (x x✝¹ * (ip (BB x✝¹)) (ch x✝³))) -/ ring
    --> ⊢ ∑ x_1 ∈ range nB, x x_1 * ∑ x ∈ range nb, (if x_1 < nb then (if x_1 < x then 0 else tri x_1 x * Am x_1 x) + Hc x_1 x + 2 * kap * (Em x_1 x - Sg 0 x x_1) else -2 * Numerics.JJ (x_1 - nb) x) * c x = ∑ p ∈ range nb, ∑ q ∈ range nb, tri p q * (c p * c q * Am p q) + ∑ p ∈ range nb, ∑ q ∈ range nb, c p * Hc p q * c q + 2 * kap * (ip r) (XC c) + -2 * ∑ k ∈ range (5 * nf + ns), (w k ^ 2 - w k * (ip r) (BB (nb + k)))
    rw [nB, sum_range_add]; refine congrArg₂ (· + ·) ?_ ?_
    --> ⊢ ∑ x_1 ∈ range nb, … = …
    · rw [XC, map_sum, mul_sum, ← sum_add_distrib, ← sum_add_distrib]; refine srange fun p h => ?_
      --> p : ℕ;  h : p < nb
      --> ⊢ x p * ∑ x ∈ range nb, (if p < nb then (if p < x then 0 else tri p x * Am p x) + Hc p x + 2 * kap * (Em p x - Sg 0 x p) else -2 * Numerics.JJ (p - nb) x) * c x = … + ∑ q ∈ range nb, c p * Hc p q * c q + 2 * kap * (ip r) (c p • ch p)
      simp only [h, if_true, tri_if, map_smul, rp p h, x1 p h, smul_eq_mul, mul_sum, ← sum_add_distrib]; sperm 0; /-> x✝ : x✝¹ ∈ range nb  ⊢ c p * ((tri p x✝¹ * Am p x✝¹ + Hc p x✝¹ + 2 * kap * (Em p x✝¹ - Sg 0 x✝¹ p)) * c x✝¹) = tri p x✝¹ * (c p * c x✝¹ * Am p x✝¹) + c p * Hc p x✝¹ * c x✝¹ + 2 * kap * (c p * ((Em p x✝¹ - Sg 0 x✝¹ p) * c x✝¹)) -/ ring
    --> ⊢ ∑ x_1 ∈ range (5 * nf + ns), x (nb + x_1) * ∑ x ∈ range nb, (if nb + x_1 < nb then (if nb + x_1 < x then 0 else tri (nb + x_1) x * Am (nb + x_1) x) + Hc (nb + x_1) x + 2 * kap * (Em (nb + x_1) x - Sg 0 x (nb + x_1)) else -2 * Numerics.JJ (nb + x_1 - nb) x) * c x = …
    · rw [mul_sum]; refine srange fun k _ => ?_
      --> k : ℕ;  x✝ : k < 5 * nf + ns
      --> ⊢ x (nb + k) * ∑ x ∈ range nb, (if nb + k < nb then (if nb + k < x then 0 else tri (nb + k) x * Am (nb + k) x) + Hc (nb + k) x + 2 * kap * (Em (nb + k) x - Sg 0 x (nb + k)) else -2 * Numerics.JJ (nb + k - nb) x) * c x = -2 * …
      simp only [(Nat.le_add_right _ _).not_gt, if_false, Nat.add_sub_cancel_left, x2, mul_assoc, ← mul_sum, ← hw]; /-> ⊢ ((ip r) (BB (nb + k)) + ∑ q ∈ range nb, Numerics.JJ k q * c q) * (-2 * ∑ i ∈ range nb, Numerics.JJ k i * c i) = -2 * (((ip r) (BB (nb + k)) + ∑ q ∈ range nb, Numerics.JJ k q * c q) ^ 2 - ((ip r) (BB (nb + k)) + ∑ q ∈ range nb, Numerics.JJ k q * c q) * (ip r) (BB (nb + k))) -/ ring
  have e6 : ∑ p ∈ range nb, ∑ q ∈ range nb, tri p q * (c p * c q * Am p q) = (th - gam * tau ^ 2) * ke (XC c) (XC c) + (kap - 15 * c1) * ip (XC c) (XC c) + pot vv (mul (XC c) (XC c))
      - (ip (∑ t ∈ range (15 * nj), lad 1 t • pr t) (mul (XC c) (XC c)) + ∑ t ∈ range (15 * nj), lad 0 t / dlt * ip (pr t) (mul (XC fun p => c p * drop p t) (XC fun p => c p * drop p t))) := by
    rw [tri_sum _ fun p q => by simp only [Am_eq, ke_cm (ch q), ip_cm (ch q), mul_cm (ch q), mul_comm (c q), mul_right_comm _ (drop q _)]]
    --> ⊢ ∑ i ∈ range nb, ∑ j ∈ range nb, c i * c j * Am i j = …
    simp only [Am_eq, mul_add (c _ * c _), mul_sub (c _ * c _), sum_add_distrib, sum_sub_distrib, XC]; slin
    refine congrArg₂ (· - ·) (congrArg₂ (· + ·) (congrArg₂ (· + ·) ?_ ?_) ?_) ?_
    --> ⊢ ∑ x ∈ range nb, ∑ x_1 ∈ range nb, c x * c x_1 * ((th - gam * tau ^ 2) * (ke (ch x)) (ch x_1)) = ∑ x ∈ range nb, ∑ i ∈ range nb, (th - gam * tau ^ 2) * (c x * (c i * (ke (ch i)) (ch x)))
    iterate 3 (sperm 1 0; ring)
    simp only [add_mul, mul_add, sum_add_distrib]; refine congrArg₂ (· + ·) ?_ ?_ <;> sauto
  have e7 : ip r b = ip r (∑ t ∈ range (15 * nj), lad 0 t • mul (pr t) (XC c - XC fun p => c p * drop p t)) + ∑ k ∈ range (5 * nf + ns), w k * ip r (BB (nb + k)) := by
    rw [hb, nB, map_sum, sum_range_add]; refine congrArg₂ (· + ·) ?_ (by simp only [x2]; /-> ⊢ ∑ x ∈ range (5 * nf + ns), (ip r) (w x • BB (nb + x)) = ∑ k ∈ range (5 * nf + ns), w k * (ip r) (BB (nb + k)) -/ lin)
    --> ⊢ ∑ x_1 ∈ range nb, (ip r) (x x_1 • BB x_1) = …
    simp only [XC, ← sum_sub_distrib, ← sub_smul]; slin; rw [sum_comm]; refine srange fun p h => ?_
    --> p : ℕ;  h : p < nb
    --> ⊢ x p * (ip r) (BB p) = ∑ x ∈ range (15 * nj), lad 0 x * ((c p - c p * drop p x) * (ip r) ((mul (pr x)) (ch p)))
    rw [BB_V hF h, x1 p h]; slin; sperm 0; /-> x✝ : x✝¹ ∈ range (15 * nj)  ⊢ c p * ((1 - drop p x✝¹) * lad 0 x✝¹ * (ip r) ((mul (pr x✝¹)) (ch p))) = lad 0 x✝¹ * ((c p - c p * drop p x✝¹) * (ip r) ((mul (pr x✝¹)) (ch p))) -/ ring
  have D := ob_dual (τ := tau) (k := kk) g0 rfl r (XC c) (b := b) (e := e) (hb ▸ GS.sum_mem fun _ _ => GS.smul_mem _ (GS.sum_mem fun _ _ => GS.smul_mem _ (PP_mem _)))
    (he ▸ GS.sum_mem fun _ _ => GS.smul_mem _ (XC_mem _))
  --> D : 2 * tau * (ip (XC c)) b - gam * tau ^ 2 * (ke (XC c)) (XC c) - kk * (cf b) b + 2 * ((ip r) e + tau * (ip (XC c)) e - kk * (cf b) e) - kk * (cf e) e ≤ gam * (ke r) r + 2 * gam * tau * (ke (XC c)) r - 2 * (ip r) b
  have P := ob_poin (range ns) pu sw (fun s => pt% (px s)) (fun s _ => pu_pos s) (fun y => (cover hF y).1) r
  --> P : (ip (∑ t ∈ range ns, sw t ^ 2 • g (pu t) (P3 (px t 0) (px t 1) (px t 2)))) ((mul r) r) ≤ ∑ t ∈ range ns, (ip r) (sw t • g (pu t) (P3 (px t 0) (px t 1) (px t 2))) ^ 2 + eta * (ke r) r
  simp only [← pr.eq_1] at P
  --> P : (ip (∑ x ∈ range ns, sw x ^ 2 • pr x)) ((mul r) r) ≤ ∑ x ∈ range ns, (ip r) (sw x • pr x) ^ 2 + eta * (ke r) r
  have e8 : ∑ k ∈ range (5 * nf + ns), w k ^ 2 = ∑ k ∈ range (5 * nf), w k ^ 2 + ∑ t ∈ range ns, ip r (sw t • pr t) ^ 2 := by
    rw [sum_range_add]; refine congrArg _ (srange fun s h => ?_)
    --> s : ℕ;  h : s < ns  ⊢ w (5 * nf + s) ^ 2 = (ip r) (sw s • pr s) ^ 2
    simp only [← hw, BB_S hF h, Numerics.JJ, (Nat.le_add_right _ _).not_gt, if_false, zero_mul, sum_const_zero, add_zero]
  have V := ob_pot vv_pot (range (15 * nj)) pr (lad 0) (∑ t ∈ range (15 * nj), lad 1 t • pr t) (∑ t ∈ range ns, sw t ^ 2 • pr t) (κ := kap) (c := 15 * c1) d0
    (fun t h y => mul_nonneg ((fx% hF 1).2.2.2.2 0 (by omega) t (mem_range.1 h)) (g_pos (pu_pos _) _ _).le) (fun y a b => by
      --> hb : b✝ = ∑ i ∈ range nB, x i • BB i;  hy : ∀ (j : ℕ), y✝ j = ∑ i ∈ range nB, x i * YY i j
      --> he : e = ∑ j ∈ range nb, y✝ j • XC (Ym j)
      --> e1 : ∀ p < nb, ∑ i ∈ range nB, x i * YP i p = (ip r + tau • ip (XC c) - kk • cf b✝) (ch p)
      --> e2 : (ip r) e + tau * (ip (XC c)) e - kk * (cf b✝) e = ∑ j ∈ range nb, y✝ j * y✝ j
      --> e3 : kk * (cf e) e ≤ ∑ j ∈ range nb, y✝ j * y✝ j;  e4 : 0 ≤ … + (… - kk * (cf b✝) b✝)
      --> e9 : … ≤ ∑ x ∈ range nb, y✝ x * y✝ x + …;  e5 : … = 2 * tau * (ip (XC c)) b✝ + …;  e7 : (ip r) b✝ = …
      --> D : 2 * tau * (ip (XC c)) b✝ - gam * tau ^ 2 * (ke (XC c)) (XC c) - kk * (cf b✝) b✝ + 2 * ((ip r) e + tau * (ip (XC c)) e - kk * (cf b✝) e) - kk * (cf e) e ≤ … - 2 * (ip r) b✝
      --> y : Space;  a b : ℝ
      --> ⊢ (vv y - (∑ t ∈ range (15 * nj), lad 1 t • pr t) y - 15 * c1) * a ^ 2 - (2 * ∑ t ∈ range (15 * nj), lad 0 t * (pr t) y) * a * b - (kap + (∑ t ∈ range ns, sw t ^ 2 • pr t) y - dlt * ∑ t ∈ range (15 * nj), lad 0 t * (pr t) y) * b ^ 2 ≤ vv y * (a + b) ^ 2
      have h := sum_le_sum (s := range 15) fun A h => radial hF (mem_range.1 h) (sq_nonneg ‖y - pt% (RN A)‖) a b
      have e : ∀ k, ∑ A ∈ range 15, rf A (k + 2) (‖y - pt% (RN A)‖ ^ 2) = ∑ t ∈ range (15 * nj), lad k t * pr t y := fun k => by
        --> k : ℕ
        --> ⊢ ∑ A ∈ range 15, rf A (k + 2) (‖y - P3 (RN A 0) (RN A 1) (RN A 2)‖ ^ 2) = ∑ t ∈ range (15 * nj), lad k t * (pr t) y
        rw [smul_range]; refine srange fun A hA => ?_
        --> A : ℕ;  hA : A < 15  ⊢ … = ∑ j ∈ range nj, lad k (A * nj + j) * (pr (A * nj + j)) y
        rw [rf, if_neg (by omega), if_neg (by omega)]; refine srange fun j hj => ?_
        --> j : ℕ;  hj : j < nj
        --> ⊢ (if lad (k + 2 - 2) (A * nj + j) = 0 then 0 else lad (k + 2 - 2) (A * nj + j) * Numerics.gb (pu (A * nj + j)) …) = …
        simp only [pr, g_ap (pu_pos _), px, ix_lt hA hj, if_true, ix_div _ hj, Nat.add_sub_cancel, Ngb]; /-> ⊢ (if lad k (A * nj + j) = 0 then 0 else lad k (A * nj + j) * gb (pu (A * nj + j)) …) = lad k (A * nj + j) * gb (pu (A * nj + j)) (‖y - P3 (RN A 0) (RN A 1) (RN A 2)‖ ^ 2) -/ split_ifs with h <;> simp [h]
      have f : ∑ A ∈ range 15, rf A 1 (‖y - pt% (RN A)‖ ^ 2) - ∑ A ∈ range 15, rf A 0 (‖y - pt% (RN A)‖ ^ 2) = vv y := by
        simp only [rf, if_true, one_ne_zero, if_false, Nco u0_pos, Nco (hu_pos _ _), vv, vH, vZ]
      simp only [sum_sub_distrib, ← sum_mul, ← mul_sum, sum_add_distrib, f, sum_const, card_range, nsmul_eq_mul, Nat.cast_ofNat] at h
      --> h : (vv y - ∑ x ∈ range 15, rf x 3 (‖y - P3 (RN x 0) (RN x 1) (RN x 2)‖ ^ 2) - 15 * c1) * a ^ 2 - (2 * ∑ i ∈ range 15, rf i 2 (‖y - P3 (RN i 0) (RN i 1) (RN i 2)‖ ^ 2)) * a * b - (∑ x ∈ range 15, rf x 4 (‖y - P3 (RN x 0) (RN x 1) (RN x 2)‖ ^ 2) + 15 * c2) * b ^ 2 ≤ vv y * (a + b) ^ 2
      rw [e 0, e 1, e 2] at h
      --> h : (vv y - ∑ t ∈ range (15 * nj), lad 1 t * (pr t) y - 15 * c1) * a ^ 2 - (2 * ∑ t ∈ range (15 * nj), lad 0 t * (pr t) y) * a * b - (∑ t ∈ range (15 * nj), lad 2 t * (pr t) y + 15 * c2) * b ^ 2 ≤ vv y * (a + b) ^ 2
      simp only [H_sum, SchwartzMap.smul_apply, smul_eq_mul]
      --> ⊢ (vv y - ∑ x ∈ range (15 * nj), lad 1 x * (pr x) y - 15 * c1) * a ^ 2 - … - (kap + ∑ x ∈ range ns, sw x ^ 2 * (pr x) y - …) * b ^ 2 ≤ vv y * (a + b) ^ 2
      have k := (cover hF y).2; simp only [add_mul, sum_add_distrib, mul_assoc, ← mul_sum] at k
      --> k : ∑ x ∈ range (15 * nj), lad 2 x * (pr x) y + dlt * ∑ i ∈ range (15 * nj), lad 0 i * (pr i) y + 15 * c2 ≤ kap + ∑ s ∈ range ns, sw s ^ 2 * (pr s) y
      linarith [mul_le_mul_of_nonneg_right k (sq_nonneg b)]) (XC c) r fun t => XC fun p => c p * drop p t
  have t : th = gam * tau := by rw [tau]; /-> ⊢ th = gam * (th / gam) -/ field_simp
  have k1 : ke (XC c + r) (XC c + r) = ke (XC c) (XC c) + 2 * ke (XC c) r + ke r r := by lin; rw [ke_cm r]; /-> ⊢ (ke (XC c)) (XC c) + (ke (XC c)) r + ((ke (XC c)) r + (ke r) r) = … -/ ring
  have k2 : ip (XC c + r) (XC c + r) = ip (XC c) (XC c) + 2 * ip r (XC c) + ip r r := by lin; rw [ip_cm _ r]; /-> ⊢ (ip (XC c)) (XC c) + (ip r) (XC c) + ((ip r) (XC c) + (ip r) r) = … -/ ring
  rw [sum_sub_distrib] at e5; rw [t] at e6; rw [k1, k2, t]
  --> e5 : … = 2 * tau * (ip (XC c)) b + (… + -2 * (∑ x ∈ range (5 * nf + ns), w x ^ 2 - ∑ x ∈ range (5 * nf + ns), w x * (ip r) (BB (nb + x))))
  --> e6 : … = (gam * tau - gam * tau ^ 2) * (ke (XC c)) (XC c) + … + (pot vv) ((mul (XC c)) (XC c)) - …
  --> ⊢ ∑ x ∈ range (5 * nf), w x ^ 2 ≤ gam * tau * ((ke (XC c)) (XC c) + 2 * (ke (XC c)) r + (ke r) r) + … + kap * ((ip (XC c)) (XC c) + 2 * (ip r) (XC c) + (ip r) r) + …
  have t2 : eta + gam = gam * tau := by rw [← t, gam]; /-> ⊢ eta + (th - eta) = th -/ ring
  linear_combination V + P + D + e3 + e4 + e5 + e6 - 2 * e2 - 2 * e7 - e8 + ke r r * t2 + e9
lemma one_body2 (hF : Facts) (φ : H) : 0 ≤ ke φ φ + pot (vn nuclei) (mul φ φ) + pot vH (mul φ φ) + kap * ip φ φ + ∑ j ∈ range nla, ip φ (XC (La j)) * ip φ (XC (La j)) +
    ∑ c ∈ range 5, (∑ y ∈ range (na c), ∑ z ∈ range (na c), hA c y z * (ip φ (orb c y) * ip φ (orb c z)) + -1 * ∑ k ∈ range nf, ip φ (LF c k) * ip φ (LF c k)) := by
  obtain ⟨x, hx⟩ := Em_surj hF fun p => ip φ (ch p)
  --> x : ℕ → ℝ;  hx : ∀ p < nb, (ip φ) (ch p) = ∑ q ∈ range nb, Em p q * x q
  have h := one_body hF φ x hx
  --> h : ∑ k ∈ range (5 * nf), ((ip (φ - XC x)) (BB (nb + k)) + ∑ q ∈ range nb, Numerics.JJ k q * x q) ^ 2 ≤ th * (ke φ) φ + (pot vv) ((mul φ) φ) + kap * (ip φ) φ + ∑ p ∈ range nb, ∑ q ∈ range nb, x p * Hc p q * x q
  have e : ∀ d, ip φ (XC d) = ∑ q ∈ range nb, (∑ p ∈ range nb, d p * Em p q) * x q := fun d => by
    --> d : ℕ → ℝ  ⊢ (ip φ) (XC d) = ∑ q ∈ range nb, (∑ p ∈ range nb, d p * Em p q) * x q
    rw [XC]; slin; rw [sum_comm]; /-> ⊢ ∑ x ∈ range nb, d x * (ip φ) (ch x) = ∑ y ∈ range nb, ∑ x_1 ∈ range nb, d y * Em y x_1 * x x_1 -/ exact srange fun p h => by simp only [hx p h, mul_sum, mul_assoc]
  have e1 : ∀ c < 5, ∀ y, ip φ (orb c y) = ∑ q ∈ range nb, AE c y q * x q := fun c h y => by simp only [orb, gz, go, h, if_true]; /-> c : ℕ;  h : c < 5;  y : ℕ  ⊢ (ip φ) (∑ x ∈ range nb, Ac c y x • pr (oB + x)) = ∑ q ∈ range nb, AE c y q * x q -/ exact e _
  have e2 : ∀ j, ip φ (XC (La j)) = ∑ q ∈ range nb, Numerics.LE j q * x q := fun j => e _
  have a : ∑ p ∈ range nb, ∑ q ∈ range nb, x p * Hc p q * x q = ∑ c ∈ range 5, ∑ y ∈ range (na c), ∑ z ∈ range (na c), hA c y z * (ip φ (orb c y) * ip φ (orb c z)) +
      ∑ j ∈ range nla, ip φ (XC (La j)) * ip φ (XC (La j)) := by
    simp only [Hc, mul_add, add_mul, sum_add_distrib, HE, e2, mul_sum, sum_mul]; refine congrArg₂ (· + ·) ?_ ?_
    --> ⊢ ∑ x_1 ∈ range nb, ∑ x_2 ∈ range nb, ∑ x_3 ∈ range 5, ∑ x_4 ∈ range (na x_3), ∑ i ∈ range (na x_3), x x_1 * (AE x_3 x_4 x_1 * (hA x_3 x_4 i * AE x_3 i x_2)) * x x_2 = …
    · conv_lhs => spull 2
      --> ⊢ ∑ y ∈ range 5, ∑ x_1 ∈ range nb, ∑ x_2 ∈ range nb, ∑ x_3 ∈ range (na y), ∑ i ∈ range (na y), x x_1 * (AE y x_3 x_1 * (hA y x_3 i * AE y i x_2)) * x x_2 = …
      refine srange fun c h => ?_
      --> c : ℕ;  h : c < 5
      --> ⊢ ∑ x_1 ∈ range nb, ∑ x_2 ∈ range nb, ∑ x_3 ∈ range (na c), ∑ i ∈ range (na c), x x_1 * (AE c x_3 x_1 * (hA c x_3 i * AE c i x_2)) * x x_2 = …
      simp only [e1 c h, mul_sum, sum_mul]; sperm 2 2; /-> x✝² : x✝³ ∈ range (na c);  x✝ : x✝¹ ∈ range (na c)  ⊢ ∑ x_1 ∈ range nb, ∑ x_2 ∈ range nb, x x_1 * (AE c x✝³ x_1 * (hA c x✝³ x✝¹ * AE c x✝¹ x_2)) * x x_2 = ∑ x_1 ∈ range nb, ∑ i ∈ range nb, hA c x✝³ x✝¹ * (AE c x✝³ i * x i * (AE c x✝¹ x_1 * x x_1)) -/ sauto
    --> ⊢ ∑ x_1 ∈ range nb, ∑ x_2 ∈ range nb, ∑ i ∈ range nla, x x_1 * (Numerics.LE i x_1 * Numerics.LE i x_2) * x x_2 = ∑ x_1 ∈ range nla, ∑ x_2 ∈ range nb, ∑ i ∈ range nb, Numerics.LE x_1 i * x i * (Numerics.LE x_1 x_2 * x x_2)
    · sperm 2; /-> x✝¹ : ℕ;  x✝ : x✝¹ ∈ range nla  ⊢ ∑ x_1 ∈ range nb, ∑ x_2 ∈ range nb, x x_1 * (Numerics.LE x✝¹ x_1 * Numerics.LE x✝¹ x_2) * x x_2 = ∑ x_1 ∈ range nb, ∑ i ∈ range nb, Numerics.LE x✝¹ i * x i * (Numerics.LE x✝¹ x_1 * x x_1) -/ sauto
  have b : ∀ c < 5, ∀ k < nf, ip (φ - XC x) (BB (nb + (c * nf + k))) + ∑ q ∈ range nb, Numerics.JJ (c * nf + k) q * x q = ip φ (LF c k) := fun c hc k hk => by
    --> c : ℕ;  hc : c < 5;  k : ℕ;  hk : k < nf
    --> ⊢ (ip (φ - XC x)) (BB (nb + (c * nf + k))) + ∑ q ∈ range nb, Numerics.JJ (c * nf + k) q * x q = (ip φ) (LF c k)
    rw [LF, ← BB_F hF hc hk]; simp only [Numerics.JJ, ix_lt hc hk, if_true, ix_div _ hk, ix_mod _ hk, SB_eq, XC, add_mul, sum_add_distrib]; lin
    --> ⊢ (ip φ) (BB (nb + (c * nf + k))) - ∑ x_1 ∈ range nb, x x_1 * (ip (ch x_1)) (BB (nb + (c * nf + k))) + (∑ x_1 ∈ range nb, (ip (BB (nb + (c * nf + k)))) (ch x_1) * x x_1 + ∑ x_1 ∈ range nb, (∑ x ∈ range (na c), Ly c k x * AE c x x_1) * x x_1) = (ip φ) (BB (nb + (c * nf + k))) + ∑ x ∈ range (na c), Ly c k x * (ip φ) (orb c x)
    simp only [ip_cm (ch _), mul_comm (x _), e1 c hc, mul_sum, sum_mul, mul_assoc]; rw [sum_comm]; /-> ⊢ (ip φ) (BB (nb + (c * nf + k))) - … + (∑ x_1 ∈ range nb, (ip (BB (nb + (c * nf + k)))) (ch x_1) * x x_1 + ∑ y ∈ range (na c), ∑ x_1 ∈ range nb, Ly c k y * (AE c y x_1 * x x_1)) = (ip φ) (BB (nb + (c * nf + k))) + ∑ x_1 ∈ range (na c), ∑ i ∈ range nb, Ly c k x_1 * (AE c x_1 i * x i) -/ ring
  rw [smul_range, srange fun c hc => srange fun k hk => congrArg (· ^ 2) (b c hc k hk), a, pot_vv, th] at h
  --> h : ∑ i ∈ range 5, ∑ i_1 ∈ range nf, (ip φ) (LF i i_1) ^ 2 ≤ (1 - ∑ A ∈ range 15, ZN A * (16 * √u0)) * (ke φ) φ + ((pot vH) ((mul φ) φ) - ∑ A ∈ range 15, ZN A * ∫ (y : Space), co u0 (‖y - P3 (RN A 0) (RN A 1) (RN A 2)‖ ^ 2) * ((mul φ) φ) y) + kap * (ip φ) φ + (∑ c ∈ range 5, ∑ y ∈ range (na c), ∑ z ∈ range (na c), hA c y z * ((ip φ) (orb c y) * (ip φ) (orb c z)) + ∑ j ∈ range nla, (ip φ) (XC (La j)) * (ip φ) (XC (La j)))
  have t := sum_le_sum (s := range 15) fun A _ => mul_le_mul_of_nonneg_left (tip u0_pos (pt% (RN A)) φ) (ZN_pos A).le
  --> t : ∑ i ∈ range 15, ZN i * ∫ (x : Space), 1 / ‖x - P3 (RN i 0) (RN i 1) (RN i 2)‖ * ((mul φ) φ) x ≤ ∑ i ∈ range 15, ZN i * ((∫ (x : Space), co u0 (‖x - P3 (RN i 0) (RN i 1) (RN i 2)‖ ^ 2) * ((mul φ) φ) x) + 16 * √u0 * (ke φ) φ)
  simp only [mul_add, sum_add_distrib, ← mul_assoc _ _ (ke φ φ), ← sum_mul _ _ (ke φ φ)] at t
  --> t : … ≤ (∑ x ∈ range 15, ZN x * ∫ (x_1 : Space), co u0 (‖x_1 - P3 (RN x 0) (RN x 1) (RN x 2)‖ ^ 2) * ((mul φ) φ) x_1) + (∑ i ∈ range 15, ZN i * (16 * √u0)) * (ke φ) φ
  simp only [sq (ip _ _)] at h; rw [sum_add_distrib, ← mul_sum, pot_vn]; /-> h : ∑ x ∈ range 5, ∑ x_1 ∈ range nf, (ip φ) (LF x x_1) * (ip φ) (LF x x_1) ≤ …  ⊢ 0 ≤ ((ke φ) φ + -∑ A ∈ range 15, ZN A * ∫ (y : Space), 1 / ‖y - P3 (RN A 0) (RN A 1) (RN A 2)‖ * ((mul φ) φ) y) + (pot vH) ((mul φ) φ) + kap * (ip φ) φ + … + (∑ x ∈ range 5, ∑ y ∈ range (na x), ∑ z ∈ range (na x), hA x y z * ((ip φ) (orb x y) * (ip φ) (orb x z)) + -1 * ∑ i ∈ range 5, ∑ k ∈ range nf, (ip φ) (LF i k) * (ip φ) (LF i k)) -/ linear_combination h + t
lemma low_main (hF : Facts) {n : ℕ} (hn : (n : ℝ) = 38) (Ψ : V (n + 4)) (φ) (s : Sl Ψ φ) (ki : Integrable (kd Ψ 0)) : 0 ≤ En nuclei Ψ + (nuclearRepulsion nuclei - ELB) * vi Ψ Ψ := by
  have a := ((((((s.ke ki).add (s.pot (vn_pot nuclei))).add (s.pot vH_pot)).add (s.ip.smul kap)).add (Av.sum (range nla) fun j => s.ga (XC (La j)) (XC (La j)))).add
    (Av.sum (range 5) fun c => (Av.sum (range (na c)) fun y => Av.sum (range (na c)) fun z => (s.ga (orb c y) (orb c z)).smul (hA c y z)).add
      ((Av.sum (range nf) fun k => s.ga (LF c k) (LF c k)).smul (-1)))).nn (one_body2 hF)
  --> a : 0 ≤ KE Ψ + b1 (vn nuclei) Ψ + b1 vH Ψ + kap * ((↑(n + 3) + 1) * (vi Ψ) Ψ) + ∑ i ∈ range nla, ((ga Ψ) (XC (La i))) (XC (La i)) + ∑ i ∈ range 5, (∑ i_1 ∈ range (na i), ∑ i_2 ∈ range (na i), hA i i_1 i_2 * ((ga Ψ) (orb i i_1)) (orb i i_2) + -1 * ∑ i_1 ∈ range nf, ((ga Ψ) (LF i i_1)) (LF i i_1))
  have b := b2_le (UC_ker hF) ((Ker.co (add_pos ue_pos ue_pos)).add (.const (-k0))) Ker.kc (UC_sum hF) Ψ
  --> b : b2 (fun x => co (ue + ue) (‖x.1 - x.2‖ ^ 2) + -k0) Ψ + ∑ i, b2 (fun p => 1 / UC (↑i) p) Ψ ≤ b2 kc Ψ
  have c := sum_le_sum (s := univ) fun c _ => clus hF c Ψ
  --> c : ∑ i, (∑ y ∈ range (na ↑i), ∑ z ∈ range (na ↑i), hA (↑i) y z * ((ga Ψ) (orb (↑i) y)) (orb (↑i) z) - ∑ k ∈ range nf, ((ga Ψ) (LF (↑i) k)) (LF (↑i) k) - cst ↑i * (vi Ψ) Ψ) ≤ ∑ i, 1 / 2 * b2 (fun p => 1 / UC (↑i) p) Ψ
  let ρ := ∑ A ∈ range 15, ∑ j ∈ range 3, hq A j • g (exp (hl A j)) (pt% (RN A))
  have d := onsager ue_pos (ρ := ρ) (GS.sum_mem fun _ _ => GS.sum_mem fun _ _ => GS.smul_mem _ (g_mem (exp_pos _) _)) vH_pot
    (fun y => by simp only [ρ]; lin; simp only [cf_g (exp_pos _) ue_pos, vH, norm_sub_rev y]) k0 Ψ
  --> d : b1 vH Ψ - ((cf ρ) ρ + (↑(n + 2) + 2) * co (ue + ue) 0 + (↑(n + 2) + 2) * (↑(n + 2) + 1) * k0) / 2 * (vi Ψ) Ψ ≤ 1 / 2 * b2 (fun p => co (ue + ue) (‖p.1 - p.2‖ ^ 2) + -k0) Ψ
  have e := sum_le_sum (s := range nla) fun j _ => ga_le Ψ (XC (La j))
  --> e : ∑ i ∈ range nla, ((ga Ψ) (XC (La i))) (XC (La i)) ≤ ∑ i ∈ range nla, 2 * (ip (XC (La i))) (XC (La i)) * (vi Ψ) Ψ
  have f : ELB = Enn - (cf ρ ρ + 42 * co (ue + ue) 0 + 1722 * k0) / 2 - 42 * kap - 2 * ∑ j ∈ range nla, ip (XC (La j)) (XC (La j)) - ∑ c : Fin 5, cst c := by
    simp only [ELB, ρ, XC, Sg_eq, dN, n2_eq, Nco (add_pos (exp_pos _) (exp_pos _)), Nco' (add_pos ue_pos ue_pos) le_rfl, sum_range (n := 5)]; lin; simp only [cf_g (exp_pos _) (exp_pos _)]
  rw [sum_range (n := 5), sum_add_distrib, ← mul_sum] at a; rw [sum_sub_distrib, sum_sub_distrib, ← sum_mul, ← mul_sum] at c; rw [← sum_mul, ← mul_sum] at e
  --> a : 0 ≤ … + (∑ x, ∑ i ∈ range (na ↑x), ∑ i_1 ∈ range (na ↑x), hA (↑x) i i_1 * ((ga Ψ) (orb (↑x) i)) (orb (↑x) i_1) + -1 * ∑ i, ∑ i_1 ∈ range nf, ((ga Ψ) (LF (↑i) i_1)) (LF (↑i) i_1))
  --> c : ∑ x, ∑ y ∈ range (na ↑x), ∑ z ∈ range (na ↑x), hA (↑x) y z * ((ga Ψ) (orb (↑x) y)) (orb (↑x) z) - ∑ x, ∑ k ∈ range nf, ((ga Ψ) (LF (↑x) k)) (LF (↑x) k) - (∑ i, cst ↑i) * (vi Ψ) Ψ ≤ 1 / 2 * ∑ i, b2 (fun p => 1 / UC (↑i) p) Ψ
  --> e : … ≤ (2 * ∑ i ∈ range nla, (ip (XC (La i))) (XC (La i))) * (vi Ψ) Ψ
  push_cast at a d; rw [hn] at a d
  --> a : 0 ≤ KE Ψ + b1 (vn nuclei) Ψ + b1 vH Ψ + kap * ((38 + 3 + 1) * (vi Ψ) Ψ) + … + …
  --> d : b1 vH Ψ - ((cf ρ) ρ + (38 + 2 + 2) * co (ue + ue) 0 + (38 + 2 + 2) * (38 + 2 + 1) * k0) / 2 * (vi Ψ) Ψ ≤ …
  rw [f, Enn_eq, En]; /-> ⊢ 0 ≤ KE Ψ + b1 (vn nuclei) Ψ + 1 / 2 * b2 kc Ψ + (Enn - (Enn - ((cf ρ) ρ + 42 * co (ue + ue) 0 + 1722 * k0) / 2 - 42 * kap - 2 * ∑ j ∈ range nla, (ip (XC (La j))) (XC (La j)) - ∑ c, cst ↑c)) * (vi Ψ) Ψ -/ linear_combination a + (1/2) * b + c + d + e
lemma low (hF : Facts) {ψ} (h : (molecule 42 21 nuclei).IsState ψ) : ELB ≤ (molecule 42 21 nuclei).energy ψ :=
  lower (n := 40) nuclei 21 ELB (low_main hF (n := 38) (by norm_num)) h
end S
end
noncomputable section
namespace S
open MeasureTheory Real Finset
open Numerics hiding gb kb co erf cs cpl WC TB JJ pd
def ua (k p : ℕ) : H := orb 5 (of k + p)
def um (p q : ℕ) : H := mul (pr (oU + p)) (pr (oU + q))
def uw (k : ℕ) : H := rk (nw k) (fun i => cc k (i + 1)) fun i => ua k (i + 1)
def ur (k : ℕ) : H := rk (nw k + 1) (cc k) (ua k)
def us (n : ℕ) (f : ℕ → ℝ) (l : ℕ → ℕ) : H := ∑ a ∈ range n, f a • pr (oX + l a)
lemma us_mem (n f l) : us n f l ∈ GS := GS.sum_mem fun _ _ => GS.smul_mem _ (pr_mem _)
lemma orb_mem (c y) : orb c y ∈ GS := GS.sum_mem fun _ _ => GS.smul_mem _ (pr_mem _)
lemma ua_mem (k p l q) : mul (ua k p) (ua l q) ∈ GS := GS_mul (orb_mem _ _) (orb_mem _ _)
lemma orb5 (y) : orb 5 y = ∑ p ∈ range nu, Ac 5 y p • pr (oU + p) := rfl
lemma um_eq (p q) : um p q = Sg 5 p q • g (Uu p q) (pt% (Ux p q)) := pr_mul _ _
lemma Uu_pos (p q) : 0 < Uu p q := wu_pos _ _
lemma I3_eq {p q} (h : q ≤ p) (a) : I3 p q a = cf (um p q) (pr (oX + a)) := by
  simp only [I3, h.not_gt, if_false, um_eq, pr, n2_eq, Nco (add_pos (Uu_pos _ _) (pu_pos _))]; lin; /-> ⊢ Sg 5 p q * co (Uu p q + pu (oX + a)) (‖P3 (Ux p q 0) (Ux p q 1) (Ux p q 2) - P3 (px (oX + a) 0) (px (oX + a) 1) (px (oX + a) 2)‖ ^ 2) = Sg 5 p q * (cf (g (Uu p q) (P3 (Ux p q 0) (Ux p q 1) (Ux p q 2)))) (g (pu (oX + a)) (P3 (px (oX + a) 0) (px (oX + a) 1) (px (oX + a) 2))) -/ rw [cf_g (Uu_pos _ _) (pu_pos _)]
lemma VX_eq (a b) : VX a b = cf (pr (oX + b)) (pr (oX + a)) := by simp only [VX, pr, ds, n2_eq, Nco (add_pos (pu_pos _) (pu_pos _)), cf_g (pu_pos _) (pu_pos _)]
lemma cf_ge {a b} (ha : a ∈ GS) (hb : b ∈ GS) : 2 * cf a b - cf b b ≤ cf a a := by
  have := cf_nn (GS.sub_mem ha hb); lin at this; /-> this : 0 ≤ (cf a) a - (cf b) a - ((cf a) b - (cf b) b) -/ linarith [cf_cm a b]
lemma Lw_eq (k y) : Lw k y = 2 * cf (mul (ua k 0) (orb 5 y)) (us (xn k) (fit k y) (xl k)) - cf (us (xn k) (fit k y) (xl k)) (us (xn k) (fit k y) (xl k)) := by
  have e : ∀ p q a, I3 (max p q) (min p q) a = cf (um p q) (pr (oX + a)) := fun p q a => by
    --> p q a : ℕ  ⊢ I3 (max p q) (min p q) a = (cf (um p q)) (pr (oX + a))
    rw [I3_eq min_le_max]; /-> ⊢ (cf (um (max p q) (min p q))) (pr (oX + a)) = (cf (um p q)) (pr (oX + a)) -/ rcases le_total p q with h | h <;> simp [h, um, mul_cm (pr (oU + q))]
  rw [Lw, us, map_sum (cf _), map_sum (cf _), mul_sum, ← sum_sub_distrib]; refine srange fun a ha => ?_
  --> a : ℕ;  ha : a < xn k
  --> ⊢ (if fit k y a = 0 then 0 else fit k y a * (2 * ∑ q ∈ range nu, Ac 5 y q * H1 k q a - ∑ b ∈ range (xn k), fit k y b * VX (xl k a) (xl k b))) = 2 * (cf ((mul (ua k 0)) (orb 5 y))) (fit k y a • pr (oX + xl k a)) - (cf (∑ a ∈ range (xn k), fit k y a • pr (oX + xl k a))) (fit k y a • pr (oX + xl k a))
  split_ifs with h
  --> h : fit k y a = 0
  --> ⊢ 0 = 2 * (cf ((mul (ua k 0)) (orb 5 y))) (fit k y a • pr (oX + xl k a)) - (cf (∑ a ∈ range (xn k), fit k y a • pr (oX + xl k a))) (fit k y a • pr (oX + xl k a))
  · simp [h]
  --> h : ¬fit k y a = 0
  --> ⊢ fit k y a * (2 * ∑ q ∈ range nu, Ac 5 y q * H1 k q a - ∑ b ∈ range (xn k), fit k y b * VX (xl k a) (xl k b)) = 2 * (cf ((mul (ua k 0)) (orb 5 y))) (fit k y a • pr (oX + xl k a)) - (cf (∑ a ∈ range (xn k), fit k y a • pr (oX + xl k a))) (fit k y a • pr (oX + xl k a))
  simp only [H1, ha, if_true, e, VX_eq, ua, orb5, um]; lin; ring
lemma Lw_le (k l q) : Lw k (of l + q) ≤ cf (mul (ua k 0) (ua l q)) (mul (ua k 0) (ua l q)) := (Lw_eq _ _).trans_le (cf_ge (ua_mem _ _ _ _) (us_mem _ _ _))
section
variable {M : Type} [AddCommGroup M] [Module ℝ M] (B : H →ₗ[ℝ] H →ₗ[ℝ] M)
lemma ua_B (k i) : cc k i ^ 2 • B (ua k i) (ua k i) = ∑ p ∈ range nu, ∑ q ∈ range nu, (cc k i ^ 2 * Ac 5 (of k + i) p * Ac 5 (of k + i) q) • B (pr (oU + p)) (pr (oU + q)) := by
  simp only [ua, orb5, map_sum, map_smul, LinearMap.sum_apply, LinearMap.smul_apply, smul_sum, smul_smul]; sperm 1 0; congr 1; /-> x✝² : x✝³ ∈ range nu;  x✝ : x✝¹ ∈ range nu  ⊢ cc k i ^ 2 * (Ac 5 (of k + i) x✝¹ * Ac 5 (of k + i) x✝³) = cc k i ^ 2 * Ac 5 (of k + i) x✝³ * Ac 5 (of k + i) x✝¹ -/ ring
lemma Pw_B (k) : ∑ i ∈ range (nw k), cc k (i + 1) ^ 2 • B (ua k (i + 1)) (ua k (i + 1)) = ∑ p ∈ range nu, ∑ q ∈ range nu, Pw k p q • B (pr (oU + p)) (pr (oU + q)) := by
  simp only [ua_B, Pw, sum_smul]; /-> ⊢ ∑ x ∈ range (nw k), ∑ p ∈ range nu, ∑ q ∈ range nu, (cc k (x + 1) ^ 2 * Ac 5 (of k + (x + 1)) p * Ac 5 (of k + (x + 1)) q) • (B (pr (oU + p))) (pr (oU + q)) = ∑ x ∈ range nu, ∑ q ∈ range nu, ∑ i ∈ range (nw k), (cc k (i + 1) ^ 2 * Ac 5 (of k + (i + 1)) x * Ac 5 (of k + (i + 1)) q) • (B (pr (oU + x))) (pr (oU + q)) -/ sperm 1 1
lemma Pd_B : ∑ k ∈ range 21, ∑ i ∈ range (nw k + 1), cc k i ^ 2 • B (ua k i) (ua k i) = ∑ p ∈ range nu, ∑ q ∈ range nu, Pd p q • B (pr (oU + p)) (pr (oU + q)) := by
  simp only [sum_range_succ' _ (nw _), Pw_B]; simp only [ua_B, ← sum_add_distrib, ← add_smul, Pd, sum_smul]; /-> ⊢ ∑ x ∈ range 21, ∑ x_1 ∈ range nu, ∑ x_2 ∈ range nu, (Pw x x_1 x_2 + cc x 0 ^ 2 * Ac 5 (of x + 0) x_1 * Ac 5 (of x + 0) x_2) • (B (pr (oU + x_1))) (pr (oU + x_2)) = ∑ x ∈ range nu, ∑ q ∈ range nu, ∑ i ∈ range 21, (Pw i x q + cc i 0 ^ 2 * Ac 5 (of i + 0) x * Ac 5 (of i + 0) q) • (B (pr (oU + x))) (pr (oU + q)) -/ sperm 1 1
end
lemma tri_cf (P : ℕ → ℕ → ℝ) (s : ∀ p q, P p q = P q p) (n) (f : ℕ → ℝ) (l : ℕ → ℕ) : ∑ p ∈ range nu, ∑ q ∈ range nu, (if p < q then 0 else tri p q * (P p q * ∑ a ∈ range n, f a * I3 p q (l a))) =
    cf (∑ p ∈ range nu, ∑ q ∈ range nu, P p q • um p q) (us n f l) := by
  lin; rw [← tri_sum nu (f := fun p q => P p q * cf (um p q) _) fun p q => by rw [s, um, mul_cm]; rfl]; refine srange fun p _ => srange fun q _ => ?_
  --> p : ℕ;  x✝¹ : p < nu;  q : ℕ;  x✝ : q < nu
  --> ⊢ (if p < q then 0 else …) = tri p q * (P p q * (cf (um p q)) (us n f l))
  rw [← tri_if p q (_ * cf _ _)]; split_ifs with h
  --> h : p < q  ⊢ 0 = 0
  · rfl
  --> h : ¬p < q
  --> ⊢ tri p q * (P p q * ∑ a ∈ range n, f a * I3 p q (l a)) = tri p q * (P p q * (cf (um p q)) (us n f l))
  simp only [I3_eq (not_lt.1 h), us]; /-> ⊢ tri p q * (P p q * ∑ x ∈ range n, f x * (cf (um p q)) (pr (oX + l x))) = tri p q * (P p q * (cf (um p q)) (∑ a ∈ range n, f a • pr (oX + l a))) -/ lin
lemma Pw_cm (k p q) : Pw k p q = Pw k q p := srange fun _ _ => by ring
lemma Pd_cm (p q) : Pd p q = Pd q p := srange fun _ _ => by rw [Pw_cm]; /-> ⊢ Pw x✝¹ q p + cc x✝¹ 0 ^ 2 * Ac 5 (of x✝¹ + 0) p * Ac 5 (of x✝¹ + 0) q = Pw x✝¹ q p + cc x✝¹ 0 ^ 2 * Ac 5 (of x✝¹ + 0) q * Ac 5 (of x✝¹ + 0) p -/ ring
lemma J_le (hF : Facts) : cf (∑ k ∈ range 21, ur k) (∑ k ∈ range 21, ur k) ≤ 2 * Jr - Js + Jd ^ 2 := by
  have e : ∑ k ∈ range 21, ur k = ∑ p ∈ range nu, ∑ q ∈ range nu, Pd p q • um p q := Pd_B mul
  generalize ∑ k ∈ range 21, ur k = ρ at e
  --> ρ : H;  e : ρ = ∑ p ∈ range nu, ∑ q ∈ range nu, Pd p q • um p q  ⊢ (cf ρ) ρ ≤ 2 * Jr - Js + Jd ^ 2
  have e1 : Jr = cf ρ (us nx fs id) := e ▸ tri_cf Pd Pd_cm nx fs id
  have e2 : Js = cf (us nx fs id) (us nx fs id) := by simp only [Js, VX_eq, us, id]; /-> ⊢ ∑ x ∈ range nx, fs x * ∑ x_1 ∈ range nx, fs x_1 * (cf (pr (oX + x_1))) (pr (oX + x)) = (cf (∑ x ∈ range nx, fs x • pr (oX + x))) (∑ x ∈ range nx, fs x • pr (oX + x)) -/ lin
  obtain ⟨h0, h⟩ := fx% hF 24
  --> h0 : nx ≤ nN;  h : ∀ p < nu, ∀ q < nu, ∀ j < mn p q, ml (ms p q + j) < nN
  have vn : ∀ a b, VN a b = _ := VX_eq
  --> vn : ∀ (a b : ℕ), VN a b = (cf (pr (oX + b))) (pr (oX + a))
  have a : CN (us nN nc id) √(∑ a ∈ range nN, Jk a) := by
    refine ⟨us_mem _ _ _, le_of_eq (congrArg _ ?_)⟩
    --> ⊢ (cf (us nN nc id)) (us nN nc id) = ∑ a ∈ range nN, Jk a
    simp only [Jk, tri_if, vn]; rw [tri_sum _ fun _ _ => by rw [cf_cm]; ring]; simp only [us, id]; /-> ⊢ (cf (∑ x ∈ range nN, nc x • pr (oX + x))) (∑ x ∈ range nN, nc x • pr (oX + x)) = ∑ i ∈ range nN, ∑ j ∈ range nN, nc i * (nc j * (cf (pr (oX + j))) (pr (oX + i))) -/ slin
  have b := a.add (CN.sum nu fun p => CN.sum nu fun q => (?_ : CN ((tri p q * Pd p q) • um p q - us (mn p q) (fun j => mw (ms p q + j)) fun j => ml (ms p q + j)) √(Je p q)))
  swap
  --> p q : ℕ
  --> ⊢ CN ((tri p q * Pd p q) • um p q - us (mn p q) (fun j => mw (ms p q + j)) fun j => ml (ms p q + j)) √(Je p q)
  · rw [um_eq, smul_smul]; simp only [Je]; generalize _ * Sg 5 p q = c; have u := Uu_pos p q
    --> c : ℝ;  u : 0 < Uu p q  ⊢ (long)
    refine ⟨GS.sub_mem (GS.smul_mem _ (g_mem u _)) (us_mem _ _ _), le_of_eq (congrArg _ ?_)⟩
    have : ∀ a b, cf (a - b) (a - b) = cf a a - 2 * cf a b + cf b b := fun a b => by lin; rw [cf_cm b a]; /-> a b : H  ⊢ (cf a) a - (cf a) b - ((cf a) b - (cf b) b) = (cf a) a - 2 * (cf a) b + (cf b) b -/ ring
    rw [this]; simp only [us, vn, n2_eq, Nco (add_pos u (pu_pos _)), Nco' (add_pos u u) le_rfl, pr]; lin
    simp only [cf_g u u, cf_g u (pu_pos _), sub_self, norm_zero, zero_pow two_ne_zero]
  --> b : CN (us nN nc id + ∑ i ∈ range nu, ∑ i_1 ∈ range nu, ((tri i i_1 * Pd i i_1) • um i i_1 - us (mn i i_1) (fun j => mw (ms i i_1 + j)) fun j => ml (ms i i_1 + j))) (√(∑ a ∈ range nN, Jk a) + ∑ i ∈ range nu, ∑ i_1 ∈ range nu, √(Je i i_1))
  have x : ∑ p ∈ range nu, ∑ q ∈ range nu, (tri p q * Pd p q) • um p q = ρ := by
    rw [e]; ext y; simp only [H_sum, SchwartzMap.smul_apply, smul_eq_mul, mul_assoc]; /-> y : Space  ⊢ ∑ x ∈ range nu, ∑ x_1 ∈ range nu, tri x x_1 * (Pd x x_1 * (um x x_1) y) = ∑ x ∈ range nu, ∑ x_1 ∈ range nu, Pd x x_1 * (um x x_1) y -/ exact tri_sum _ fun p q => by rw [Pd_cm, um, mul_cm]; /-> p q : ℕ  ⊢ Pd q p * ((mul (pr (oU + q))) (pr (oU + p))) y = Pd q p * (um q p) y -/ rfl
  have y : us nN nc id = (∑ p ∈ range nu, ∑ q ∈ range nu, us (mn p q) (fun j => mw (ms p q + j)) fun j => ml (ms p q + j)) - us nx fs id := by
    have f : (range nN).filter (· < nx) = range nx := by ext; simp; /-> a✝ : ℕ  ⊢ a✝ < nx → a✝ < nN -/ omega
    simp only [us, nc, sub_smul, sum_sub_distrib, sum_smul, ite_smul, zero_smul, id]; refine congrArg₂ (· - ·) ?_ (by rw [← sum_filter, f])
    --> ⊢ (∑ x ∈ range nN, ∑ x_1 ∈ range nu, ∑ x_2 ∈ range nu, ∑ x_3 ∈ range (mn x_1 x_2), if ml (ms x_1 x_2 + x_3) = x then mw (ms x_1 x_2 + x_3) • pr (oX + x) else 0) = ∑ x ∈ range nu, ∑ q ∈ range nu, ∑ x_1 ∈ range (mn x q), mw (ms x q + x_1) • pr (oX + ml (ms x q + x_1))
    rw [sum_comm]; refine sum_congr rfl fun p hp => ?_
    --> p : ℕ;  hp : p ∈ range nu
    --> ⊢ (∑ x ∈ range nN, ∑ x_1 ∈ range nu, ∑ x_2 ∈ range (mn p x_1), if ml (ms p x_1 + x_2) = x then mw (ms p x_1 + x_2) • pr (oX + x) else 0) = ∑ q ∈ range nu, ∑ x ∈ range (mn p q), mw (ms p q + x) • pr (oX + ml (ms p q + x))
    rw [sum_comm]; refine sum_congr rfl fun q hq => ?_
    --> q : ℕ;  hq : q ∈ range nu
    --> ⊢ (∑ x ∈ range nN, ∑ x_1 ∈ range (mn p q), if ml (ms p q + x_1) = x then mw (ms p q + x_1) • pr (oX + x) else 0) = …
    rw [sum_comm]; refine sum_congr rfl fun j hj => ?_
    --> j : ℕ;  hj : j ∈ range (mn p q)
    --> ⊢ (∑ x ∈ range nN, if ml (ms p q + j) = x then mw (ms p q + j) • pr (oX + x) else 0) = mw (ms p q + j) • pr (oX + ml (ms p q + j))
    rw [mem_range] at hp hq hj; /-> hp : p < nu;  hq : q < nu;  hj : j < mn p q -/ simp [h p hp q hq j hj]
  simp only [sum_sub_distrib, x, y, sub_add_sub_cancel'] at b
  --> b : CN (ρ - us nx fs id) (√(∑ a ∈ range nN, Jk a) + ∑ i ∈ range nu, ∑ i_1 ∈ range nu, √(Je i i_1))
  have : _ ≤ Jd ^ 2 := (sqrt_le_iff.1 b.2).2
  --> this : (cf (ρ - us nx fs id)) (ρ - us nx fs id) ≤ Jd ^ 2
  lin at this; /-> this : (cf ρ) ρ - (cf (us nx fs id)) ρ - ((cf ρ) (us nx fs id) - (cf (us nx fs id)) (us nx fs id)) ≤ Jd ^ 2 -/ linarith [cf_cm ρ (us nx fs id)]
lemma inter_le (k l) : inter k l ≤ xg2 (nw k + 1) (cc k · ^ 2) (ua k) (nw l + 1) (cc l · ^ 2) (ua l) := by
  rw [xg2, sum_range_succ', inter, add_comm]; refine add_le_add (sum_le_sum fun i _ => ?_) (sum_le_sum fun i _ => mul_le_mul_of_nonneg_left (Lw_le ..) (by positivity))
  --> i : ℕ;  x✝ : i ∈ range (nw k)
  --> ⊢ cc k (i + 1) ^ 2 * cc l 0 ^ 2 * Lw l (of k + (i + 1)) ≤ ∑ q ∈ range (nw l + 1), cc k (i + 1) ^ 2 * cc l q ^ 2 * (cf ((mul (ua k (i + 1))) (ua l q))) ((mul (ua k (i + 1))) (ua l q))
  rw [sum_range_succ']; refine le_add_of_nonneg_of_le (sum_nonneg fun _ _ => mul_nonneg (by positivity) (cf_nn (ua_mem _ _ _ _))) ?_
  --> ⊢ … ≤ cc k (i + 1) ^ 2 * cc l 0 ^ 2 * (cf ((mul (ua k (i + 1))) (ua l 0))) ((mul (ua k (i + 1))) (ua l 0))
  rw [mul_cm]; /-> ⊢ … ≤ cc k (i + 1) ^ 2 * cc l 0 ^ 2 * (cf ((mul (ua l 0)) (ua k (i + 1)))) ((mul (ua l 0)) (ua k (i + 1))) -/ exact mul_le_mul_of_nonneg_left (Lw_le ..) (by positivity)
lemma intra_le (hF : Facts) {k} (hk : k < 21) (o : ON (nw k + 1) (ua k)) : xg2 (nw k + 1) (cc k) (ua k) (nw k + 1) (cc k) (ua k) - 2 * cf (ur k) (ur k) ≤ intra k := by
  obtain ⟨-, a, l, -, s⟩ := (fx% hF 23) k hk
  --> a : 0 < alp k;  l : 0 < hy k;  s : ∀ p < nw k, cc k 0 * cc k (p + 1) ≤ 0
  have o' : ON (nw k) fun i => ua k (i + 1) := fun p hp q hq => by simpa using o (p + 1) (by simpa using hp) (q + 1) (by simpa using hq)
  have e1 : ∑ p ∈ range (nw k), cc k (p + 1) ^ 2 * (hy k * ke (ua k (p + 1)) (ua k (p + 1)) + 1 / (2 * hy k)) = Hw k := by
    have := Pw_B ke k; simp only [smul_eq_mul] at this
    --> this : ∑ x ∈ range (nw k), cc k (x + 1) ^ 2 * (ke (ua k (x + 1))) (ua k (x + 1)) = ∑ x ∈ range nu, ∑ x_1 ∈ range nu, Pw k x x_1 * (ke (pr (oU + x))) (pr (oU + x_1))
    simp only [Hw, Uk, kn_eq, ← this, mul_add, sum_add_distrib, mul_left_comm _ (hy k), ← mul_sum, ← sum_mul]
  have h1 := (xg2_le o' (fun i => cc k (i + 1)) l).trans_eq e1
  --> h1 : (xg2 (nw k) (fun i => cc k (i + 1)) (fun i => ua k (i + 1)) (nw k) (fun i => cc k (i + 1)) fun i => ua k (i + 1)) ≤ Hw k
  have h2 : cf (uw k) (uw k) ≤ (∑ i ∈ range (nw k), cc k (i + 1) ^ 2) * Hw k := by
    let h := fun p => hy k * ke (ua k (p + 1)) (ua k (p + 1)) + 1 / (2 * hy k)
    have : ∀ p ∈ range (nw k), cf (mul (ua k (p + 1)) (ua k (p + 1))) (mul (ua k (p + 1)) (ua k (p + 1))) ≤ h p := fun p hp => by
      --> p : ℕ;  hp : p ∈ range (nw k)
      --> ⊢ (cf ((mul (ua k (p + 1))) (ua k (p + 1)))) ((mul (ua k (p + 1))) (ua k (p + 1))) ≤ h p
      simpa [xg2, h] using xg2_le (m := 1) (a := fun _ => ua k (p + 1)) (by simp [ON, o' p hp p hp]) (fun _ => 1) l
    calc _ ≤ ∑ p ∈ range (nw k), ∑ q ∈ range (nw k), (cc k (p + 1) ^ 2 * (cc k (q + 1) ^ 2 * h q) + cc k (p + 1) ^ 2 * h p * cc k (q + 1) ^ 2) / 2 := by
          simp only [uw, rk]; slin; refine sum_le_sum fun p hp => sum_le_sum fun q hq => ?_
          --> p : ℕ;  hp : p ∈ range (nw k);  q : ℕ;  hq : q ∈ range (nw k)
          --> ⊢ cc k (p + 1) ^ 2 * (cc k (q + 1) ^ 2 * (cf ((mul (ua k (q + 1))) (ua k (q + 1)))) ((mul (ua k (p + 1))) (ua k (p + 1)))) ≤ …
          have : cf (mul (ua k (q + 1)) (ua k (q + 1))) (mul (ua k (p + 1)) (ua k (p + 1))) ≤ (h p + h q) / 2 := by
            linarith [this p hp, this q hq, cf_ge (ua_mem k (q + 1) k (q + 1)) (ua_mem k (p + 1) k (p + 1))]
          grw [this]; apply le_of_eq; /-> ⊢ cc k (p + 1) ^ 2 * (cc k (q + 1) ^ 2 * ((h p + h q) / 2)) = … -/ ring
      _ = _ := by simp only [← sum_div, sum_add_distrib, ← sum_mul_sum, h, e1]; /-> ⊢ (… + Hw k * ∑ i ∈ range (nw k), cc k (i + 1) ^ 2) / 2 = (∑ i ∈ range (nw k), cc k (i + 1) ^ 2) * Hw k -/ ring
  have e2 : Jw k = cf (uw k) (us (xn k) (fit k (of k + 0)) (xl k)) := by rw [uw, rk, Pw_B mul]; /-> ⊢ Jw k = (cf (∑ p ∈ range nu, ∑ q ∈ range nu, Pw k p q • (mul (pr (oU + p))) (pr (oU + q)))) … -/ exact tri_cf _ (Pw_cm k) _ _ _
  have e3 : ur k = uw k + cc k 0 ^ 2 • mul (ua k 0) (ua k 0) := sum_range_succ' _ _
  have h3 : xg2 (nw k + 1) (cc k) (ua k) (nw k + 1) (cc k) (ua k) ≤ Hw k + cc k 0 ^ 2 * cf (mul (ua k 0) (ua k 0)) (mul (ua k 0) (ua k 0)) + 2 * ∑ i ∈ range (nw k), cc k 0 * cc k (i + 1) * Lw k (of k + (i + 1)) := by
    have := sum_le_sum (s := range (nw k)) fun i hi => mul_le_mul_of_nonpos_left (Lw_le k k (i + 1)) (s i (mem_range.1 hi))
    --> this : ∑ i ∈ range (nw k), cc k 0 * cc k (i + 1) * (cf ((mul (ua k 0)) (ua k (i + 1)))) ((mul (ua k 0)) (ua k (i + 1))) ≤ ∑ i ∈ range (nw k), cc k 0 * cc k (i + 1) * Lw k (of k + (i + 1))
    simp only [xg2, sum_range_succ', sum_add_distrib, mul_cm (ua k (_ + 1)) (ua k 0), mul_comm (cc k (_ + 1)) (cc k 0)] at h1 ⊢; /-> h1 : ∑ x ∈ range (nw k), ∑ x_1 ∈ range (nw k), cc k (x + 1) * cc k (x_1 + 1) * (cf ((mul (ua k (x + 1))) (ua k (x_1 + 1)))) ((mul (ua k (x + 1))) (ua k (x_1 + 1))) ≤ Hw k  ⊢ (long) -/ linarith
  have p : 0 < 2 * cc k 0 ^ 2 - 1 := pos_of_mul_pos_right a (sq_nonneg _)
  have wm : uw k ∈ GS := by rw [uw, rk]; /-> ⊢ ∑ p ∈ range (nw k), cc k (p + 1) ^ 2 • (mul (ua k (p + 1))) (ua k (p + 1)) ∈ GS -/ exact GS.sum_mem fun _ _ => GS.smul_mem _ (ua_mem _ _ _ _)
  rw [intra, Lw_eq k (of k + 0), e2, e3, ← ua]
  have b0 : 0 < 2 / (2 * cc k 0 ^ 2 - 1) := by positivity
  have b1 := div_mul_cancel₀ 2 p.ne'
  --> b1 : 2 / (2 * cc k 0 ^ 2 - 1) * (2 * cc k 0 ^ 2 - 1) = 2  ⊢ (long)
  generalize 2 / (2 * cc k 0 ^ 2 - 1) = β at b0 b1
  --> β : ℝ;  b0 : 0 < β;  b1 : β * (2 * cc k 0 ^ 2 - 1) = 2  ⊢ (long)
  have h4 := mul_le_mul_of_nonneg_left (cf_ge (GS.add_mem (ua_mem k 0 k 0) (GS.smul_mem β wm)) (us_mem (xn k) (fit k (of k + 0)) (xl k))) a.le
  --> h4 : alp k * (2 * (cf ((mul (ua k 0)) (ua k 0) + β • uw k)) (us (xn k) (fit k (of k + 0)) (xl k)) - (cf (us (xn k) (fit k (of k + 0)) (xl k))) (us (xn k) (fit k (of k + 0)) (xl k))) ≤ alp k * (cf ((mul (ua k 0)) (ua k 0) + β • uw k)) ((mul (ua k 0)) (ua k 0) + β • uw k)
  --> ⊢ (long)
  have h2 := mul_le_mul_of_nonneg_left h2 b0.le
  --> h2 : β * (cf (uw k)) (uw k) ≤ β * ((∑ i ∈ range (nw k), cc k (i + 1) ^ 2) * Hw k)  ⊢ (long)
  generalize mul (ua k 0) (ua k 0) = A at h3 h4
  --> A : H;  h3 : … ≤ Hw k + cc k 0 ^ 2 * (cf A) A + …
  --> h4 : alp k * (2 * (cf (A + β • uw k)) … - …) ≤ alp k * (cf (A + β • uw k)) (A + β • uw k)
  --> ⊢ … - 2 * (cf (uw k + cc k 0 ^ 2 • A)) (uw k + cc k 0 ^ 2 • A) ≤ (1 + β * ∑ i ∈ range (nw k), cc k (i + 1) ^ 2) * Hw k - alp k * (2 * (cf A) (us (xn k) (fit k (of k + 0)) (xl k)) - (cf (us (xn k) (fit k (of k + 0)) (xl k))) (us (xn k) (fit k (of k + 0)) (xl k))) - 4 * cc k 0 ^ 2 * (cf (uw k)) (us (xn k) (fit k (of k + 0)) (xl k)) + 2 * ∑ i ∈ range (nw k), cc k 0 * cc k (i + 1) * Lw k (of k + (i + 1))
  lin at h4 ⊢; rw [cf_cm (uw k) A, alp] at h4 ⊢
  --> h4 : cc k 0 ^ 2 * (2 * cc k 0 ^ 2 - 1) * (2 * ((cf A) … + β * (cf (uw k)) …) - (cf …) (us (xn k) (fit k (of k + 0)) (xl k))) ≤ cc k 0 ^ 2 * (2 * cc k 0 ^ 2 - 1) * ((cf A) A + β * (cf A) (uw k) + β * ((cf A) (uw k) + β * (cf (uw k)) (uw k)))
  --> ⊢ … - 2 * ((cf (uw k)) (uw k) + cc k 0 ^ 2 * (cf A) (uw k) + cc k 0 ^ 2 * ((cf A) (uw k) + cc k 0 ^ 2 * (cf A) A)) ≤ … - cc k 0 ^ 2 * (2 * cc k 0 ^ 2 - 1) * … - … + …
  linear_combination h2 + h3 + h4 + b1 * (2 * cc k 0 ^ 2 * (cf A (uw k) - cf (uw k) (us (xn k) (fit k (of k + 0)) (xl k))) + (cc k 0 ^ 2 * β + 1) * cf (uw k) (uw k))
lemma up (hF : Facts) {E} (hE : EUB < E) : ∃ φ, (molecule 42 21 nuclei).IsState φ ∧ (molecule 42 21 nuclei).energy φ < E := by
  have h := fx% hF 23
  --> h : ∀ k < 21, 0 < ∑ q ∈ range (nw k + 1), gc k q ^ 2 ∧ 0 < alp k ∧ 0 < hy k ∧ (∀ p < nw k + 1, of k + p < na 5 ∧ ow (of k + p) = k) ∧ ∀ p < nw k, cc k 0 * cc k (p + 1) ≤ 0
  have i := fun k hk p (hp : p ∈ range (nw k + 1)) => (h k hk).2.2.2.1 p (mem_range.1 hp)
  --> i : ∀ k < 21, ∀ p ∈ range (nw k + 1), of k + p < na 5 ∧ ow (of k + p) = k
  have o : ∀ k < 21, ON (nw k + 1) (ua k) := fun k hk p hp q hq => by simp [ua, orb_ip hF (by omega) (i k hk p hp).1 (i k hk q hq).1]
  obtain ⟨Ψ, sm, su, v, ki, e⟩ := apsg 20 (nw · + 1) cc ua o (fun k hk => by simp only [cc, div_pow, ← sum_div, sq_sqrt (h k hk).1.le, div_self (h k hk).1.ne'])
    (fun k hk p hp l hl q hq => by
      --> k : ℕ;  hk : k < 20 + 1;  p : ℕ;  hp : p ∈ range (nw k + 1);  l : ℕ;  hl : l < k;  q : ℕ
      --> hq : q ∈ range (nw l + 1)  ⊢ (ip (ua k p)) (ua l q) = 0
      have a := i k hk p hp; have b := i l (by omega) q hq
      --> a : of k + p < na 5 ∧ ow (of k + p) = k;  b : of l + q < na 5 ∧ ow (of l + q) = l
      rw [ua, ua, orb_ip hF (by omega) a.1 b.1, if_neg fun e => by rw [e] at a; omega]) nuclei
  --> Ψ : V (2 * 20 + 2);  sm : Sm Ψ.f;  su : Su Ψ (20 + 1);  v : (vi Ψ) Ψ = 1
  --> ki : Integrable (kd Ψ 0) volume
  --> e : En nuclei Ψ = 2 * ∑ k ∈ range (20 + 1), ∑ p ∈ range (nw k + 1), cc k p ^ 2 * ((ke (ua k p)) (ua k p) + (pot (vn nuclei)) ((mul (ua k p)) (ua k p))) + ∑ k ∈ range (20 + 1), (xg2 (nw k + 1) (cc k) (ua k) (nw k + 1) (cc k) (ua k) + ∑ l ∈ range k, (4 * (cf (rk (nw k + 1) (cc k) (ua k))) (rk (nw l + 1) (cc l) (ua l)) - 2 * xg2 (nw k + 1) (fun x => cc k x ^ 2) (ua k) (nw l + 1) (fun x => cc l x ^ 2) (ua l)))
  refine upper (n := 40) nuclei 21 E Ψ sm ki (by rw [show ∑ i : Fin (40 + 2), (s0 21 i).val = 21 by decide]; exact su) ?_
  --> ⊢ En nuclei Ψ + (nuclearRepulsion nuclei - E) * (vi Ψ) Ψ < 0
  have e1 : ∑ k ∈ range 21, ∑ p ∈ range (nw k + 1), cc k p ^ 2 * (ke (ua k p) (ua k p) + pot (vn nuclei) (mul (ua k p) (ua k p))) = ∑ p ∈ range nu, ∑ q ∈ range nu,
      Pd p q * (Uk p q - Sg 5 p q * ∑ A ∈ range 15, ZN A * Numerics.co (Uu p q) (n2 (Ux p q 0 - RN A 0) (Ux p q 1 - RN A 1) (Ux p q 2 - RN A 2))) := by
    refine (Pd_B (ke + mul.compr₂ (pot (vn nuclei)))).trans (srange fun p _ => srange fun q _ => ?_)
    --> p : ℕ;  x✝¹ : p < nu;  q : ℕ;  x✝ : q < nu
    --> ⊢ Pd p q • ((ke + mul.compr₂ (pot (vn nuclei))) (pr (oU + p))) (pr (oU + q)) = …
    change _ * (ke _ _ + pot _ (um p q)) = _
    --> ⊢ Pd p q * ((ke (pr (oU + p))) (pr (oU + q)) + (pot (vn nuclei)) (um p q)) = …
    rw [um_eq, map_smul, pot_vn, Uk, kn_eq]; simp only [conv_inv (Uu_pos p q), n2_eq, Nco (Uu_pos p q), smul_eq_mul]; /-> ⊢ Pd p q * ((ke (pr (oU + p))) (pr (oU + q)) + Sg 5 p q * -∑ x ∈ range 15, ZN x * co (Uu p q) (‖P3 (Ux p q 0) (Ux p q 1) (Ux p q 2) - P3 (RN x 0) (RN x 1) (RN x 2)‖ ^ 2)) = Pd p q * ((ke (pr (oU + p))) (pr (oU + q)) - Sg 5 p q * ∑ x ∈ range 15, ZN x * co (Uu p q) (‖P3 (Ux p q 0) (Ux p q 1) (Ux p q 2) - P3 (RN x 0) (RN x 1) (RN x 2)‖ ^ 2)) -/ ring
  have e2 : ∀ n, cf (∑ k ∈ range n, ur k) (∑ k ∈ range n, ur k) = ∑ k ∈ range n, (cf (ur k) (ur k) + 2 * ∑ l ∈ range k, cf (ur k) (ur l)) := fun n => by
    --> n : ℕ
    --> ⊢ (cf (∑ k ∈ range n, ur k)) (∑ k ∈ range n, ur k) = ∑ k ∈ range n, ((cf (ur k)) (ur k) + 2 * ∑ l ∈ range k, (cf (ur k)) (ur l))
    induction n with
    --> ⊢ (cf (∑ k ∈ range 0, ur k)) (∑ k ∈ range 0, ur k) = ∑ k ∈ range 0, …
    | zero => simp
    --> ih : (cf (∑ k ∈ range n, ur k)) (∑ k ∈ range n, ur k) = ∑ k ∈ range n, ((cf (ur k)) (ur k) + 2 * ∑ l ∈ range k, (cf (ur k)) (ur l))
    --> ⊢ (cf (∑ k ∈ range (n + 1), ur k)) (∑ k ∈ range (n + 1), ur k) = ∑ k ∈ range (n + 1), …
    | succ n ih => rw [sum_range_succ, sum_range_succ, ← ih, ← map_sum]; simp only [map_add, LinearMap.add_apply, cf_cm _ (ur n)]; /-> ⊢ (cf (∑ x ∈ range n, ur x)) (∑ x ∈ range n, ur x) + (cf (ur n)) (∑ x ∈ range n, ur x) + ((cf (ur n)) (∑ x ∈ range n, ur x) + (cf (ur n)) (ur n)) = (cf (∑ x ∈ range n, ur x)) (∑ x ∈ range n, ur x) + ((cf (ur n)) (ur n) + 2 * (cf (ur n)) (∑ x ∈ range n, ur x)) -/ ring
  have a := sum_le_sum (s := range 21) fun k hk => intra_le hF (mem_range.1 hk) (o k (mem_range.1 hk))
  --> a : ∑ i ∈ range 21, (xg2 (nw i + 1) (cc i) (ua i) (nw i + 1) (cc i) (ua i) - 2 * (cf (ur i)) (ur i)) ≤ ∑ i ∈ range 21, intra i
  have b := sum_le_sum (s := range 21) fun k _ => sum_le_sum (s := range k) fun l _ => inter_le k l
  --> b : ∑ i ∈ range 21, ∑ i_1 ∈ range i, inter i i_1 ≤ ∑ i ∈ range 21, ∑ i_1 ∈ range i, xg2 (nw i + 1) (fun x => cc i x ^ 2) (ua i) (nw i_1 + 1) (fun x => cc i_1 x ^ 2) (ua i_1)
  have c := J_le hF; rw [e2] at c
  --> c : ∑ k ∈ range 21, ((cf (ur k)) (ur k) + 2 * ∑ l ∈ range k, (cf (ur k)) (ur l)) ≤ 2 * Jr - Js + Jd ^ 2
  rw [show En nuclei Ψ = _ from e, show vi Ψ Ψ = 1 from v, Enn_eq]; rw [EUB, ← e1] at hE
  --> hE : Enn + 2 * ∑ k ∈ range 21, ∑ p ∈ range (nw k + 1), cc k p ^ 2 * ((ke (ua k p)) (ua k p) + (pot (vn nuclei)) ((mul (ua k p)) (ua k p))) + 2 * (2 * Jr - Js + Jd ^ 2) + ∑ k ∈ range 21, (intra k - 2 * ∑ l ∈ range k, inter k l) < E
  --> ⊢ 2 * ∑ k ∈ range (20 + 1), ∑ p ∈ range (nw k + 1), cc k p ^ 2 * ((ke (ua k p)) (ua k p) + (pot (vn nuclei)) ((mul (ua k p)) (ua k p))) + ∑ k ∈ range (20 + 1), (xg2 (nw k + 1) (cc k) (ua k) (nw k + 1) (cc k) (ua k) + ∑ l ∈ range k, (4 * (cf (rk (nw k + 1) (cc k) (ua k))) (rk (nw l + 1) (cc l) (ua l)) - 2 * xg2 (nw k + 1) (fun x => cc k x ^ 2) (ua k) (nw l + 1) (fun x => cc l x ^ 2) (ua l))) + (Enn - E) * 1 < 0
  simp only [← ur.eq_1, sum_add_distrib, sum_sub_distrib, ← mul_sum] at a c hE ⊢
  --> a : ∑ x ∈ range 21, xg2 (nw x + 1) (cc x) (ua x) (nw x + 1) (cc x) (ua x) - 2 * ∑ i ∈ range 21, (cf (ur i)) (ur i) ≤ ∑ i ∈ range 21, intra i
  --> c : ∑ x ∈ range 21, (cf (ur x)) (ur x) + 2 * ∑ i ∈ range 21, ∑ l ∈ range i, (cf (ur i)) (ur l) ≤ 2 * Jr - Js + Jd ^ 2
  --> hE : … + (∑ x ∈ range 21, intra x - 2 * ∑ i ∈ range 21, ∑ l ∈ range i, inter i l) < E
  --> ⊢ … + (∑ x ∈ range (20 + 1), xg2 (nw x + 1) (cc x) (ua x) (nw x + 1) (cc x) (ua x) + (4 * ∑ i ∈ range (20 + 1), ∑ i_1 ∈ range i, (cf (ur i)) (ur i_1) - 2 * ∑ i ∈ range (20 + 1), ∑ i_1 ∈ range i, xg2 (nw i + 1) (fun x => cc i x ^ 2) (ua i) (nw i_1 + 1) (fun x => cc i_1 x ^ 2) (ua i_1))) + (Enn - E) * 1 < 0
  linear_combination hE + a + 2 * b + 2 * c
end S
end

theorem main : Facts → Claim (-241.986) ∧ ¬Claim (-232.625) := by
  intro hF
  --> hF : Facts
  obtain ⟨φ, a, b⟩ := S.up hF (fx% hF 25)
  --> φ : (Fin 42 → Space) → ℝ;  a : (molecule 42 21 nuclei).IsState φ
  --> b : (molecule 42 21 nuclei).energy φ < -232.625
  have l : ∀ e ∈ (molecule 42 21 nuclei).energy '' {ψ | (molecule 42 21 nuclei).IsState ψ}, (-241.986 : ℝ) ≤ e := by
    rintro _ ⟨ψ, h, rfl⟩; /-> ψ : (Fin 42 → Space) → ℝ;  h : ψ ∈ {ψ | (molecule 42 21 nuclei).IsState ψ}  ⊢ -241.986 ≤ (molecule 42 21 nuclei).energy ψ -/ exact (fx% hF 22).trans (S.low hF h)
  exact ⟨le_csInf ⟨_, φ, a, rfl⟩ l, not_le.2 ((csInf_le ⟨_, l⟩ ⟨φ, a, rfl⟩).trans_lt b)⟩
```
